# Ti¹⁸⁺: determinant weight: bounds proved in Lean

## Problem

I want rigorous lower and upper bounds on the weight of the leading determinant in the lowest state of the titanium ion Ti¹⁸⁺, among the states with 2 of the 4 spins up. That is the largest squared overlap with a normalised Slater determinant of real orbitals, each with spin up or spin down, where the two spins may have different orbitals. The Hamiltonian is the nonrelativistic Coulomb one, with a fixed point nucleus. If the lowest level is degenerate, I want the least value over its real wave functions.

## Result

The exact value is between 0.9448283255 and 0.9448681090. The bounds differ by 0.0042% of the upper one.

## The claim in Lean 4

```lean
import Mathlib

open MeasureTheory

abbrev Space := EuclideanSpace ℝ (Fin 3)

/-- `N` quantum particles: their masses, their potential energy, and a condition on their wave function. -/
structure Particles (N : ℕ) where
  mass : Fin N → ℝ
  potential : (Fin N → Space) → ℝ
  Allowed : ((Fin N → Space) → ℝ) → Prop

def Particles.IsState {N : ℕ} (S : Particles N) (ψ : (Fin N → Space) → ℝ) : Prop :=
  ContDiff ℝ (⊤ : ℕ∞) ψ ∧ HasCompactSupport ψ ∧ S.Allowed ψ ∧ ∫ x, ψ x ^ 2 = 1

noncomputable def kinetic {N : ℕ} (mass : Fin N → ℝ) (ψ : (Fin N → Space) → ℝ)
    (x : Fin N → Space) : ℝ :=
  ∑ i, ∑ k, fderiv ℝ ψ x (Pi.single i (EuclideanSpace.single k 1)) ^ 2 / (2 * mass i)

noncomputable def Particles.energy {N : ℕ} (S : Particles N) (ψ : (Fin N → Space) → ℝ) : ℝ :=
  ∫ x, (kinetic S.mass ψ x + S.potential x * ψ x ^ 2)

noncomputable def Particles.groundEnergy {N : ℕ} (S : Particles N) : ℝ :=
  sInf (S.energy '' {ψ | S.IsState ψ})

/-- The Pauli principle for electrons, of which the first `up` have spin up and the rest spin down. -/
def Pauli {N : ℕ} (up : ℕ) (ψ : (Fin N → Space) → ℝ) : Prop :=
  ∀ i j : Fin N, i ≠ j → (i.val < up ↔ j.val < up) → ∀ x, ψ (x ∘ Equiv.swap i j) = -ψ x

/-- The Coulomb energy of electrons at `x`, among nuclei given as (charge, position). -/
noncomputable def coulomb {N : ℕ} (nuclei : List (ℝ × Space)) (x : Fin N → Space) : ℝ :=
  ∑ i, ((∑ j ∈ Finset.Iio i, 1 / ‖x i - x j‖) - (nuclei.map fun n => n.1 / ‖x i - n.2‖).sum)

/-- The Coulomb repulsion of the nuclei, with each pair counted once. -/
noncomputable def nuclearRepulsion : List (ℝ × Space) → ℝ
  | [] => 0
  | n :: rest => (rest.map fun m => n.1 * m.1 / ‖n.2 - m.2‖).sum + nuclearRepulsion rest

/-- `N` electrons, `up` of them with spin up, among fixed nuclei. -/
noncomputable def molecule (N up : ℕ) (nuclei : List (ℝ × Space)) : Particles N where
  mass _ := 1
  potential x := coulomb nuclei x + nuclearRepulsion nuclei
  Allowed := Pauli up

/-- The same particles, with a further condition on their wave function. -/
def Particles.restrict {N : ℕ} (S : Particles N) (P : ((Fin N → Space) → ℝ) → Prop) : Particles N :=
  { S with Allowed := fun ψ => S.Allowed ψ ∧ P ψ }

/-- The same particles, with `V` added to their potential energy. -/
def Particles.perturb {N : ℕ} (S : Particles N) (V : (Fin N → Space) → ℝ) : Particles N :=
  { S with potential := fun x => S.potential x + V x }

/-- The energy levels, by the min-max principle. They are counted from 0, with multiplicity. -/
noncomputable def Particles.level {N : ℕ} (S : Particles N) (k : ℕ) : ℝ :=
  sInf {E | ∃ ψ : Fin (k + 1) → (Fin N → Space) → ℝ, ∀ c : Fin (k + 1) → ℝ, ∑ a, c a ^ 2 = 1 →
    S.IsState (∑ a, c a • ψ a) ∧ S.energy (∑ a, c a • ψ a) ≤ E}

noncomputable def mean {N : ℕ} (f ψ : (Fin N → Space) → ℝ) : ℝ :=
  ∫ x, f x * ψ x ^ 2

/-- The value of `A` in the ground state, or its least value if there are several: the lower limit of
`A ψ` as the energy of `ψ` tends to the lowest. -/
noncomputable def Particles.groundValue {N : ℕ} (S : Particles N) (A : ((Fin N → Space) → ℝ) → ℝ) : ℝ :=
  sSup {a | ∃ ε > 0, ∀ ψ, S.IsState ψ → S.energy ψ ≤ S.groundEnergy + ε → a ≤ A ψ}

/-- The Slater determinant in which the first `up` orbitals have spin up and the rest spin down. -/
noncomputable def determinant {N : ℕ} (up : ℕ) (φ : Fin N → Space → ℝ) (x : Fin N → Space) : ℝ :=
  Matrix.det (Matrix.of fun i j : Fin N => if (i.val < up ↔ j.val < up) then φ j (x i) else 0)

/-- The supremum of the squared overlap of `ψ` with a normalised Slater determinant. -/
noncomputable def determinantWeight {N : ℕ} (up : ℕ) (ψ : (Fin N → Space) → ℝ) : ℝ :=
  sSup {w | ∃ φ : Fin N → Space → ℝ, (∀ j, MemLp (φ j) 2) ∧ (∫ x, determinant up φ x ^ 2) = 1 ∧
    w = (∫ x, determinant up φ x * ψ x) ^ 2}

noncomputable def nuclei : List (ℝ × Space) :=
  [(22, !₂[0, 0, 0])]

noncomputable def quantity : ℝ :=
  (molecule 4 2 nuclei).groundValue (determinantWeight 2)

def Claim (bound : ℝ) : Prop :=
  bound ≤ quantity
```

## Numerical facts

These assertions were checked in ball arithmetic. The proof assumes them, as the proposition `Facts` about exact real numbers, with their definitions in the namespace `Numerics`. A body of `...` stands for an array in the certificate.

```python
# Left out here: 102 repetitive lines, which define qm_gauss_derivative, qm_gauss_coefficient, qm_boys_down, qm_hermite_coulomb, qm_expansion, qm_product, qm_overlap, qm_slopes, qm_triple, qm_avg_inv, qm_avg_inv_sq, qm_avg_sq_div and more.

def gQ() -> Nat: ...
def gM() -> Nat: ...
def gze(k: Nat) -> Real: ...
def gk(p: Nat) -> Nat: ...
def gl(p: Nat, k: Nat) -> Nat: ...
def gz(p: Nat) -> Real:
    return gze(gk(p))
assert all(0<gz(p) and gl(p,0)+gl(p,1)+gl(p,2)<=2 for p in range(gQ())) and gP()<=gQ()
@table(40)
def ggam(m: Nat) -> Real:
    return sqrt(pi) if m==0 else 1 if m==1 else (real(m)-1)/2*ggam(m-2)
@table(10,10,10)
def gang(a: Nat, b: Nat, c: Nat) -> Real:
    return qm_overlap(1,0,a,0,0,0)*qm_overlap(1,0,b,0,0,0)*qm_overlap(1,0,c,0,0,0)/ggam(a+b+c+2)
def gmom(k: Nat, s: Real, a: Nat, b: Nat, c: Nat) -> Real:
    return 0 if gang(a,b,c)==0 else gang(a,b,c)*ggam(a+b+c+k)/s**(a+b+c+k+1)
@table(9,9)
def gco(t: Nat, n: Nat) -> Real:
    return qm_gauss_coefficient(t,n,1)
def gH(m: Real, t: Nat, u: Nat, v: Nat) -> Real:
    s = sqrt(m)
    return sum(gco(t,i)*gco(u,j)*gco(v,k)*(-2*m)**(i+j+k)*gmom(3,s,2*i-t,2*j-u,2*k-v) for i in range(t+1) for j in range(u+1) for k in range(v+1))
@table(10,10,10,10,9,9,9)
def gJ(a: Nat, b: Nat, c: Nat, d: Nat, t: Nat, u: Nat, v: Nat) -> Real:
    p = gze(a)+gze(b)
    q = gze(c)+gze(d)
    return sqrt(pi/(p+q))**3*gH(p*q/(p+q),t,u,v) if t+u+v<=8 else 0
@table(gP(),gP(),3,5)
def gE(p: Nat, q: Nat, k: Nat, t: Nat) -> Real:
    return qm_product(gz(p),0,gl(p,k),gz(q),0,gl(q,k),t)
def gR(p: Nat, q: Nat, r: Nat, s: Nat) -> Real:
    def I(t: Nat, u: Nat, v: Nat) -> Real:
        return sum(0 if gE(r,s,0,a)==0 else gE(r,s,0,a)*sum(0 if gE(r,s,1,b)==0 else gE(r,s,1,b)*sum(0 if gE(r,s,2,c)==0 else gE(r,s,2,c)*((-1)**(a+b+c)*(gJ(gk(p),gk(q),gk(r),gk(s),t+a,u+b,v+c))) for c in range(gl(r,2)+gl(s,2)+1)) for b in range(gl(r,1)+gl(s,1)+1)) for a in range(gl(r,0)+gl(s,0)+1))
    return sum(0 if gE(p,q,0,t)==0 else gE(p,q,0,t)*sum(0 if gE(p,q,1,u)==0 else gE(p,q,1,u)*sum(0 if gE(p,q,2,v)==0 else gE(p,q,2,v)*I(t,u,v) for v in range(gl(p,2)+gl(q,2)+1)) for u in range(gl(p,1)+gl(q,1)+1)) for t in range(gl(p,0)+gl(q,0)+1))
@table(gQ(),gQ())
def gS(p: Nat, q: Nat) -> Real:
    return gmom(2,sqrt(gz(p)+gz(q)),gl(p,0)+gl(q,0),gl(p,1)+gl(q,1),gl(p,2)+gl(q,2))
def gC(b: Nat, i: Nat, p: Nat) -> Real: ...
@table(2,gM(),gM())
def gW(b: Nat, i: Nat, j: Nat) -> Real:
    return sum(gC(b,j,p)*sum(gS(p,q)*gC(b,i,q) for q in range(gP())) for p in range(gP()))-sum(gW(b,k,j)*gW(b,k,i)/gW(b,k,k) for k in range(i))
@table(2,gM(),gP())
def gU(b: Nat, i: Nat, p: Nat) -> Real:
    return (gC(b,i,p)-sum(gW(b,k,i)/sqrt(gW(b,k,k))*gU(b,k,p) for k in range(i)))/sqrt(gW(b,i,i))
assert all(0<gW(b,i,i) for b in range(2) for i in range(gM()))
@table(gP(),gP(),gP(),gP())
def gR0(p: Nat, q: Nat, r: Nat, s: Nat) -> Real:
    return gR(p,q,r,s)
@table(2,gP(),gP(),gP(),gM())
def gR1(b: Nat, p: Nat, q: Nat, r: Nat, l: Nat) -> Real:
    return sum(gU(b,l,s)*gR0(p,q,r,s) for s in range(gP()))
@table(2,gP(),gP(),gM(),gM())
def gR2(b: Nat, p: Nat, q: Nat, k: Nat, l: Nat) -> Real:
    return sum(gU(b,k,r)*gR1(b,p,q,r,l) for r in range(gP()))
@table(2,gP(),gM(),gM(),gM())
def gR3(b: Nat, p: Nat, j: Nat, k: Nat, l: Nat) -> Real:
    return sum(gU(b,j,q)*gR2(b,p,q,k,l) for q in range(gP()))
@table(2,gM()*gM(),gM()*gM())
def gR4(b: Nat, x: Nat, y: Nat) -> Real:
    return sum(gU(b,x//gM(),p)*gR3(b,p,y//gM(),x%gM(),y%gM()) for p in range(gP()))
def gB(b: Nat, x: Nat, y: Nat) -> Real: ...
@table(2,gM()*gM(),gM()*gM())
def gRB(b: Nat, y: Nat, x: Nat) -> Real:
    return sum(gR4(b,x,z)*gB(b,y,z) for z in range(gM()*gM()))
@table(2,gM()*gM(),gM()*gM())
def gV(b: Nat, x: Nat, y: Nat) -> Real:
    return 2*gB(b,x,y)-sum(gB(b,x,z)*gRB(b,y,z) for z in range(gM()*gM()))
def gal(c: Nat) -> Real: ...
def ges(c: Nat) -> Real: ...
def gep(c: Nat) -> Real: ...
def gv(c: Nat, k: Nat, p: Nat) -> Real: ...
def gr(c: Nat, k: Nat, a: Nat) -> Real: ...
def gZ(c: Nat) -> Real:
    return 22/(1-gal(c))
@table(3,gQ(),8)
def gtc(c: Nat, p: Nat, j: Nat) -> Real:
    return -(real(gl(p,j))*(real(gl(p,j))-1))/2 if j<3 else -2*gz(p)**2 if j<6 else gz(p)*(2*(real(gl(p,0))+gl(p,1)+gl(p,2))+3)-ges(c) if j==6 else -gZ(c)
@table(gQ(),8,3)
def gtl(p: Nat, j: Nat, k: Nat) -> Nat:
    return gl(p,k)-2 if j==k else gl(p,k)+2 if j==k+3 else gl(p,k)
@table(3,gQ(),gQ())
def gQG(c: Nat, p: Nat, q: Nat) -> Real:
    s = sqrt(gz(p)+gz(q))
    return sum(gtc(c,p,i)*gmom(1-i//7+1,s,gtl(p,i,0)+gl(q,0),gtl(p,i,1)+gl(q,1),gtl(p,i,2)+gl(q,2)) for i in range(8))
@table(3,gQ(),gQ())
def gQQ(c: Nat, p: Nat, q: Nat) -> Real:
    s = sqrt(gz(p)+gz(q))
    return sum(gtc(c,p,i)*gmom(1-i//7+(1-j//7),s,gtl(p,i,0)+gtl(q,j,0),gtl(p,i,1)+gtl(q,j,1),gtl(p,i,2)+gtl(q,j,2))*gtc(c,q,j) for i in range(8) for j in range(8))
@table(3,gM(),gP())
def grU(c: Nat, k: Nat, p: Nat) -> Real:
    return sum(gr(c,k,a)*gU(min(c,1),a,p) for a in range(gM()))
@table(3,gM(),gQ())
def gvQ(c: Nat, k: Nat, q: Nat) -> Real:
    return sum(gv(c,k,p)*gQG(c,p,q) for p in range(gQ()))
def gsg(c: Nat, k: Nat) -> Real:
    return -1 if k<(5 if c==0 else 14) else 1
def geta(c: Nat, k: Nat) -> Real:
    return sum(gv(c,k,p)*gQQ(c,p,q)*gv(c,k,q) for p in range(gQ()) for q in range(gQ()))-2*sum(gvQ(c,k,q)*grU(c,k,q) for q in range(gP()))+sum(grU(c,k,p)*gS(p,q)*grU(c,k,q) for p in range(gP()) for q in range(gP()))
assert 14<=gM() and all(gal(c)<1 and ges(c)<=-(gZ(c)/(3 if c==0 else 4))**2/2 and show(10001*sum(geta(c,k) for k in range(gM())))<=gep(c) and psd(gM(), lambda i, j: (gsg(c,i) if i==j else 0)-sum(gvQ(c,i,q)*gv(c,j,q) for q in range(gQ()))) for c in range(3))
@table(3,gM(),gM())
def gh(c: Nat, a: Nat, b: Nat) -> Real:
    return sum(gr(c,k,a)*(gsg(c,k)-1/10000)*gr(c,k,b) for k in range(gM()))

def kdec(x: Nat) -> Real:
    return real(x//2) if x%2==0 else -real(x//2)
def kmm(a: Nat, b: Nat) -> Nat:
    return (a//1073741824*(b//1073741824)+(a//1073741824*(b%1073741824)+a%1073741824*(b//1073741824))//1073741824)
def ken(P: Nat, N: Nat) -> Nat:
    return (2*(max(P,N)-min(P,N))+min(1,(N+9223372036854775807-P)//9223372036854775808))
def kd1(x0: Nat, y0: Nat) -> Nat:
    m0 = ((x0//2)//1073741824*((y0//2)//1073741824)+((x0//2)//1073741824*((y0//2)%1073741824)+(x0//2)%1073741824*((y0//2)//1073741824))//1073741824)
    return 2*m0+(x0%2+y0%2)%2
def kr1(x0: Nat, r0: Nat, y0: Nat, s0: Nat) -> Nat:
    return (((x0//2199023255552+1)*s0+(y0//2199023255552+s0//1099511627776+2)*r0))//1048576+3
def kd2(x0: Nat, y0: Nat, x1: Nat, y1: Nat) -> Nat:
    m0 = ((x0//2)//1073741824*((y0//2)//1073741824)+((x0//2)//1073741824*((y0//2)%1073741824)+(x0//2)%1073741824*((y0//2)//1073741824))//1073741824)
    m1 = ((x1//2)//1073741824*((y1//2)//1073741824)+((x1//2)//1073741824*((y1//2)%1073741824)+(x1//2)%1073741824*((y1//2)//1073741824))//1073741824)
    N = m0*((x0%2+y0%2)%2)+m1*((x1%2+y1%2)%2)
    P = m0+m1-N
    return (2*(max(P,N)-min(P,N))+min(1,(N+9223372036854775807-P)//9223372036854775808))
def kr2(x0: Nat, r0: Nat, y0: Nat, s0: Nat, x1: Nat, r1: Nat, y1: Nat, s1: Nat) -> Nat:
    return (((x0//2199023255552+1)*s0+(y0//2199023255552+s0//1099511627776+2)*r0)+((x1//2199023255552+1)*s1+(y1//2199023255552+s1//1099511627776+2)*r1))//1048576+5
# Left out here: 19 repetitive lines, which define kd3, kr3, kd4, kr4.

def kad(x: Nat, y: Nat) -> Nat:
    N = x//2*(x%2)+y//2*(y%2)
    P = x//2+y//2-N
    return (2*(max(P,N)-min(P,N))+min(1,(N+9223372036854775807-P)//9223372036854775808))
def ksb(x: Nat, y: Nat) -> Nat:
    N = x//2*(x%2)+y//2*(1-y%2)
    P = x//2+y//2-N
    return (2*(max(P,N)-min(P,N))+min(1,(N+9223372036854775807-P)//9223372036854775808))
def kup(x: Nat, k: Nat) -> Nat:
    return x//2*2*k+x%2
def kbd(x: Nat, r: Nat, s: Nat) -> Nat:
    return kad(x,2*r+min(s,1))
def kLG(n: Nat) -> Nat: ...
def kRS(n: Nat) -> Nat: ...
def kF(n: Nat) -> Nat: ...
def klg(x: Nat) -> Nat:
    return 1*kLG(x//2251799813685248) if 2251799813685248<=x else 32*kLG(x//2199023255552) if 2199023255552<=x else 1024*kLG(x//2147483648) if 2147483648<=x else 32768*kLG(x//2097152) if 2097152<=x else 1048576*kLG(x//2048) if 2048<=x else 1
def krs(x: Nat) -> Nat:
    a = kRS(x//4503599627370496)
    b = a*(3221225472-a*(x//2147483648)//1073741824*a//1073741824)//2147483648
    c = b*(3221225472-b*(x//2147483648)//1073741824*b//1073741824)//2147483648
    e = 3458764513820540928-((c*c)//1073741824*((x//2)//1073741824)+((c*c)//1073741824*((x//2)%1073741824)+(c*c)%1073741824*((x//2)//1073741824))//1073741824)
    return (c*(e//1073741824)+c*(e%1073741824)//1073741824)//2*2
def kre(x: Nat, r: Nat, y: Nat) -> Nat:
    a = kd1(y,x)
    b = kd1(y,a)
    return kr1(y,0,a,kr1(y,0,x,r))+ksb(b,2305843009213693952)//2 if y%2==0 and y<=2305843009213693952 else 1152921504606846976
def kM(x0: Nat, x1: Nat, x2: Nat, x3: Nat, R: Nat) -> Nat:
    return max(max(x0,x1),max(x2,x3))//2199023255552+R//1099511627776+2
def kzn(w: Nat, n: Nat) -> Nat:
    return 0 if n==0 else 0 if 288230376151711744<w else 1+kzn(4*w,n-1)
def kpl(n: Nat, x: Nat) -> Nat:
    u = x//16777216
    v = x%16777216
    a = kF(n+3)+kF(n+4)*x//281474976710656
    b = kF(n+2)+(a*u+a*v//16777216)//16777216
    c = kF(n+1)+(b*u+b*v//16777216)//16777216
    return kF(n)+(c//16777216*u+(c//16777216*v+c%16777216*u)//16777216)
def kfa(c: Nat, s: Nat) -> Nat:
    w = 1152921504606846976-c
    k = 0 if 288230376151711744<w else kzn(w,30)
    v = w if k==0 else w*4**k
    i = (v-1)//281474976710656
    return (1811004864519280711 if s==0 else 1811004864519280710) if w==0 else kpl((k*4096+i)*5,(i+1)*281474976710656-v)+(528 if s==0 else 0)-264 if k<31 and 1024<=i and i<4096 else (1811004864519280711 if s==0 else 0)
def kft(x0: Nat, x1: Nat, x2: Nat, x3: Nat, M: Nat, R: Nat, H: Nat, y0: Nat, y1: Nat, y2: Nat, y3: Nat, M2: Nat, R2: Nat, H2: Nat, y: Nat, r: Nat, s: Nat, one: Nat) -> Nat:
    m0 = ((x0//2)//1073741824*((y0//2)//1073741824)+((x0//2)//1073741824*((y0//2)%1073741824)+(x0//2)%1073741824*((y0//2)//1073741824))//1073741824)
    m1 = ((x1//2)//1073741824*((y1//2)//1073741824)+((x1//2)//1073741824*((y1//2)%1073741824)+(x1//2)%1073741824*((y1//2)//1073741824))//1073741824)
    m2 = ((x2//2)//1073741824*((y2//2)//1073741824)+((x2//2)//1073741824*((y2//2)%1073741824)+(x2//2)%1073741824*((y2//2)//1073741824))//1073741824)
    m3 = ((x3//2)//1073741824*((y3//2)//1073741824)+((x3//2)//1073741824*((y3//2)%1073741824)+(x3//2)%1073741824*((y3//2)//1073741824))//1073741824)
    N = m0*((x0%2+y0%2)%2)+m1*((x1%2+y1%2)%2)+m2*((x2%2+y2%2)%2)+m3*((x3%2+y3%2)%2)
    P = m0+m1+m2+m3-N
    c = max(P,N)-min(P,N)
    e = (M*R2+M2*R)//1048576+9
    f = kfa(1152921504606846976 if one==0 else (c+e if s==0 else c-e)*(H*H2),s)
    z = y//2+r if s==0 else y//2-r
    return (f//1073741824*(z//1073741824)+(f//1073741824*(z%1073741824)+f%1073741824*(z//1073741824))//1073741824)+(2 if s==0 else 0)
assert 1811004864519280710<=pi/2*1152921504606846976 and pi/2*1152921504606846976<=1811004864519280711 and abs(1300932607094779153-1152921504606846976*(2/sqrt(pi)))<=1
def kq(n: Nat, c: Real, h: Real, i: Nat) -> Real:
    return (real(i)+1)*(kF(n+i)+(c/h*kF(n+i+1) if i<4 else 0))/1152921504606846976
def kcell(n: Nat, c: Real, h: Real) -> Real:
    @table(5)
    def q(i: Nat) -> Real:
        return kq(n,c,h,i)
    @table(11)
    def s(m: Nat) -> Real:
        return sum(q(i)*q(m-i) if i<=m and m-i<5 else 0 for i in range(5))
    return sum(abs(s(m)*(1-c*c)-(1 if m==0 else 2*c*h*s(m-1))-(0 if m<2 else h*h*s(m-2))) for m in range(11))/sqrt(1-(c+h)**2)
def kcok(n: Nat, c: Real, h: Real) -> Real:
    e = abs(c*kF(n)/1152921504606846976-arcsin(c))
    return 1 if 0<=c and c+h<1 and e<=256/1152921504606846976*c and e+h*kcell(n,c,h)<=256/1152921504606846976*(c+h) else 0
assert all(i<1024 or 0<kcok((k*4096+i)*5,1-(real(i)+1)/(4096*real(4)**k),1/(4096*real(4)**k)) for k in range(31) for i in range(4096))
assert kF(20475)==1152921504606846976

def kom(x: Nat, y: Nat, r: Nat, s: Nat) -> Nat:
    return kbd(kd1(x,y),kr1(x,0,y,r),s)
kBIG = real(10)**80
def eN() -> Nat: ...
def eAn(i: Nat, k: Nat, l: Nat) -> Nat: ...
def kU(u: Nat) -> Nat:
    return 1 if u<5 else 2 if u<7 else 3
def kV(u: Nat) -> Nat:
    return 0 if u<5 else u-5 if u<7 else u-7
@table(24,4)
def ePm(p: Nat, k: Nat) -> Nat:
    return (281452064624640 if k==0 else 181485201657765 if k==1 else 79803940923870 if k==2 else 20208746215035)//4**p%4
@table(eN()*24,4,4)
def kA(n: Nat, k: Nat, l: Nat) -> Nat:
    return eAn(n//24,ePm(n%24,k),ePm(n%24,l))
def kAl(n: Nat, u: Nat, k: Nat) -> Nat:
    return kA(n,k,u) if u<4 else ksb(kA(n,k,kU(u)),kA(n,k,kV(u)))
@table(eN()*24,76)
def kT(n: Nat, c: Nat) -> Nat:
    u = (c-16)//6
    k = (c-16)%6
    s = kAl(n,u,u) if u<4 else ksb(kAl(n,u,kU(u)),kAl(n,u,kV(u)))
    g = max(1,klg(s)//2)
    return kA(n,c//4,c%4) if c<16 else g if k==0 else kup(s,g*g) if k==1 else kup(kAl(n,u,k-2),g)
@table(eN(),4,4)
def ea(i: Nat, k: Nat, l: Nat) -> Real:
    return kdec(eAn(i,k,l))/1152921504606846976

def glam(c: Nat) -> Real: ...
def grho(c: Nat) -> Real: ...
def gY(c: Nat, k: Nat, x: Nat, y: Nat) -> Real: ...
def gX(c: Nat, k: Nat, x: Nat, y: Nat) -> Real: ...
def gg(c: Nat, k: Nat) -> Real: ...
def gRr(b: Nat, k: Nat) -> Real: ...
def gd(a: Nat, b: Nat) -> Real:
    return 1 if a==b else 0
def gnv(c: Nat) -> Nat:
    return 1 if c==0 else 4
def gin(c: Nat, a: Nat) -> Real:
    return 1 if 1<=a and a<=gnv(c) else 0
def gY4(c: Nat, k: Nat, p: Nat, q: Nat, r: Nat, s: Nat) -> Real:
    return gY(c,k,p*gM()+q,r*gM()+s)
def gV4(c: Nat, p: Nat, q: Nat, r: Nat, s: Nat) -> Real:
    return gV(min(c,1),p*gM()+q,r*gM()+s)
def gSA(c: Nat, p: Nat, q: Nat, r: Nat, s: Nat) -> Real:
    return 1/2*gV4(c,p,q,r,s)+gY4(c,0,p,s,r,q)+gY4(c,1,p,s,r,q)+gd(q,s)*gX(c,0,p,r)-gg(c,0)*(gd(q,s)*gd(p,r))
def gTA(c: Nat, p: Nat, q: Nat, r: Nat, s: Nat) -> Real:
    return gSA(c,p,q,r,s)-gSA(c,q,p,r,s)-gSA(c,p,q,s,r)+gSA(c,q,p,s,r)+(gd(q,s)*gd(p,r)+gd(p,s)*gd(q,r))
def gSB(c: Nat, p: Nat, q: Nat, r: Nat, s: Nat) -> Real:
    return 1/2*gV4(c,p,q,r,s)-gY4(c,0,p,r,s,q)+gY4(c,1,p,r,s,q)+gY4(c,2,p,s,r,q)+gd(q,s)*gX(c,1,p,r)-gg(c,1)*(gd(q,s)*gd(p,r))+glam(c)/2*(gd(q,s)*(gd(p,r)*(gin(c,p)*gin(c,q))))
def gSg(c: Nat, p: Nat, r: Nat) -> Real:
    def Y(k: Nat) -> Real:
        return sum(gY4(c,k,p,q,r,q) for q in range(gM()))
    return (1-gal(c))*gh(c,p,r)-Y(0)-Y(1)-Y(2)-gX(c,0,p,r)-2*gX(c,1,p,r)+(2*gg(c,0)+4*gg(c,1))*gd(p,r)+4*glam(c)*(gd(p,r)*gd(p,0))
assert all(0<=glam(c) and 0<=gg(c,0) and 0<=gg(c,1) and grho(c)<=4*(1-gal(c))*(ges(c)-gep(c))-8*glam(c)-4*gg(c,0)-8*gg(c,1) and all(psd(gM()*gM(), lambda i, j: gY(c,k,i,j)) for k in range(3)) and all(psd(gM(), lambda i, j: gX(c,k,i,j)) for k in range(2)) and psd(gM(), lambda i, j: gSg(c,i,j)) and psd(gM()*gM(), lambda i, j: gTA(c,i//gM(),i%gM(),j//gM(),j%gM())) and psd(gM()*gM(), lambda i, j: gSB(c,i//gM(),i%gM(),j//gM(),j%gM())+gSB(c,i%gM(),i//gM(),j%gM(),j//gM())) for c in range(3))
assert all(gU(b,a,p)==0 or gl(p,0)+gl(p,1)+gl(p,2)==0 for b in range(2) for a in range(2) for p in range(gP()))
assert all(all(gW(1,k,a+2)==0 for k in range(a+2)) and all(gk(p)<10 and (gC(1,a+2,p)==0 or all(gl(p,k)==(1 if k==a else 0) for k in range(3))) for p in range(gP())) and all(sum(gC(1,a+2,p) if gk(p)==k else 0 for p in range(gP()))==gRr(1,k) for k in range(10)) for a in range(3))

def ker0s3(I: Nat, J: Nat, tau: Nat, m: Nat, sd: Nat, Wd: Real, x12: Nat, x18: Nat, x21: Nat, x22: Nat, x40: Nat, x62: Nat, x66: Nat, x67: Nat, x92: Nat, x131: Nat, x135: Nat, x136: Nat, x168: Nat, x224: Nat, x228: Nat, x229: Nat) -> Real:
    x231 = kd1(x21,x66)
    x232 = kr1(x21,x22,x66,x67)
    x234 = kd1(x135,x228)
    x235 = kr1(x135,x136,x228,x229)
    x237 = kd1(x231,x234)
    x238 = kr1(x231,x232,x234,x235)
    x240 = (x18*x12)*(x62*x40)*(x131*x92)*(x224*x168)
    x243 = kd1(x237,x237)
    x244 = kr1(x237,x238,x237,x238)
    x246 = kd1(x237,x243)
    x247 = kr1(x237,x238,x243,x244)
    return real(x240)**3*(Wd*kdec(kbd(x246,x247,sd)))
def ker0s2(I: Nat, J: Nat, tau: Nat, m: Nat, sd: Nat, Wd: Real, x1: Nat, x12: Nat, x18: Nat, x21: Nat, x22: Nat, x40: Nat, x48: Nat, x49: Nat, x62: Nat, x66: Nat, x67: Nat, x92: Nat, x100: Nat, x101: Nat, x117: Nat, x118: Nat, x131: Nat, x135: Nat, x136: Nat) -> Real:
    x138 = kT(I,12)
    x140 = kT(J,12)
    x142 = kad(x138,x140)
    x145 = kT(I,13)
    x147 = kT(J,13)
    x149 = kad(x145,x147)
    x152 = kT(I,14)
    x154 = kT(J,14)
    x156 = kad(x152,x154)
    x159 = kT(I,15)
    x161 = kT(J,15)
    x163 = kad(x159,x161)
    x165 = kad(x163,x1)
    x168 = klg(x165)
    x169 = kup(x142,x168)
    x171 = kup(x169,x12)
    x174 = kup(x171,x18)
    x176 = kd1(x174,x21)
    x177 = kr1(x174,0,x21,x22)
    x179 = kup(x149,x168)
    x181 = kup(x179,x40)
    x184 = kd1(x48,x176)
    x185 = kr1(x48,x49,x176,x177)
    x187 = ksb(x181,x184)
    x188 = 0+x185
    x190 = kup(x187,x62)
    x191 = x188*x62
    x193 = kd1(x190,x66)
    x194 = kr1(x190,x191,x66,x67)
    x196 = kup(x156,x168)
    x198 = kup(x196,x92)
    x201 = kd2(x100,x176,x117,x193)
    x202 = kr2(x100,x101,x176,x177,x117,x118,x193,x194)
    x204 = ksb(x198,x201)
    x205 = 0+x202
    x207 = kup(x204,x131)
    x208 = x205*x131
    x210 = kd1(x207,x135)
    x211 = kr1(x207,x208,x135,x136)
    x213 = kup(x165,x168)
    x215 = kup(x213,x168)
    x218 = kd3(x176,x176,x193,x193,x210,x210)
    x219 = kr3(x176,x177,x176,x177,x193,x194,x193,x194,x210,x211,x210,x211)
    x221 = ksb(x215,x218)
    x222 = 0+x219
    x224 = klg(x221)
    x225 = kup(x221,(x224*x224))
    x226 = x222*(x224*x224)
    x228 = krs(x225)
    x229 = kre(x225,x226,x228)
    return ker0s3(I,J,tau,m,sd,Wd,x12,x18,x21,x22,x40,x62,x66,x67,x92,x131,x135,x136,x168,x224,x228,x229) if x229<288230376151711744 else kBIG
def ker0s1(I: Nat, J: Nat, tau: Nat, m: Nat, sd: Nat, Wd: Real, x1: Nat, x12: Nat, x18: Nat, x21: Nat, x22: Nat, x40: Nat, x48: Nat, x49: Nat, x62: Nat, x66: Nat, x67: Nat) -> Real:
    x69 = kT(I,8)
    x71 = kT(J,8)
    x73 = kad(x69,x71)
    x76 = kT(I,9)
    x78 = kT(J,9)
    x80 = kad(x76,x78)
    x83 = kT(I,10)
    x85 = kT(J,10)
    x87 = kad(x83,x85)
    x89 = kad(x87,x1)
    x92 = klg(x89)
    x93 = kup(x73,x92)
    x95 = kup(x93,x12)
    x98 = kup(x95,x18)
    x100 = kd1(x98,x21)
    x101 = kr1(x98,0,x21,x22)
    x103 = kup(x80,x92)
    x105 = kup(x103,x40)
    x108 = kd1(x48,x100)
    x109 = kr1(x48,x49,x100,x101)
    x111 = ksb(x105,x108)
    x112 = 0+x109
    x114 = kup(x111,x62)
    x115 = x112*x62
    x117 = kd1(x114,x66)
    x118 = kr1(x114,x115,x66,x67)
    x120 = kup(x89,x92)
    x122 = kup(x120,x92)
    x125 = kd2(x100,x100,x117,x117)
    x126 = kr2(x100,x101,x100,x101,x117,x118,x117,x118)
    x128 = ksb(x122,x125)
    x129 = 0+x126
    x131 = klg(x128)
    x132 = kup(x128,(x131*x131))
    x133 = x129*(x131*x131)
    x135 = krs(x132)
    x136 = kre(x132,x133,x135)
    return ker0s2(I,J,tau,m,sd,Wd,x1,x12,x18,x21,x22,x40,x48,x49,x62,x66,x67,x92,x100,x101,x117,x118,x131,x135,x136) if x136<288230376151711744 else kBIG
def ker0s0(I: Nat, J: Nat, tau: Nat, m: Nat, sd: Nat, Wd: Real) -> Real:
    x1 = 2*tau
    x3 = kT(I,0)
    x5 = kT(J,0)
    x7 = kad(x3,x5)
    x9 = kad(x7,x1)
    x12 = klg(x9)
    x13 = kup(x9,x12)
    x15 = kup(x13,x12)
    x18 = klg(x15)
    x19 = kup(x15,(x18*x18))
    x21 = krs(x19)
    x22 = kre(x19,0,x21)
    x24 = kT(I,4)
    x26 = kT(J,4)
    x28 = kad(x24,x26)
    x31 = kT(I,5)
    x33 = kT(J,5)
    x35 = kad(x31,x33)
    x37 = kad(x35,x1)
    x40 = klg(x37)
    x41 = kup(x28,x40)
    x43 = kup(x41,x12)
    x46 = kup(x43,x18)
    x48 = kd1(x46,x21)
    x49 = kr1(x46,0,x21,x22)
    x51 = kup(x37,x40)
    x53 = kup(x51,x40)
    x56 = kd1(x48,x48)
    x57 = kr1(x48,x49,x48,x49)
    x59 = ksb(x53,x56)
    x60 = 0+x57
    x62 = klg(x59)
    x63 = kup(x59,(x62*x62))
    x64 = x60*(x62*x62)
    x66 = krs(x63)
    x67 = kre(x63,x64,x66)
    return ker0s1(I,J,tau,m,sd,Wd,x1,x12,x18,x21,x22,x40,x48,x49,x62,x66,x67) if x22<288230376151711744 and x67<288230376151711744 else kBIG
def ker1s16(I: Nat, J: Nat, tau: Nat, m: Nat, sb: Nat, Wb: Real, x240: Nat, x246: Nat, x247: Nat, x399: Nat, x400: Nat, x1198: Nat, x1199: Nat) -> Real:
    x1201 = 2601865214189558306
    x1202 = 1
    x1204 = kd1(x1201,x1198)
    x1205 = kr1(x1201,x1202,x1198,x1199)
    x1208 = kad(x399,x1204)
    x1209 = x400+x1205
    x1211 = kd1(x1208,x246)
    x1212 = kr1(x1208,x1209,x246,x247)
    return real(x240)**3*(Wb*kdec(kbd(x1211,x1212,sb)))
def ker1s15(I: Nat, J: Nat, tau: Nat, m: Nat, sb: Nat, Wb: Real, x12: Nat, x18: Nat, x21: Nat, x22: Nat, x40: Nat, x48: Nat, x49: Nat, x62: Nat, x66: Nat, x67: Nat, x92: Nat, x100: Nat, x101: Nat, x117: Nat, x118: Nat, x131: Nat, x135: Nat, x136: Nat, x168: Nat, x176: Nat, x177: Nat, x193: Nat, x194: Nat, x210: Nat, x211: Nat, x224: Nat, x228: Nat, x229: Nat, x240: Nat, x246: Nat, x247: Nat, x399: Nat, x400: Nat, x1118: Nat, x1119: Nat) -> Real:
    x1121 = kT(I,70)
    x1122 = kT(I,72)
    x1124 = kup(x1122,x12)
    x1126 = kup(x1124,x18)
    x1128 = kd1(x1126,x21)
    x1129 = kr1(x1126,0,x21,x22)
    x1131 = kT(I,73)
    x1133 = kup(x1131,x40)
    x1135 = kd1(x48,x1128)
    x1136 = kr1(x48,x49,x1128,x1129)
    x1138 = ksb(x1133,x1135)
    x1139 = 0+x1136
    x1141 = kup(x1138,x62)
    x1142 = x1139*x62
    x1144 = kd1(x1141,x66)
    x1145 = kr1(x1141,x1142,x66,x67)
    x1147 = kT(I,74)
    x1149 = kup(x1147,x92)
    x1151 = kd2(x100,x1128,x117,x1144)
    x1152 = kr2(x100,x101,x1128,x1129,x117,x118,x1144,x1145)
    x1154 = ksb(x1149,x1151)
    x1155 = 0+x1152
    x1157 = kup(x1154,x131)
    x1158 = x1155*x131
    x1160 = kd1(x1157,x135)
    x1161 = kr1(x1157,x1158,x135,x136)
    x1163 = kT(I,75)
    x1165 = kup(x1163,x168)
    x1167 = kd3(x176,x1128,x193,x1144,x210,x1160)
    x1168 = kr3(x176,x177,x1128,x1129,x193,x194,x1144,x1145,x210,x211,x1160,x1161)
    x1170 = ksb(x1165,x1167)
    x1171 = 0+x1168
    x1173 = kup(x1170,x224)
    x1174 = x1171*x224
    x1176 = kd1(x1173,x228)
    x1177 = kr1(x1173,x1174,x228,x229)
    x1179 = kT(I,71)
    x1181 = kd4(x1128,x1128,x1144,x1144,x1160,x1160,x1176,x1176)
    x1182 = kr4(x1128,x1129,x1128,x1129,x1144,x1145,x1144,x1145,x1160,x1161,x1160,x1161,x1176,x1177,x1176,x1177)
    x1184 = ksb(x1179,x1181)
    x1185 = 0+x1182
    x1187 = klg(x1184)
    x1188 = kup(x1184,(x1187*x1187))
    x1189 = x1185*(x1187*x1187)
    x1191 = krs(x1188)
    x1192 = kre(x1188,x1189,x1191)
    x1194 = 2*(x1121*x1187*1*(m*m))
    x1195 = kd1(x1191,x1194)
    x1196 = kr1(x1191,x1192,x1194,0)
    x1198 = kad(x1118,x1195)
    x1199 = x1119+x1196
    return ker1s16(I,J,tau,m,sb,Wb,x240,x246,x247,x399,x400,x1198,x1199) if x1192<288230376151711744 else kBIG
# Left out here: 475 repetitive lines, which define ker1s14, ker1s13, ker1s12, ker1s11, ker1s10, ker1s9, ker1s8, ker1s7, ker1s6.

def ker1s5(I: Nat, J: Nat, tau: Nat, m: Nat, sb: Nat, Wb: Real, x12: Nat, x18: Nat, x21: Nat, x22: Nat, x40: Nat, x48: Nat, x49: Nat, x62: Nat, x66: Nat, x67: Nat, x92: Nat, x100: Nat, x101: Nat, x117: Nat, x118: Nat, x131: Nat, x135: Nat, x136: Nat, x168: Nat, x176: Nat, x177: Nat, x193: Nat, x194: Nat, x210: Nat, x211: Nat, x224: Nat, x228: Nat, x229: Nat, x240: Nat, x246: Nat, x247: Nat, x250: Nat, x257: Nat, x258: Nat, x271: Nat, x272: Nat, x285: Nat, x286: Nat, x299: Nat, x300: Nat, x307: Nat, x308: Nat, x322: Nat, x323: Nat, x337: Nat, x338: Nat) -> Real:
    x341 = kup(x250,x92)
    x344 = kup(x341,x131)
    x346 = kd1(x344,x135)
    x347 = kr1(x344,0,x135,x136)
    x350 = 0
    x352 = kd1(x210,x346)
    x353 = kr1(x210,x211,x346,x347)
    x355 = ksb(x350,x352)
    x356 = 0+x353
    x358 = kup(x355,x224)
    x359 = x356*x224
    x361 = kd1(x358,x228)
    x362 = kr1(x358,x359,x228,x229)
    x365 = kup(x250,x168)
    x368 = kup(x365,x224)
    x370 = kd1(x368,x228)
    x371 = kr1(x368,0,x228,x229)
    x374 = kd4(x257,x257,x271,x271,x285,x285,x299,x299)
    x375 = kr4(x257,x258,x257,x258,x271,x272,x271,x272,x285,x286,x285,x286,x299,x300,x299,x300)
    x378 = kd3(x307,x307,x322,x322,x337,x337)
    x379 = kr3(x307,x308,x307,x308,x322,x323,x322,x323,x337,x338,x337,x338)
    x382 = kd2(x346,x346,x361,x361)
    x383 = kr2(x346,x347,x346,x347,x361,x362,x361,x362)
    x386 = kd1(x370,x370)
    x387 = kr1(x370,x371,x370,x371)
    x390 = kad(x374,x378)
    x391 = x375+x379
    x393 = kad(x390,x382)
    x394 = x391+x383
    x396 = kad(x393,x386)
    x397 = x394+x387
    x399 = kup(x396,3)
    x400 = x397*3
    return ker1s6(I,J,tau,m,sb,Wb,x12,x18,x21,x22,x40,x48,x49,x62,x66,x67,x92,x100,x101,x117,x118,x131,x135,x136,x168,x176,x177,x193,x194,x210,x211,x224,x228,x229,x240,x246,x247,x399,x400)
# Left out here: 198 repetitive lines, which define ker1s4, ker1s3, ker1s2, ker1s1, ker1s0.

def ker2s27(I: Nat, J: Nat, tau: Nat, m: Nat, sa: Nat, sb: Nat, sc: Nat, sd: Nat, sn: Nat, Wa: Real, Wb: Real, Wc: Real, Wd: Real, x240: Nat, x246: Nat, x247: Nat, x399: Nat, x400: Nat, x444: Nat, x445: Nat, x1635: Nat, x1636: Nat, x1676: Nat, x1677: Nat, x3003: Nat, x3004: Nat, x3044: Nat, x3045: Nat, x3063: Nat) -> Real:
    x3065 = 2601865214189558306
    x3066 = 1
    x3068 = kd1(x3065,x1635)
    x3069 = kr1(x3065,x3066,x1635,x1636)
    x3072 = kd1(x3065,x3003)
    x3073 = kr1(x3065,x3066,x3003,x3004)
    x3076 = kad(x399,x3072)
    x3077 = x400+x3073
    x3079 = kad(x3076,x3068)
    x3080 = x3077+x3069
    x3082 = kd1(x399,x3079)
    x3083 = kr1(x399,x400,x3079,x3080)
    x3085 = kup(x444,6)
    x3086 = x445*6
    x3089 = kad(x3044,x1676)
    x3090 = x3045+x1677
    x3092 = kd1(x3065,x3089)
    x3093 = kr1(x3065,x3066,x3089,x3090)
    x3096 = kad(x3082,x3085)
    x3097 = x3083+x3086
    x3099 = kad(x3096,x3092)
    x3100 = x3097+x3093
    x3102 = kd1(x3065,x3065)
    x3103 = kr1(x3065,x3066,x3065,x3066)
    x3106 = kom(kad(kbd(x3099,x3100,sa),kom(x3063,x3102,x3103,sa)),x246,x247,sa)
    x3108 = kad(x399,x3068)
    x3109 = x400+x3069
    x3111 = kd1(x3108,x246)
    x3112 = kr1(x3108,x3109,x246,x247)
    x3114 = kad(x399,x3072)
    x3115 = x400+x3073
    x3117 = kd1(x3114,x246)
    x3118 = kr1(x3114,x3115,x246,x247)
    return real(x240)**3*(Wa*kdec(x3106)+Wc*kdec(kbd(x3111,x3112,sc))+Wb*kdec(kbd(x3117,x3118,sb))+Wd*kdec(kbd(x246,x247,sd)))
def ker2s26(I: Nat, J: Nat, tau: Nat, m: Nat, sa: Nat, sb: Nat, sc: Nat, sd: Nat, sn: Nat, Wa: Real, Wb: Real, Wc: Real, Wd: Real, x12: Nat, x18: Nat, x21: Nat, x22: Nat, x40: Nat, x48: Nat, x49: Nat, x62: Nat, x66: Nat, x67: Nat, x92: Nat, x100: Nat, x101: Nat, x117: Nat, x118: Nat, x131: Nat, x135: Nat, x136: Nat, x168: Nat, x176: Nat, x177: Nat, x193: Nat, x194: Nat, x210: Nat, x211: Nat, x224: Nat, x228: Nat, x229: Nat, x240: Nat, x246: Nat, x247: Nat, x257: Nat, x258: Nat, x271: Nat, x272: Nat, x285: Nat, x286: Nat, x299: Nat, x300: Nat, x307: Nat, x308: Nat, x322: Nat, x323: Nat, x337: Nat, x338: Nat, x346: Nat, x347: Nat, x361: Nat, x362: Nat, x370: Nat, x371: Nat, x399: Nat, x400: Nat, x444: Nat, x445: Nat, x514: Nat, x522: Nat, x523: Nat, x525: Nat, x528: Nat, x531: Nat, x534: Nat, x563: Nat, x564: Nat, x632: Nat, x640: Nat, x641: Nat, x646: Nat, x649: Nat, x652: Nat, x655: Nat, x687: Nat, x688: Nat, x756: Nat, x764: Nat, x765: Nat, x770: Nat, x773: Nat, x776: Nat, x779: Nat, x811: Nat, x812: Nat, x880: Nat, x888: Nat, x889: Nat, x894: Nat, x897: Nat, x900: Nat, x903: Nat, x935: Nat, x936: Nat, x1004: Nat, x1012: Nat, x1013: Nat, x1018: Nat, x1021: Nat, x1024: Nat, x1027: Nat, x1059: Nat, x1060: Nat, x1128: Nat, x1136: Nat, x1137: Nat, x1142: Nat, x1145: Nat, x1148: Nat, x1151: Nat, x1183: Nat, x1184: Nat, x1252: Nat, x1260: Nat, x1261: Nat, x1266: Nat, x1269: Nat, x1272: Nat, x1275: Nat, x1307: Nat, x1308: Nat, x1376: Nat, x1384: Nat, x1385: Nat, x1390: Nat, x1393: Nat, x1396: Nat, x1399: Nat, x1431: Nat, x1432: Nat, x1500: Nat, x1508: Nat, x1509: Nat, x1514: Nat, x1517: Nat, x1520: Nat, x1523: Nat, x1555: Nat, x1556: Nat, x1624: Nat, x1632: Nat, x1633: Nat, x1635: Nat, x1636: Nat, x1638: Nat, x1641: Nat, x1644: Nat, x1647: Nat, x1676: Nat, x1677: Nat, x1679: Nat, x1680: Nat, x2864: Nat, x2865: Nat, x2905: Nat, x2906: Nat, x2924: Nat) -> Real:
    x2926 = kT(I,70)
    x2927 = kT(I,72)
    x2929 = kup(x2927,x12)
    x2931 = kup(x2929,x18)
    x2933 = kd1(x2931,x21)
    x2934 = kr1(x2931,0,x21,x22)
    x2936 = kT(I,73)
    x2938 = kup(x2936,x40)
    x2940 = kd1(x48,x2933)
    x2941 = kr1(x48,x49,x2933,x2934)
    x2943 = ksb(x2938,x2940)
    x2944 = 0+x2941
    x2946 = kup(x2943,x62)
    x2947 = x2944*x62
    x2949 = kd1(x2946,x66)
    x2950 = kr1(x2946,x2947,x66,x67)
    x2952 = kT(I,74)
    x2954 = kup(x2952,x92)
    x2956 = kd2(x100,x2933,x117,x2949)
    x2957 = kr2(x100,x101,x2933,x2934,x117,x118,x2949,x2950)
    x2959 = ksb(x2954,x2956)
    x2960 = 0+x2957
    x2962 = kup(x2959,x131)
    x2963 = x2960*x131
    x2965 = kd1(x2962,x135)
    x2966 = kr1(x2962,x2963,x135,x136)
    x2968 = kT(I,75)
    x2970 = kup(x2968,x168)
    x2972 = kd3(x176,x2933,x193,x2949,x210,x2965)
    x2973 = kr3(x176,x177,x2933,x2934,x193,x194,x2949,x2950,x210,x211,x2965,x2966)
    x2975 = ksb(x2970,x2972)
    x2976 = 0+x2973
    x2978 = kup(x2975,x224)
    x2979 = x2976*x224
    x2981 = kd1(x2978,x228)
    x2982 = kr1(x2978,x2979,x228,x229)
    x2984 = kT(I,71)
    x2986 = kd4(x2933,x2933,x2949,x2949,x2965,x2965,x2981,x2981)
    x2987 = kr4(x2933,x2934,x2933,x2934,x2949,x2950,x2949,x2950,x2965,x2966,x2965,x2966,x2981,x2982,x2981,x2982)
    x2989 = ksb(x2984,x2986)
    x2990 = 0+x2987
    x2992 = klg(x2989)
    x2993 = kup(x2989,(x2992*x2992))
    x2994 = x2990*(x2992*x2992)
    x2996 = krs(x2993)
    x2997 = kre(x2993,x2994,x2996)
    x2999 = 2*(x2926*x2992*1*(m*m))
    x3000 = kd1(x2996,x2999)
    x3001 = kr1(x2996,x2997,x2999,0)
    x3003 = kad(x2864,x3000)
    x3004 = x2865+x3001
    x3006 = kd1(x2933,x2996)
    x3007 = kr1(x2933,x2934,x2996,x2997)
    x3009 = kd1(x2949,x2996)
    x3010 = kr1(x2949,x2950,x2996,x2997)
    x3012 = kd1(x2965,x2996)
    x3013 = kr1(x2965,x2966,x2996,x2997)
    x3015 = kd1(x2981,x2996)
    x3016 = kr1(x2981,x2982,x2996,x2997)
    x3018 = kd4(x257,x3006,x271,x3009,x285,x3012,x299,x3015)
    x3019 = kr4(x257,x258,x3006,x3007,x271,x272,x3009,x3010,x285,x286,x3012,x3013,x299,x300,x3015,x3016)
    x3022 = kd3(x307,x3009,x322,x3012,x337,x3015)
    x3023 = kr3(x307,x308,x3009,x3010,x322,x323,x3012,x3013,x337,x338,x3015,x3016)
    x3026 = kd2(x346,x3012,x361,x3015)
    x3027 = kr2(x346,x347,x3012,x3013,x361,x362,x3015,x3016)
    x3030 = kd1(x370,x3015)
    x3031 = kr1(x370,x371,x3015,x3016)
    x3034 = kd4(x3018,x3018,x3022,x3022,x3026,x3026,x3030,x3030)
    x3035 = kr4(x3018,x3019,x3018,x3019,x3022,x3023,x3022,x3023,x3026,x3027,x3026,x3027,x3030,x3031,x3030,x3031)
    x3038 = kup(x3034,(x2992*x2992))
    x3039 = x3035*(x2992*x2992)
    x3041 = kd1(x3000,x3038)
    x3042 = kr1(x3000,x3001,x3038,x3039)
    x3044 = kad(x2905,x3041)
    x3045 = x2906+x3042
    x3047 = x3007+x3010+x3013+x3016
    x3048 = kM(x3006,x3009,x3012,x3015,x3047)
    x3050 = kft(x3006,x3009,x3012,x3015,x3048,x3047,x2992,x525,x528,x531,x534,x564,x563,x514,x522,x523,sn,1)
    x3051 = kft(x3006,x3009,x3012,x3015,x3048,x3047,x2992,x646,x649,x652,x655,x688,x687,x632,x640,x641,sn,1)
    x3052 = kft(x3006,x3009,x3012,x3015,x3048,x3047,x2992,x770,x773,x776,x779,x812,x811,x756,x764,x765,sn,1)
    x3053 = kft(x3006,x3009,x3012,x3015,x3048,x3047,x2992,x894,x897,x900,x903,x936,x935,x880,x888,x889,sn,1)
    x3054 = kft(x3006,x3009,x3012,x3015,x3048,x3047,x2992,x1018,x1021,x1024,x1027,x1060,x1059,x1004,x1012,x1013,sa,1)
    x3055 = kft(x3006,x3009,x3012,x3015,x3048,x3047,x2992,x1142,x1145,x1148,x1151,x1184,x1183,x1128,x1136,x1137,sa,1)
    x3056 = kft(x3006,x3009,x3012,x3015,x3048,x3047,x2992,x1266,x1269,x1272,x1275,x1308,x1307,x1252,x1260,x1261,sa,1)
    x3057 = kft(x3006,x3009,x3012,x3015,x3048,x3047,x2992,x1390,x1393,x1396,x1399,x1432,x1431,x1376,x1384,x1385,sa,1)
    x3058 = kft(x3006,x3009,x3012,x3015,x3048,x3047,x2992,x1514,x1517,x1520,x1523,x1556,x1555,x1500,x1508,x1509,sa,1)
    x3059 = kft(x3006,x3009,x3012,x3015,x3048,x3047,x2992,x1638,x1641,x1644,x1647,x1680,x1679,x1624,x1632,x1633,sa,tau)
    x3060 = ken(x3054+x3055+x3056+x3057+x3058+x3059,x3050+x3051+x3052+x3053)
    x3062 = kom(x3060,x3000,x3001,sa)
    x3063 = kad(x2924,x3062)
    return ker2s27(I,J,tau,m,sa,sb,sc,sd,sn,Wa,Wb,Wc,Wd,x240,x246,x247,x399,x400,x444,x445,x1635,x1636,x1676,x1677,x3003,x3004,x3044,x3045,x3063) if x2997<288230376151711744 else kBIG
# Left out here: 1870 repetitive lines, which define ker2s25, ker2s24, ker2s23, ker2s22, ker2s21, ker2s20, ker2s19, ker2s18, ker2s17, ker2s16, ker2s15, ker2s14 and more.

def em(i: Nat) -> Nat: ...
def et(k: Nat) -> Nat: ...
def ew(k: Nat) -> Real: ...
def eE() -> Real: ...
def eL() -> Real: ...
def ey(p: Nat) -> Nat:
    return 1 if p==0 or p==5 or p==7 or p==9 or p==14 or p==16 or p==18 or p==23 else 0
@table(24)
def ep(p: Nat) -> Real:
    return 24*real(ey(p))-8
def esf(x: Real) -> Nat:
    return 1 if x<0 else 0
eLO = -real(10)**40
assert all(0<em(i) and all(eAn(i,k,l)==eAn(i,l,k) for k in range(4) for l in range(4)) and psd(4, lambda k, l: ea(i,k,l)-(1/real(10)**14 if k==l else 0)) for i in range(eN()))
@table(2,2,eN(),eN())
def eUp(h: Nat, s: Nat, i: Nat, j: Nat) -> Real:
    m = min(em(i),em(j))
    w = (1-2*real(s))/(1152921504606846976 if h==0 else m*m)
    def K(p: Nat) -> Real:
        W = ep(p)*w
        return max(ker0s0(i*24,j*24+p,0,m,esf(W),W) if h==0 else ker1s0(i*24,j*24+p,0,m,esf(W),W),eLO)
    return sum(K(p) for p in range(24)) if j<=i else 0
assert all(eUp(h,s,i,j)<-eLO for h in range(2) for s in range(2) for i in range(eN()) for j in range(eN()))
@table(eN(),2,2)
def er(i: Nat, k: Nat, s: Nat) -> Real:
    return ec0(k,i) if s==0 else -eE()*ec0(k,i)-k*ec0(2,i)
@table(eN(),eN())
def eJ(i: Nat, j: Nat) -> Real:
    m = min(em(i),em(j))
    U = 1152921504606846976/(real(m)*m)
    def c(s: Nat, t: Nat) -> Real:
        return (er(i,0,s)*er(j,0,t)+eL()*(er(i,1,s)*er(j,1,t)))/1152921504606846976
    a = c(0,0)*U*U
    b = c(0,1)*U
    e = c(1,0)*U
    d = c(1,1)
    def K(q: Nat) -> Real:
        w = ew(q//24)*ep(q%24)
        A = w*a
        B = w*b
        C = w*e
        D = w*d
        return max(ker2s0(i*24,j*24+q%24,et(q//24),m,esf(A),esf(B),esf(C),esf(D),1-esf(A),A,B,C,D),eLO)
    return sum(K(q) for q in range(6*24)) if j<=i else 0
assert all(eJ(i,j)<-eLO for i in range(eN()) for j in range(eN()))
eJt = sum(2*sum(eJ(i,j) for j in range(i))+eJ(i,i) for i in range(eN()))
def emix(k: Nat, l: Nat) -> Real: ...
@table(7,eN())
def ec(k: Nat, i: Nat) -> Real:
    return ec0(k,i) if k<4 else ec0(0,i)-ec0(3,i) if k==4 else ec0(1,i)-emix(0,0)*ec0(2,i) if k==5 else emix(0,1)*ec0(0,i)+emix(0,2)*ec0(2,i)
def eF(h: Nat, k: Nat, l: Nat, s: Real) -> Real:
    def T(i: Nat, j: Nat, w: Real) -> Real:
        return max(w*eUp(h,0,i,j),-w*eUp(h,1,i,j))
    return sum(T(max(i,j),min(i,j),s*ec(k,i)*ec(l,j)) for i in range(eN()) for j in range(eN()))

def zn() -> Nat: ...
def zb() -> Nat: ...
def zN() -> Nat: ...
def zz(p: Nat) -> Real: ...
def zC(i: Nat, p: Nat) -> Real: ...
def zo(b: Real) -> Real:
    return sqrt(pi/b)**3
@table(zb(),zb())
def zW(i: Nat, j: Nat) -> Real:
    return sum(zC(j,p)*sum(zo(zz(p)+zz(q))*zC(i,q) for q in range(zb())) for p in range(zb()))-sum(zW(k,j)*zW(k,i)/zW(k,k) for k in range(i))
@table(zb(),zb())
def zU(i: Nat, p: Nat) -> Real:
    return (zC(i,p)-sum(zW(k,i)/sqrt(zW(k,k))*zU(k,p) for k in range(i)))/sqrt(zW(i,i))
assert 2<=zn() and zn()<=zb() and zN()<=eN() and all(0<zz(i) and 0<zW(i,i) and all(p<max(i+1,zn()) or zU(i,p)==0 for p in range(zb())) for i in range(zb())) and all(j<zN() or ec(3,j)==0 for j in range(eN()))
@table(eN(),5,4,4)
def zA(j: Nat, s: Nat, k: Nat, l: Nat) -> Real:
    return ea(j,k,l) if s==0 else qm_eliminate(s-1,k,l,zA(j,s-1,k,l),zA(j,s-1,k,s-1),zA(j,s-1,s-1,l),zA(j,s-1,s-1,s-1))
@table(eN())
def znn(j: Nat) -> Real:
    return pi**3*sqrt(prod(zA(j,k,k,k) for k in range(4)))**3
def zx(v: Nat, k: Nat) -> Nat:
    return (v+k)%2+2*((v//2+k//2)%2)
def zM(j: Nat, v: Nat, a: Nat, b: Nat, c: Nat, k: Nat, l: Nat) -> Real:
    return zA(j,4,zx(v,k),zx(v,l))+(0 if k==0 else zz(a if k==1 else b if k==2 else c)) if k==l else zA(j,4,zx(v,k),zx(v,l))
def zd(j: Nat, v: Nat, a: Nat, b: Nat, c: Nat, p: Nat, q: Nat, r: Nat) -> Real:
    def M(k: Nat, l: Nat) -> Real:
        return zM(j,v,a,b,c,k,l)
    return M(1,p)*(M(2,q)*M(3,r)-M(2,r)*M(3,q))-M(1,q)*(M(2,p)*M(3,r)-M(2,r)*M(3,p))+M(1,r)*(M(2,p)*M(3,q)-M(2,q)*M(3,p))
@table(eN(),4,zn(),zn(),zn())
def zbe(j: Nat, v: Nat, a: Nat, b: Nat, c: Nat) -> Real:
    return zM(j,v,a,b,c,0,0)-(zM(j,v,a,b,c,0,1)*zd(j,v,a,b,c,0,2,3)-zM(j,v,a,b,c,0,2)*zd(j,v,a,b,c,0,1,3)+zM(j,v,a,b,c,0,3)*zd(j,v,a,b,c,0,1,2))/zd(j,v,a,b,c,1,2,3)
@table(eN(),4,zn(),zn(),zn())
def zam(j: Nat, v: Nat, a: Nat, b: Nat, c: Nat) -> Real:
    return sqrt(pi**3/zd(j,v,a,b,c,1,2,3))**3/znn(j)
@table(2,zn(),zn(),zn())
def zT(t: Nat, a: Nat, b: Nat, c: Nat) -> Real:
    return 2*(zU(1-t,a)*zU(t,b)*zU(1-t,c))-zU(1-t,a)*zU(1-t,b)*zU(t,c)-zU(t,a)*zU(1-t,b)*zU(1-t,c)
def zG(t: Nat, j: Nat, p: Nat) -> Real:
    return sum(zT(t,a,b,c)*zam(j,v,a,b,c)*zo(zz(p)+zbe(j,v,a,b,c)) for v in range(4) for a in range(zn()) for b in range(zn()) for c in range(zn()))
@table(eN())
def zDj(j: Nat) -> Real:
    return sum(zU(0,p)*zG(0,j,p) for p in range(zn()))
def zD(k: Nat) -> Real:
    return 2*sum(ec(k,j)*zDj(j) for j in range(eN()))
@table(2,zN(),zb())
def zGt(t: Nat, j: Nat, p: Nat) -> Real:
    return zG(t,j,p)
@table(2,zb())
def zy(t: Nat, n: Nat) -> Real:
    return sum(ec(3,j)*sum(zU(n,p)*zGt(t,j,p) for p in range(max(n+1,zn()))) for j in range(zN()))
def zre(b: Real) -> Real:
    @table(zb())
    def o(p: Nat) -> Real:
        return zo(zz(p)+b)
    return sqrt(zo(b+b)-sum(sum(zU(n,p)*o(p) for p in range(max(n+1,zn())))**2 for n in range(zb())))
zR = sum(abs(ec(3,j))*sum(max(abs(zT(0,a,b,c)*zam(j,v,a,b,c)),abs(zT(1,a,b,c)*zam(j,v,a,b,c)))*zre(zbe(j,v,a,b,c)) for v in range(4) for a in range(zn()) for b in range(zn()) for c in range(zn())) for j in range(zN()))
def zs(t: Nat) -> Real:
    return 2*(sqrt(sum(0 if n<2 else zy(t,n)**2 for n in range(zb())))+zR)

def fx(n: Nat) -> Real:
    return 0 if n==0 else 0.1*1.0003**(n-1)
def fG(x: Real) -> Real:
    return sum(ew(k)*exp(-(et(k)/1152921504606846976)*x/2) for k in range(6))
assert all(0<=ew(k) for k in range(6)) and all(1<=fG(fx(n+1))*(gal(1)*fx(n)+(151/200)) for n in range(95000)) and et(0)==0 and 1<=ew(0)*(gal(1)*fx(95000)+(151/200))
assert gal(0)==0 and gal(2)==0 and 0<=gal(1) and (-5027630425057811/8796093022208)<=grho(0) and (-5027630425057811/8796093022208)+(24/5)+(151/200)<=grho(1) and (-5027630425057811/8796093022208)+(2537/100)<=grho(2)
assert eE()==(-5027630425057811/8796093022208) and eL()==(1/8) and emix(0,0)==(3942491596270931/18014398509481984) and emix(0,1)==(4377643969328805/4503599627370496) and emix(0,2)==(7390375855667229/144115188075855872)
def fS(k: Nat, l: Nat, v: Real) -> Real:
    return max(eF(0,k,l,1)-v,eF(0,k,l,-1)+v)
def fQ(k: Nat, l: Nat, v: Real) -> Real:
    return max(eF(1,k,l,1)+eF(0,k,l,-(-5027630425057811/8796093022208))-v,eF(1,k,l,-1)+eF(0,k,l,(-5027630425057811/8796093022208))+v)
assert show(fS(0,0,1))<=(1/20000000)/50 and show(fS(0,1,0))<=(1/20000000)/50 and show(fS(1,1,1))<=(1/20000000)/50 and show(fS(2,0,0))<=(1/20000000)/2 and show(fS(2,1,(456929281131/100000000000)))<=(1/20000000)/2
assert show(fQ(0,0,-(1/20000000)/4))<=(1/20000000)/5 and show(fQ(0,1,0))<=(1/20000000)/2 and show(fQ(1,1,(456929281131/100000000000)))<=(1/20000000)/2
assert show(eF(0,2,2,1))<=(2099127/100000) and show(eF(0,5,5,1))<=(111103/25000000) and show(eF(0,4,4,1))<=(283747/1250000000)**2 and show(1-2*zD(6)+eF(0,6,6,1))<=(3382481/100000000000000) and show(abs(zD(0)-(4377643969328805/4503599627370496)))<=(1/20000000)/2
assert show(zs(0))<=(51/200000) and show(zs(1))<=(51/200000)
assert show(eJt)<=(13/125000)
```

The certificate's arrays, by value or by size: eN = 1658; eAn: 1658 × 4 × 4; ec0: 4 × 1658; em: 1658; et = [0, 29975959119, 1498797955988, 32281802128991, 564931537257355, 12682136550675316]; ew: 6; eE = -571.5754042578068; eL = 0.125; emix = [[0.21885224722855873, 0.9720322256720604, 0.0512810339724725]]; zn = 11; zb = 33; zN = 640; zz: 33; zC: 33 × 33; gC: 2 × 32 × 61; gB: 2 × 1024 × 1024; gal = [0.0, 0.0365, 0.0]; ges = [-28.0, -16.3, -16.3]; gep = [0.008, 0.0855, 0.008]; gv: 3 × 32 × 641; gr: 3 × 32 × 32; glam = [4.0, 30.0, 29.0]; grho = [-571.2578125, -566.01953125, -546.203125]; gY: 3 × 3 × 1024 × 1024; gX: 3 × 2 × 32 × 32; gg: 3 × 2; gP = 61; gQ = 641; gM = 32; gze: 590; gk: 641; gl: 641 × 3; gRr: 2 × 10; kF: 634880; kLG: 8192; kRS: 4096.

The calls to `show` printed:

```text
[0.007231080064016638253816281 +/- 4.98e-25]
[0.08520478583726459131055153 +/- 5.00e-25]
[0.001756233092343855479731426 +/- 6.02e-26]
[2.562908729021413749564315e-13 +/- 5.51e-35]
[1.125474913851640088360590e-12 +/- 6.33e-35]
[4.939732535101473815034130e-12 +/- 2.66e-34]
[4.830855673082340132604247e-12 +/- 1.03e-33]
[2.144313178522287005722937e-11 +/- 1.17e-33]
[2.483758584715708292231036e-9 +/- 6.89e-32]
[4.358312121713691163033401e-9 +/- 1.05e-31]
[1.909100758466130531895758e-8 +/- 4.50e-31]
[20.97030440505229102693354 +/- 1.96e-24]
[0.004400119146206293462647060 +/- 1.27e-28]
[5.051266330958211203881567e-8 +/- 9.68e-34]
[3.249986041411830346418557e-8 +/- 2.03e-33]
[1.277570226788896777220831e-15 +/- 7.41e-35]
[0.0002541877821314085277503300 +/- 6.34e-15]
[0.0002289647392044128376625098 +/- 6.34e-15]
[0.0001010051554885563383514937 +/- 5.12e-29]
```

## Proof

Comments that start with `-->` or `/->` are Lean's own output: what is new in the first goal and its hypotheses before the next tactic, apart from very long entries. In them, … is a subterm that hasn't changed since that goal or hypothesis was last shown.

```lean
-- Left out here: 1565 repetitive declarations (Config, unit, unitOf, …, Facts).
section
noncomputable section
open Finset QM Real Numerics
namespace Ti
theorem ggam_eq (m : ℕ) : ggam m = Gamma ((m+1)/2) := by
  induction m using Nat.twoStepInduction with
  | zero => rw [ggam]; norm_num [Gamma_one_half_eq]
  | one => rw [ggam]; norm_num
  | more n h _ =>
    rw [ggam, if_neg (by omega), if_neg (by omega), Nat.add_sub_cancel, h, show (((n+2:ℕ):ℝ)+1)/2 = (n+1)/2+1 by push_cast; ring, Gamma_add_one (by positivity)]; push_cast; ring
theorem gto0 (p l) (x : Space) : gto p 0 l x = x 0^l 0*x 1^l 1*x 2^l 2*exp (-p*‖x‖^2) := by simp [gto, Fin.prod_univ_three]
theorem ae0 : ∀ᵐ x : Space, ‖x‖ ≠ 0 := by simpa using volume.ae_ne (0:Space)
theorem mom {p : ℝ} (hp : 0 < p) (k : ℕ) (l) : ∫ x : Space, ‖x‖^k/‖x‖^2*gto p 0 l x = gmom k √p (l 0) (l 1) (l 2) := by
  obtain ⟨A, hA⟩ : ∃ A : ℝ, ∀ p > 0, ∀ k : ℕ, ∫ x : Space, ‖x‖^k/‖x‖^2*gto p 0 l x = A*ggam (l 0+l 1+l 2+k)/√p^(l 0+l 1+l 2+k+1) := by
    refine ⟨(∫ x, x 0^l 0*x 1^l 1*x 2^l 2 ∂solidAngle)/2, fun p hp k => ?_⟩
    --> hp✝ : 0 < p✝;  hp : p > 0
    --> ⊢ … = (∫ (x : Space), x.ofLp 0 ^ l 0 * x.ofLp 1 ^ l 1 * x.ofLp 2 ^ l 2 ∂solidAngle) / 2 * ggam (l 0 + l 1 + l 2 + k) / √p ^ (l 0 + l 1 + l 2 + k + 1)
    rw [integral_radius_solidAngle (by fun_prop (disch := assumption))]
    --> ⊢ ∫ (r : ℝ) in Set.Ioi 0, r ^ 2 * ∫ (ω : Space), ‖r • ω‖ ^ k / ‖r • ω‖ ^ 2 * gto p 0 l (r • ω) ∂solidAngle = …
    trans ∫ r in Set.Ioi (0:ℝ), (r^((l 0+l 1+l 2+k:ℕ):ℝ)*exp (-p*r^(2:ℝ)))*∫ x, x 0^l 0*x 1^l 1*x 2^l 2 ∂solidAngle
    --> ⊢ … = ∫ (r : ℝ) in Set.Ioi 0, r ^ ↑(l 0 + l 1 + l 2 + k) * rexp (-p * r ^ 2) * ∫ (x : Space), … ∂solidAngle
    · refine setIntegral_congr_fun measurableSet_Ioi fun r (hr : 0 < r) => ?_
      --> r : ℝ;  hr : 0 < r
      --> ⊢ r ^ 2 * ∫ (ω : Space), ‖r • ω‖ ^ k / ‖r • ω‖ ^ 2 * gto p 0 l (r • ω) ∂solidAngle = r ^ ↑(l 0 + l 1 + l 2 + k) * rexp (-p * r ^ 2) * ∫ (x : Space), x.ofLp 0 ^ l 0 * x.ofLp 1 ^ l 1 * x.ofLp 2 ^ l 2 ∂solidAngle
      simp only [← integral_const_mul, rpow_natCast, rpow_two]; refine solidAngle_congr fun w hw => ?_
      --> w : Space;  hw : ‖w‖ = 1
      --> ⊢ r ^ 2 * (‖r • w‖ ^ k / ‖r • w‖ ^ 2 * gto p 0 l (r • w)) = r ^ (l 0 + l 1 + l 2 + k) * rexp (-p * r ^ 2) * (w.ofLp 0 ^ l 0 * w.ofLp 1 ^ l 1 * w.ofLp 2 ^ l 2)
      simp only [gto0, norm_smul, hw, norm_of_nonneg hr.le, PiLp.smul_apply, smul_eq_mul, mul_one]; field_simp; /-> ⊢ r ^ k * (r * w.ofLp 0) ^ l 0 * (r * w.ofLp 1) ^ l 1 * (r * w.ofLp 2) ^ l 2 = r ^ (l 0 + l 1 + l 2 + k) * w.ofLp 0 ^ l 0 * w.ofLp 1 ^ l 1 * w.ofLp 2 ^ l 2 -/ ring
    --> ⊢ ∫ (r : ℝ) in Set.Ioi 0, r ^ ↑(l 0 + l 1 + l 2 + k) * rexp (-p * r ^ 2) * ∫ (x : Space), … ∂solidAngle = (∫ (x : Space), x.ofLp 0 ^ l 0 * x.ofLp 1 ^ l 1 * x.ofLp 2 ^ l 2 ∂solidAngle) / 2 * ggam (l 0 + l 1 + l 2 + k) / √p ^ (l 0 + l 1 + l 2 + k + 1)
    generalize l 0+l 1+l 2+k = n
    --> n : ℕ  ⊢ ∫ (r : ℝ) in Set.Ioi 0, r ^ ↑n * rexp (-p * r ^ 2) * … = … * ggam n / √p ^ (n + 1)
    rw [integral_mul_const, integral_rpow_mul_exp_neg_mul_rpow two_pos (by linarith [n.cast_nonneg (α := ℝ)]) hp, ggam_eq, rpow_div_two_eq_sqrt _ hp.le, rpow_neg (by positivity), ← Nat.cast_succ, rpow_natCast]; simp only [Nat.succ_eq_add_one]; /-> ⊢ (√p ^ (n + 1))⁻¹ * (1 / 2) * Gamma (↑(n + 1) / 2) * … = … * Gamma (↑(n + 1) / 2) / √p ^ (n + 1) -/ ring
  have e := (hA 1 one_pos 2).symm.trans ((integral_congr_ae (ae0.mono fun x h => by simp [gto0, h])).trans (gto_overlap (a := 1) (b := 0) (A := 0) (B := 0) (l := l) (m := 0) (by norm_num)))
  --> e : A * ggam (l 0 + l 1 + l 2 + 2) / √1 ^ (l 0 + l 1 + l 2 + 2 + 1) = ∏ k, qm_overlap 1 (WithLp.ofLp 0 k) (l k) 0 (WithLp.ofLp 0 k) (0 k)
  have : gang (l 0) (l 1) (l 2) = A := by
    rw [gang, div_eq_iff (by rw [ggam_eq]; positivity)]; /-> ⊢ qm_overlap 1 0 (l 0) 0 0 0 * qm_overlap 1 0 (l 1) 0 0 0 * qm_overlap 1 0 (l 2) 0 0 0 = A * ggam (l 0 + l 1 + l 2 + 2) -/ simpa [Fin.prod_univ_three] using e.symm
  rw [hA p hp, gmom, this]; /-> ⊢ A * ggam (l 0 + l 1 + l 2 + k) / √p ^ (l 0 + l 1 + l 2 + k + 1) = if A = 0 then 0 else A * ggam (l 0 + l 1 + l 2 + k) / √p ^ (l 0 + l 1 + l 2 + k + 1) -/ split_ifs with h <;> simp [*]
theorem gco_eq (t n : ℕ) (x : ℝ) : qm_gauss_coefficient t n x = gco t n*x^(2*n-t) := …  -- left out, as it's proved elsewhere
theorem gH_eq {m : ℝ} (hm : 0 < m) (l) : ∫ x : Space, ‖x‖*hermiteGauss m l (-x) = gH m (l 0) (l 1) (l 2) := by
  have D (t) (x : ℝ) : qm_gauss_derivative t m x = ∑ n ∈ range (t+1), gco t n*x^(2*n-t)*(-2*m)^n := by
    have := HermiteGaussian.D_eq_sum (Nat.lt_succ_self t) m x
    --> this : HermiteGaussian.D t m x = ∑ n ∈ range t.succ, qm_gauss_coefficient t n x * ((-2 * m) ^ n * rexp (-m * x ^ 2))
    simp only [HermiteGaussian.D, gco_eq, ← mul_assoc, ← sum_mul] at this
    --> this : qm_gauss_derivative t m x * rexp (-m * x ^ 2) = (∑ i ∈ range t.succ, gco t i * x ^ (2 * i - t) * (-2 * m) ^ i) * rexp (-m * x ^ 2)
    exact mul_right_cancel₀ (exp_ne_zero _) this
  rw [← integral_neg_eq_self]
  --> ⊢ ∫ (x : Space), ‖-x‖ * hermiteGauss m l (- -x) = gH m (l 0) (l 1) (l 2)
  trans ∫ x : Space, ∑ i ∈ range (l 0+1), ∑ j ∈ range (l 1+1), ∑ k ∈ range (l 2+1), gco (l 0) i*gco (l 1) j*gco (l 2) k*(-2*m)^(i+j+k)*(‖x‖^3/‖x‖^2*gto m 0 ![2*i-l 0,2*j-l 1,2*k-l 2] x)
  --> ⊢ … = ∫ (x : Space), ∑ i ∈ range (l 0 + 1), ∑ j ∈ range (l 1 + 1), ∑ k ∈ range (l 2 + 1), gco (l 0) i * gco (l 1) j * gco (l 2) k * (-2 * m) ^ (i + j + k) * (‖x‖ ^ 3 / ‖x‖ ^ 2 * gto m 0 ![2 * i - l 0, 2 * j - l 1, 2 * k - l 2] x)
  · refine integral_congr_ae (ae0.mono fun x h => ?_)
    --> x : Space;  h : ‖x‖ ≠ 0  ⊢ (fun x => ‖-x‖ * hermiteGauss m l (- -x)) x = (fun x => …) x
    simp only [neg_neg, norm_neg, hermiteGauss, Fin.prod_univ_three, D, mul_assoc, sum_mul]; simp only [mul_sum]
    congr! 3; rw [show ‖x‖^3/‖x‖^2 = ‖x‖ by field_simp]; simp [gto0]; /-> x✝² : ℕ;  a✝² : x✝² ∈ range (l 0 + 1);  x✝¹ : ℕ;  a✝¹ : x✝¹ ∈ range (l 1 + 1);  x✝ : ℕ;  a✝ : x✝ ∈ range (l 2 + 1)  ⊢ (long) -/ ring
  --> ⊢ ∫ (x : Space), ∑ i ∈ range (l 0 + 1), ∑ j ∈ range (l 1 + 1), ∑ k ∈ range (l 2 + 1), gco (l 0) i * gco (l 1) j * gco (l 2) k * (-2 * m) ^ (i + j + k) * (‖x‖ ^ 3 / ‖x‖ ^ 2 * gto m 0 ![2 * i - l 0, 2 * j - l 1, 2 * k - l 2] x) = gH m (l 0) (l 1) (l 2)
  have w (l) : Integrable fun x : Space => ‖x‖^3/‖x‖^2*gto m 0 l x := by fun_prop (disch := assumption)
  rw [integral_finsetSum _ fun _ _ => integrable_finsetSum _ fun _ _ => integrable_finsetSum _ fun _ _ => (w _).const_mul _]; refine sum_congr rfl fun i _ => ?_
  --> i : ℕ;  x✝ : i ∈ range (l 0 + 1)
  --> ⊢ ∫ (a : Space), ∑ i_1 ∈ range (l 1 + 1), ∑ i_2 ∈ range (l 2 + 1), gco (l 0) i * gco (l 1) i_1 * gco (l 2) i_2 * (-2 * m) ^ (i + i_1 + i_2) * (‖a‖ ^ 3 / ‖a‖ ^ 2 * gto m 0 ![2 * i - l 0, 2 * i_1 - l 1, 2 * i_2 - l 2] a) = ∑ j ∈ range (l 1 + 1), ∑ k ∈ range (l 2 + 1), … * gmom 3 (√m) (2 * i - l 0) (2 * j - l 1) (2 * k - l 2)
  rw [integral_finsetSum _ fun _ _ => integrable_finsetSum _ fun _ _ => (w _).const_mul _]; refine sum_congr rfl fun j _ => ?_
  --> j : ℕ;  x✝ : j ∈ range (l 1 + 1)
  --> ⊢ ∫ (a : Space), ∑ i_1 ∈ range (l 2 + 1), gco (l 0) i * gco (l 1) j * gco (l 2) i_1 * (-2 * m) ^ (i + j + i_1) * (‖a‖ ^ 3 / ‖a‖ ^ 2 * gto m 0 ![2 * i - l 0, 2 * j - l 1, 2 * i_1 - l 2] a) = …
  rw [integral_finsetSum _ fun _ _ => (w _).const_mul _]; refine sum_congr rfl fun k _ => ?_
  --> k : ℕ;  x✝ : k ∈ range (l 2 + 1)
  --> ⊢ ∫ (a : Space), … * (‖a‖ ^ 3 / ‖a‖ ^ 2 * gto m 0 ![2 * i - l 0, 2 * j - l 1, 2 * k - l 2] a) = gco (l 0) i * gco (l 1) j * gco (l 2) k * (-2 * m) ^ (i + j + k) * …
  rw [integral_const_mul, mom hm]; /-> ⊢ … * gmom 3 (√m) (… 0) (![2 * i - l 0, 2 * j - l 1, 2 * k - l 2] 1) (![2 * i - l 0, 2 * j - l 1, 2 * k - l 2] 2) = … -/ rfl
def pg (p : ℕ) : Space → ℝ := gto (gz p) 0 fun k => gl p k
def tm (k : ℕ) (z : ℝ) (l : ℕ → ℕ) (x : Space) := ‖x‖^k/‖x‖*gto z 0 (fun k => l k) x
theorem tm_dec {z} (h : 0 < z) (k l) : Decays₂ (tm k z l) := by unfold tm; /-> ⊢ Decays₂ fun x => ‖x‖ ^ k / ‖x‖ * gto z 0 (fun k => l ↑k) x -/ fun_prop (disch := assumption)
theorem tm_tm {z w} (h : 0 < z) (g : 0 < w) (k j l m) : ∫ x, tm k z l x*tm j w m x = gmom (k+j) √(z+w) (l 0+m 0) (l 1+m 1) (l 2+m 2) := by
  refine Eq.trans ?_ (mom (add_pos h g) (k+j) fun k => l k+m k); congr 1; ext x
  --> x : Space
  --> ⊢ tm k z l x * tm j w m x = ‖x‖ ^ (k + j) / ‖x‖ ^ 2 * gto (z + w) 0 (fun k => l ↑k + m ↑k) x
  simp only [tm, gto0, neg_add, add_mul, exp_add]; /-> ⊢ ‖x‖ ^ k / ‖x‖ * (x.ofLp 0 ^ l ↑0 * x.ofLp 1 ^ l ↑1 * x.ofLp 2 ^ l ↑2 * rexp (-z * ‖x‖ ^ 2)) * (‖x‖ ^ j / ‖x‖ * (x.ofLp 0 ^ m ↑0 * x.ofLp 1 ^ m ↑1 * x.ofLp 2 ^ m ↑2 * rexp (-w * ‖x‖ ^ 2))) = ‖x‖ ^ (k + j) / ‖x‖ ^ 2 * (x.ofLp 0 ^ (l ↑0 + m ↑0) * x.ofLp 1 ^ (l ↑1 + m ↑1) * x.ofLp 2 ^ (l ↑2 + m ↑2) * (rexp (-z * ‖x‖ ^ 2) * rexp (-w * ‖x‖ ^ 2))) -/ ring
theorem tm_one (f : Space → ℝ) (p) : ∫ x, f x*pg p x = ∫ x, f x*tm 1 (gz p) (gl p) x := integral_congr_ae (ae0.mono fun x h => by simp [tm, pg, h])
def orb (b : ℕ) := combine gP pg (gU b)
def Qg (c p : ℕ) (x : Space) := ∑ j ∈ range 8, gtc c p j*tm (1-j/7) (gz p) (gtl p j) x
theorem int_sum {X ι} [MeasureSpace X] {s : Finset ι} (c : ι → ℝ) {u : ι → X → ℝ} {f : X → ℝ} (h : ∀ i ∈ s, MemLp (u i) 2) (g : MemLp f 2) :
    ∫ x, (∑ i ∈ s, c i*u i x)*f x = ∑ i ∈ s, c i*∫ x, u i x*f x := by
  simp only [sum_mul, mul_assoc, ← integral_const_mul]; /-> ⊢ ∫ (x : X), ∑ x_1 ∈ s, c x_1 * (u x_1 x * f x) = ∑ x ∈ s, ∫ (a : X), c x * (u x a * f a) -/ exact integral_finsetSum _ fun i hi => ((h i hi).integrable_mul g).const_mul _
theorem int_comm {X} [MeasureSpace X] (f g : X → ℝ) : ∫ x, f x*g x = ∫ x, g x*f x := by simp only [mul_comm]
theorem inertia {V} [AddCommGroup V] [Module ℝ V] {D : V → Prop} {Q : V → V → ℝ} {n M : ℕ} (hQ : IsForm D Q) (h : IndexLE D (fun f => Q f f) n) (hn : n ≤ M)
    {u : ℕ → V} (hu : ∀ i, D (u i)) (P : psd M fun i j => (if i = j then (if i < n then -1 else 1) else 0)-Q (u i) (u j)) {f} (hf : D f) :
    ∑ i ∈ range M, (if i < n then -1 else 1)*Q (u i) f^2 ≤ Q f f := by
  obtain ⟨l, hl⟩ := h
  --> l : V →ₗ[ℝ] Fin n → ℝ;  hl : ∀ (f : V), D f → l f = 0 → 0 ≤ (fun f => Q f f) f
  let W : (ℕ → ℝ) →ₗ[ℝ] V := ∑ i ∈ range M, (LinearMap.proj i).smulRight (u i)
  have We (c) : W c = ∑ i ∈ range M, c i • u i := by simp [W]
  have WD (c) : D (W c) := We c ▸ hQ.toIsSubspace.sum (fun i _ => hu i) _
  have WQ (c) : Q (W c) (W c) ≤ ∑ i ∈ range M, (if i < n then -1 else 1)*c i^2 := by
    rw [We, hQ.expand fun i _ => hu i]; /-> ⊢ ∑ i ∈ range M, ∑ j ∈ range M, c i * Q (u i) (u j) * c j ≤ ∑ i ∈ range M, (if i < n then -1 else 1) * c i ^ 2 -/ exact (quad_le P c).trans_eq (by rw [quad_diagonal])
  let X : (Fin n → ℝ) →ₗ[ℝ] ℕ → ℝ := LinearMap.pi fun i => if h : i < n then LinearMap.proj ⟨i,h⟩ else 0
  have X0 (c i) (h : ¬ i < n) : X c i = 0 := by simp [X, h]
  have inj : Function.Injective (l ∘ₗ W ∘ₗ X) := (injective_iff_map_eq_zero _).2 fun c e => by
    --> c : Fin n → ℝ;  e : (l ∘ₗ W ∘ₗ X) c = 0  ⊢ c = 0
    have k := (hl _ (WD (X c)) e).trans (WQ _)
    --> k : 0 ≤ ∑ i ∈ range M, (if i < n then -1 else 1) * X c i ^ 2
    have np : ∀ i ∈ range M, (if i < n then -1 else 1)*X c i^2 ≤ 0 := fun i _ => by split_ifs with h <;> simp [X0 c i, h, sq_nonneg]
    ext i; /-> i : Fin n  ⊢ c i = 0 i -/ simpa [X] using (sum_eq_zero_iff_of_nonpos np).1 ((sum_nonpos np).antisymm k) i (mem_range.2 (by omega))
  obtain ⟨c, e⟩ := LinearMap.surjective_of_injective inj (l (f-W fun i => Q (u i) f))
  --> c : Fin n → ℝ;  e : (l ∘ₗ W ∘ₗ X) c = l (f - W fun i => Q (u i) f)
  obtain ⟨d, hd⟩ : ∃ d, d = X c+fun i => Q (u i) f := ⟨_, rfl⟩
  have Dg := hQ.closed (-1) _ _ (WD d) hf
  --> Dg : D (-1 • W d + f)
  have k := hl _ Dg (by simp only [LinearMap.comp_apply] at e; simp [hd, e]; /-> e : l (W (X c)) = l (f - W fun i => Q (u i) f)  ⊢ l (W fun i => Q (u i) f) - l f + -l (W fun i => Q (u i) f) + l f = 0 -/ abel)
  --> k : 0 ≤ (fun f => Q f f) (-1 • W d + f)
  have Wf : Q f (W d) = ∑ i ∈ range M, d i*Q (u i) f := by
    rw [We]; clear * - hQ hu hf; induction M with
    --> ⊢ Q f (∑ i ∈ range 0, d i • u i) = ∑ i ∈ range 0, d i * Q (u i) f
    | zero => have := hQ.linear f hf 1 0 0 hQ.zero hQ.zero; /-> this : Q f (1 • 0 + 0) = 1 * Q f 0 + Q f 0 -/ simpa using this
    --> m : ℕ;  h : Q f (∑ i ∈ range m, d i • u i) = ∑ i ∈ range m, d i * Q (u i) f
    --> ⊢ Q f (∑ i ∈ range (m + 1), d i • u i) = ∑ i ∈ range (m + 1), d i * Q (u i) f
    | succ m h => rw [sum_range_succ_comm, sum_range_succ_comm, hQ.linear f hf _ _ _ (hu m) (hQ.toIsSubspace.sum (fun i _ => hu i) _), h, hQ.symm _ _ hf (hu m)]
  dsimp only at k
  --> k : 0 ≤ Q (-1 • W d + f) (-1 • W d + f)
  rw [hQ.linear _ Dg _ _ _ (WD d) hf, hQ.symm _ _ Dg hf, hQ.symm _ _ Dg (WD d), hQ.linear _ hf _ _ _ (WD d) hf, hQ.linear _ (WD d) _ _ _ (WD d) hf, hQ.symm _ _ (WD d) hf, Wf] at k
  --> k : 0 ≤ -1 * (-1 * Q (W d) (W d) + ∑ i ∈ range M, d i * Q (u i) f) + (-1 * ∑ i ∈ range M, d i * Q (u i) f + Q f f)
  refine le_trans ?_ (by linarith [WQ d] : 2*∑ i ∈ range M, d i*Q (u i) f-∑ i ∈ range M, (if i < n then -1 else 1)*d i^2 ≤ _)
  --> ⊢ … ≤ 2 * ∑ i ∈ range M, d i * Q (u i) f - ∑ i ∈ range M, (if i < n then -1 else 1) * d i ^ 2
  rw [mul_sum, ← sum_sub_distrib]; refine sum_le_sum fun i _ => ?_
  --> i : ℕ;  x✝ : i ∈ range M
  --> ⊢ (if i < n then -1 else 1) * Q (u i) f ^ 2 ≤ 2 * (d i * Q (u i) f) - (if i < n then -1 else 1) * d i ^ 2
  split_ifs with h
  --> h : i < n  ⊢ -1 * Q (u i) f ^ 2 ≤ 2 * (d i * Q (u i) f) - -1 * d i ^ 2
  · linarith [sq_nonneg (d i+Q (u i) f)]
  --> h : ¬i < n  ⊢ 1 * Q (u i) f ^ 2 ≤ 2 * (d i * Q (u i) f) - 1 * d i ^ 2
  · simp [hd, X0 c i h]; /-> ⊢ Q (u i) f ^ 2 ≤ 2 * (Q (u i) f * Q (u i) f) - Q (u i) f ^ 2 -/ linarith
variable (F : GInt.Facts) {b c p q : ℕ}
include F
theorem gz_pos (h : p < gQ) : 0 < gz p := (F.1.1 p h).1
theorem pPQ (h : p < gP) : p < gQ := h.trans_le F.1.2
theorem pg_tr (h : p < gQ) : Trial (pg p) := by have := gz_pos F h; unfold pg; /-> this : 0 < gz p  ⊢ Trial (gto (gz p) 0 fun k => gl p ↑k) -/ fun_prop (disch := assumption)
theorem gS_eq (h : p < gQ) (g : q < gQ) : ∫ x, pg p x*pg q x = gS p q := by rw [tm_one, int_comm, tm_one, int_comm, tm_tm (gz_pos F h) (gz_pos F g)]; /-> ⊢ gmom (1 + 1) (√(gz p + gz q)) (gl p 0 + gl q 0) (gl p 1 + gl q 1) (gl p 2 + gl q 2) = gS p q -/ rfl
theorem orb_tr (b a) : Trial (orb b a) := Trial.sum _ fun p h => (pg_tr F (pPQ F (mem_range.1 h))).const_mul _
theorem orb_on (h : b < 2) : Orbitals gM (orb b) := orbitals_of_gramSchmidt (fun _ h => pg_tr F (pPQ F h)) gS (gC b) (gW b)
  (fun _ h _ g => gS_eq F (pPQ F h) (pPQ F g)) (fun _ _ _ _ => by rw [gW]) (fun _ _ => by rw [gU]) (F.2.1 b h)
theorem gR_eq {r s} (hp : p < gQ) (hq : q < gQ) (hr : r < gQ) (hs : s < gQ) : ∫ x, ∫ y, pg p x*pg q x*(pg r y*pg s y)*‖x-y‖ = gR0 p q r s := by
  obtain ⟨p0, p1⟩ := F.1.1 p hp; obtain ⟨q0, q1⟩ := F.1.1 q hq; obtain ⟨r0, r1⟩ := F.1.1 r hr; obtain ⟨s0, s1⟩ := F.1.1 s hs
  --> p0 : 0 < gz p;  p1 : gl p 0 + gl p 1 + gl p 2 ≤ 2;  q0 : 0 < gz q;  q1 : gl q 0 + gl q 1 + gl q 2 ≤ 2
  --> r0 : 0 < gz r;  r1 : gl r 0 + gl r 1 + gl r 2 ≤ 2;  s0 : 0 < gz s;  s1 : gl s 0 + gl s 1 + gl s 2 ≤ 2
  have z (a b : ℝ) : (if a = 0 then 0 else a*b) = a*b := by split_ifs <;> simp [*]
  have c (a b) : productCentre a 0 b 0 = 0 := by ext k; /-> k : Fin 3  ⊢ (productCentre a 0 b 0).ofLp k = WithLp.ofLp 0 k -/ simp [productCentre]
  have w : Weight fun x : Space => ‖x‖ := by fun_prop
  unfold pg; rw [gto_interaction (add_pos p0 q0) (add_pos r0 s0) w]
  --> ⊢ (hermiteSum (gz p) 0 (fun k => gl p ↑k) (gz q) 0 (fun k => gl q ↑k) fun t => hermiteSum (gz r) 0 (fun k => gl r ↑k) (gz s) 0 (fun k => gl s ↑k) fun s_1 => ∫ (x : Space) (y : Space), hermiteGauss (gz p + gz q) t (productCentre (gz p) 0 (gz q) 0 - x) * hermiteGauss (gz r + gz s) s_1 (productCentre (gz r) 0 (gz s) 0 - y) * ‖x - y‖) = gR0 p q r s
  simp only [gR0, gR, z, hermiteSum]
  iterate 6 refine sum_congr rfl fun _ h => congrArg₂ _ rfl ?_
  --> h✝⁴ : x✝⁵ ∈ range (gl p 0 + gl q 0 + 1);  h✝³ : x✝⁴ ∈ range (gl p 1 + gl q 1 + 1)
  --> h✝² : x✝³ ∈ range (gl p 2 + gl q 2 + 1);  h✝¹ : x✝² ∈ range (gl r 0 + gl s 0 + 1)
  --> h✝ : x✝¹ ∈ range (gl r 1 + gl s 1 + 1);  h : x✝ ∈ range (gl r 2 + gl s 2 + 1)
  --> ⊢ ∫ (x : Space) (y : Space), hermiteGauss (gz p + gz q) ![x✝⁵, x✝⁴, x✝³] … * hermiteGauss (gz r + gz s) ![x✝², x✝¹, x✝] … * ‖x - y‖ = (-1) ^ (x✝² + x✝¹ + x✝) * gJ (gk p) (gk q) (gk r) (gk s) (x✝⁵ + x✝²) (x✝⁴ + x✝¹) (x✝³ + x✝)
  rw [hermiteGauss_interaction (add_pos p0 q0) (add_pos r0 s0) w]; simp only [c, sub_zero, zero_sub]
  --> ⊢ (-1) ^ (![x✝², x✝¹, x✝] 0 + ![x✝², x✝¹, x✝] 1 + ![x✝², x✝¹, x✝] 2) * √(π / (gz p + gz q + (gz r + gz s))) ^ 3 * ∫ (x : Space), ‖x‖ * hermiteGauss ((gz p + gz q) * (gz r + gz s) / (gz p + gz q + (gz r + gz s))) (![x✝⁵, x✝⁴, x✝³] + ![x✝², x✝¹, x✝]) (-x) = …
  rw [gH_eq (by positivity), gJ, if_pos (by simp only [mem_range] at *; omega), mul_assoc]; /-> ⊢ … * (… * gH … (… 0) ((![x✝⁵, x✝⁴, x✝³] + ![x✝², x✝¹, x✝]) 1) ((![x✝⁵, x✝⁴, x✝³] + ![x✝², x✝¹, x✝]) 2)) = (-1) ^ (x✝² + x✝¹ + x✝) * (√(π / (gze (gk p) + gze (gk q) + (gze (gk r) + gze (gk s)))) ^ 3 * gH ((gze (gk p) + gze (gk q)) * (gze (gk r) + gze (gk s)) / (gze (gk p) + gze (gk q) + (gze (gk r) + gze (gk s)))) (x✝⁵ + x✝²) (x✝⁴ + x✝¹) (x✝³ + x✝)) -/ rfl
omit F in
theorem rapid2 {f g : Space → ℝ} (hf : Trial f) (hg : Trial g) : Trial fun y : Config 2 => f (y 0)*g (y 1) := by
  simpa using Trial.prod (u := ![f,g]) (Fin.forall_fin_two.2 ⟨hf, hg⟩)
theorem gR4_eq (b i j) : ∫ y : Config 2, ‖y 0-y 1‖*(orb b (i/gM) (y 0)*orb b (i%gM) (y 1)*(orb b (j/gM) (y 0)*orb b (j%gM) (y 1))) = gR4 b i j := by
  have I : Integrable fun y : Config 2 => ‖y 0-y 1‖*(orb b (i/gM) (y 0)*orb b (i%gM) (y 1)*(orb b (j/gM) (y 0)*orb b (j%gM) (y 1))) := by
    have k {f g : Config 2 → ℝ} (hf : Trial f) (hg : Trial g) : Integrable fun y : Config 2 => ‖y 0-y 1‖*(f y*g y) := by fun_prop
    exact k (rapid2 (orb_tr F _ _) (orb_tr F _ _)) (rapid2 (orb_tr F _ _) (orb_tr F _ _))
  have e (i j x) : orb b i x*orb b j x = ∑ p ∈ range gP ×ˢ range gP, gU b i p.1*gU b j p.2*(pg p.1 x*pg p.2 x) := by
    simp only [orb, combine, sum_mul_sum, sum_product]; congr! 2; /-> a✝¹ : x✝¹ ∈ range gP;  a✝ : x✝ ∈ range gP  ⊢ gU b i x✝¹ * pg x✝¹ x * (gU b j x✝ * pg x✝ x) = gU b i x✝¹ * gU b j x✝ * (pg x✝¹ x * pg x✝ x) -/ ring
  have R : ∀ p ∈ range gP ×ˢ range gP, Rapid fun x => pg p.1 x*pg p.2 x := fun p h => by
    --> p : ℕ × ℕ;  h : p ∈ range gP ×ˢ range gP  ⊢ Rapid fun x => pg p.1 x * pg p.2 x
    simp only [mem_product, mem_range] at h; have := pg_tr F (pPQ F h.1); have := pg_tr F (pPQ F h.2); /-> h : p.1 < gP ∧ p.2 < gP;  this✝ : Trial (pg p.1);  this : Trial (pg p.2) -/ fun_prop
  rw [(integral_two_particles I).1]
  --> ⊢ ∫ (y : Space) (z : Space), ‖![y, z] 0 - ![y, z] 1‖ * (orb b (i / gM) (![y, z] 0) * orb b (i % gM) (![y, z] 1) * (orb b (j / gM) (![y, z] 0) * orb b (j % gM) (![y, z] 1))) = gR4 b i j
  trans ∫ x, ∫ y, orb b (i/gM) x*orb b (j/gM) x*(orb b (i%gM) y*orb b (j%gM) y)*‖x-y‖
  --> ⊢ … = ∫ (x : Space) (y : Space), orb b (i / gM) x * orb b (j / gM) x * (orb b (i % gM) y * orb b (j % gM) y) * ‖x - y‖
  · congr! 4; simp; /-> x✝¹ x✝ : Space  ⊢ ‖x✝¹ - x✝‖ * (orb b (i / gM) x✝¹ * orb b (i % gM) x✝ * (orb b (j / gM) x✝¹ * orb b (j % gM) x✝)) = orb b (i / gM) x✝¹ * orb b (j / gM) x✝¹ * (orb b (i % gM) x✝ * orb b (j % gM) x✝) * ‖x✝¹ - x✝‖ -/ ring
  --> ⊢ ∫ (x : Space) (y : Space), orb b (i / gM) x * orb b (j / gM) x * (orb b (i % gM) y * orb b (j % gM) y) * ‖x - y‖ = gR4 b i j
  simp only [e]; rw [interaction_sum_sum (K := fun x => ‖x‖) (by fun_prop) _ _ _ _ R R]
  --> ⊢ ∑ i_1 ∈ range gP ×ˢ range gP, gU b (i / gM) i_1.1 * gU b (j / gM) i_1.2 * ∑ j_1 ∈ range gP ×ˢ range gP, gU b (i % gM) j_1.1 * gU b (j % gM) j_1.2 * ∫ (x : Space) (y : Space), pg i_1.1 x * pg i_1.2 x * (pg j_1.1 y * pg j_1.2 y) * ‖x - y‖ = gR4 b i j
  simp only [gR4, gR3, gR2, gR1, sum_product, mul_sum]; congr! 4 with p hp q hq r hr s hs
  --> p : ℕ;  hp : p ∈ range gP;  q : ℕ;  hq : q ∈ range gP;  r : ℕ;  hr : r ∈ range gP;  s : ℕ
  --> hs : s ∈ range gP
  --> ⊢ gU b (i / gM) p * gU b (j / gM) q * (gU b (i % gM) r * gU b (j % gM) s * ∫ (x : Space) (y : Space), pg p x * pg q x * (pg r y * pg s y) * ‖x - y‖) = gU b (i / gM) p * (gU b (j / gM) q * (gU b (i % gM) r * (gU b (j % gM) s * gR0 p q r s)))
  rw [gR_eq F] <;> first | exact pPQ F (mem_range.1 ‹_›) | ring
theorem two_body (b) {u : Config 2 → ℝ} (hu : Test u) : ∑ i ∈ range (gM*gM), ∑ j ∈ range (gM*gM), gV b i j*
    ((∫ y, orb b (i/gM) (y 0)*orb b (i%gM) (y 1)*u y)*∫ y, orb b (j/gM) (y 0)*orb b (j%gM) (y 1)*u y) ≤ ∫ y, 1/‖y 0-y 1‖*u y^2 := by
  obtain ⟨g, hg⟩ : ∃ g : ℕ → Config 2 → ℝ, ∀ i y, orb b (i/gM) (y 0)*orb b (i%gM) (y 1) = g i y := ⟨_, fun _ _ => rfl⟩
  have T (i) : Trial (g i) := funext (hg i) ▸ rapid2 (orb_tr F _ _) (orb_tr F _ _)
  have R := gR4_eq F b; simp only [hg] at R ⊢
  --> R : ∀ (i j : ℕ), ∫ (y : Config 2), ‖y 0 - y 1‖ * (g i y * g j y) = gR4 b i j
  --> ⊢ ∑ x ∈ range (gM * gM), ∑ x_1 ∈ range (gM * gM), gV b x x_1 * ((∫ (y : Config 2), g x y * u y) * ∫ (y : Config 2), g x_1 y * u y) ≤ …
  refine le_trans (le_of_eq ?_) (bazley (n := gM*gM) (g := g) (W := fun y => 1/‖y 0-y 1‖) (ae_distinct.mono fun x h => by simpa [sub_eq_zero] using h 0 1 (by simp)) (by fun_prop)
    (fun i _ => by have := T i; fun_prop) (fun i _ j _ => by have := T i; have := T j; simp only [one_div, inv_inv]; fun_prop) fun j => ∑ i ∈ range (gM*gM), (∫ y, g i y*u y)*gB b i j)
  --> ⊢ … = (2 * ∑ i ∈ range (gM * gM), (∑ i_1 ∈ range (gM * gM), (∫ (y : Config 2), g i_1 y * u y) * gB b i_1 i) * ∫ (x : Config 2), g i x * u x) - quad (gM * gM) (fun i j => ∫ (x : Config 2), (1 / ‖x 0 - x 1‖)⁻¹ * (g i x * g j x)) fun j => ∑ i ∈ range (gM * gM), (∫ (y : Config 2), g i y * u y) * gB b i j
  simp only [one_div, inv_inv, R]; rw [quad_conj]
  --> ⊢ … = … - ∑ a ∈ range (gM * gM), ∑ b_1 ∈ range (gM * gM), ((∫ (y : Config 2), g a y * u y) * ∑ i ∈ range (gM * gM), ∑ j ∈ range (gM * gM), gB b a i * gR4 b i j * gB b b_1 j) * ∫ (y : Config 2), g b_1 y * u y
  simp only [gV, sub_mul, sum_sub_distrib]; congr 1
  --> ⊢ ∑ x ∈ range (gM * gM), ∑ x_1 ∈ range (gM * gM), 2 * gB b x x_1 * … = 2 * …
  · rw [sum_comm]; simp only [mul_sum, sum_mul]; congr! 2; /-> a✝¹ : x✝¹ ∈ range (gM * gM);  a✝ : x✝ ∈ range (gM * gM)  ⊢ 2 * gB b x✝ x✝¹ * ((∫ (y : Config 2), g x✝ y * u y) * ∫ (y : Config 2), g x✝¹ y * u y) = 2 * ((∫ (y : Config 2), g x✝ y * u y) * gB b x✝ x✝¹ * ∫ (x : Config 2), g x✝¹ x * u x) -/ ring
  --> ⊢ ∑ x ∈ range (gM * gM), ∑ x_1 ∈ range (gM * gM), (∑ z ∈ range (gM * gM), gB b x z * gRB b x_1 z) * … = …
  · simp only [gRB, mul_sum, sum_mul]; congr! 4; /-> a✝³ : x✝³ ∈ range (gM * gM);  a✝² : x✝² ∈ range (gM * gM);  a✝¹ : x✝¹ ∈ range (gM * gM);  a✝ : x✝ ∈ range (gM * gM)  ⊢ gB b x✝³ x✝¹ * (gR4 b x✝¹ x✝ * gB b x✝² x✝) * ((∫ (y : Config 2), g x✝³ y * u y) * ∫ (y : Config 2), g x✝² y * u y) = (∫ (y : Config 2), g x✝³ y * u y) * (gB b x✝³ x✝¹ * gR4 b x✝¹ x✝ * gB b x✝² x✝) * ∫ (y : Config 2), g x✝² y * u y -/ ring
theorem Qg_dec (c) (h : p < gQ) : Decays₂ (Qg c p) := .sum _ fun _ _ => (tm_dec (gz_pos F h) _ _).const_mul _
theorem Qg_green (c) (h : p < gQ) {f} (hf : Trial f) : form₁ (fun x => -gZ c/‖x‖-ges c) (pg p) f = ∫ x, Qg c p x*f x := by
  refine green₁ [0] (by fun_prop) (pg_tr F h) hf (Qg_dec F c h).weight (fun x _ => ContDiff.contDiffAt (by unfold pg; fun_prop)) fun x hx => ?_
  --> x : Space;  hx : x ∉ [0]  ⊢ -lap (pg p) x / 2 + (-gZ c / ‖x‖ - ges c) * pg p x = Qg c p x
  have : ‖x‖ ≠ 0 := by simpa using hx
  simp [pg, lap_gto, Qg, sum_range_succ, Fin.sum_univ_three, tm, gto0, gtc, gtl, this]; ring
theorem one_body (hc : c < 3) {f} (hf : Test f) : (ges c-gep c)*∫ y, f y^2 ≤ form₁ (fun x => -gZ c/‖x‖) f f+
    ∑ a ∈ range gM, ∑ b ∈ range gM, -gh c a b*((∫ y, orb (min c 1) a y*f y)*∫ y, orb (min c 1) b y*f y) := by
  obtain ⟨h1, h2, h3, h4⟩ := F.2.2.1.2 c hc
  --> h1 : gal c < 1;  h2 : ges c ≤ -(gZ c / ↑(if c = 0 then 3 else 4)) ^ 2 / 2
  --> h3 : 10001 * ∑ k ∈ range gM, geta c k ≤ gep c
  --> h4 : psd gM fun i j => (if i = j then gsg c i else 0) - ∑ q ∈ range gQ, gvQ c i q * gv c j q
  have Z0 : 0 < gZ c := div_pos (by norm_num) (by linarith)
  have wv : Weight fun x : Space => -gZ c/‖x‖ := by fun_prop
  have wv' : Weight fun x : Space => -gZ c/‖x‖-ges c := by fun_prop
  have sh {f} (hf : Trial f) : form₁ (fun x => -gZ c/‖x‖-ges c) f f = form₁ (fun x => -gZ c/‖x‖) f f-ges c*∫ x, f x^2 := by
    rw [form₁_eq wv hf hf, form₁_eq wv' hf hf]; simp only [sub_mul, ← sq]; rw [integral_sub (by fun_prop) (by fun_prop), integral_const_mul]; /-> ⊢ ∑ x, (∫ (x_1 : Space), pd (unit x) f x_1 ^ 2) / 2 + ((∫ (a : Space), -gZ c / ‖a‖ * f a ^ 2) - ges c * ∫ (a : Space), f a ^ 2) = (∑ x, (∫ (x_1 : Space), pd (unit x) f x_1 ^ 2) / 2 + ∫ (x : Space), -gZ c / ‖x‖ * f x ^ 2) - ges c * ∫ (x : Space), f x ^ 2 -/ ring
  have few : FewBelow Trial (form₁ fun x => -gZ c/‖x‖) (ges c) (if c = 0 then 5 else 14) := fewBelow_trial wv <|
    (isL2Form_form₁ wv).test.fewBelow (hydrogenShells (if c = 0 then 2 else 3)) (hydrogenState (gZ c)) (fun a h => (trial_hydrogenState Z0 h).memLp) (by split_ifs <;> decide +kernel) fun f hf z => by
      --> hf✝ : Test f✝
      --> z : ∀ a ∈ hydrogenShells (if c = 0 then 2 else 3), ∫ (x : Space), hydrogenState (gZ c) a x * f x = 0
      --> ⊢ ges c * ∫ (x : Space), f x ^ 2 ≤ form₁ (fun x => -gZ c / ‖x‖) f f
      have := hydrogen_shells Z0 0 (if c = 0 then 2 else 3) hf
      --> this : (bohrLevel (gZ c) (if c = 0 then 2 else 3) * ∫ (x : Space), f x ^ 2) - ∑ q ∈ hydrogenShells (if c = 0 then 2 else 3), (bohrLevel (gZ c) (if c = 0 then 2 else 3) - bohrLevel (gZ c) (q.2.2 + q.1)) * (∫ (x : Space), hydrogenState (gZ c) q (x - 0) * f x) ^ 2 ≤ form₁ (fun x => -gZ c / ‖x - 0‖) f f
      simp only [sub_zero] at this; rw [sum_eq_zero fun a h => by simp [z a h], sub_zero] at this
      --> this : bohrLevel (gZ c) (if c = 0 then 2 else 3) * ∫ (x : Space), f x ^ 2 ≤ form₁ (fun x => -gZ c / ‖x‖) f f
      refine le_trans (mul_le_mul_of_nonneg_right (h2.trans_eq ?_) (by positivity)) this
      --> ⊢ -(gZ c / ↑(if c = 0 then 3 else 4)) ^ 2 / 2 = bohrLevel (gZ c) (if c = 0 then 2 else 3)
      unfold bohrLevel; /-> ⊢ -(gZ c / ↑(if c = 0 then 3 else 4)) ^ 2 / 2 = -(gZ c / (↑(if c = 0 then 2 else 3) + 1)) ^ 2 / 2 -/ split_ifs <;> norm_num
  have tp {p} (h : p ∈ range gQ) := pg_tr F (mem_range.1 h)
  --> tp : ∀ {p : ℕ}, p ∈ range gQ → Trial (pg p)
  have dq {p} (h : p ∈ range gQ) := Qg_dec F c (mem_range.1 h)
  --> dq : ∀ {p : ℕ}, p ∈ range gQ → Decays₂ (Qg c p)
  have pq {p} (h : p ∈ range gP) := mem_range.2 (pPQ F (mem_range.1 h))
  --> pq : ∀ {p : ℕ}, p ∈ range gP → p ∈ range gQ
  have zp {p} (h : p ∈ range gQ) := gz_pos F (mem_range.1 h)
  --> zp : ∀ {p : ℕ}, p ∈ range gQ → 0 < gz p
  let v (k) (x) := ∑ p ∈ range gQ, gv c k p*pg p x
  let w (k) (x) := ∑ p ∈ range gQ, gv c k p*Qg c p x
  let r (k) (x) := ∑ p ∈ range gP, grU c k p*pg p x
  have tv (k) : Trial (v k) := Trial.sum _ fun p h => (tp h).const_mul _
  have tr (k) : Trial (r k) := Trial.sum _ fun p h => (tp (pq h)).const_mul _
  have dw (k) : Decays₂ (w k) := .sum _ fun p h => (dq h).const_mul _
  have G (k) {f} (hf : Trial f) : form₁ (fun x => -gZ c/‖x‖-ges c) (v k) f = ∫ x, w k x*f x := by
    have := form₁_sum_sum wv' (range gQ) {0} (gv c k) (fun _ => 1) (w := fun _ => f) (fun _ => tp) fun _ _ => hf
    --> this : (form₁ (fun x => -gZ c / ‖x‖ - ges c) (fun x => ∑ i ∈ range gQ, gv c k i * pg i x) fun x => ∑ j ∈ {0}, 1 * f x) = ∑ i ∈ range gQ, ∑ j ∈ {0}, gv c k i * form₁ (fun x => -gZ c / ‖x‖ - ges c) (pg i) f * 1
    simp only [sum_singleton, one_mul, mul_one] at this
    --> this : (form₁ (fun x => -gZ c / ‖x‖ - ges c) … fun x => f x) = ∑ x ∈ range gQ, gv c k x * form₁ (fun x => -gZ c / ‖x‖ - ges c) (pg x) f
    rw [this, int_sum _ (fun _ h => (dq h).memLp) hf.memLp]; congr! 2 with p h; /-> p : ℕ;  h : p ∈ range gQ  ⊢ form₁ (fun x => -gZ c / ‖x‖ - ges c) (pg p) f = ∫ (x : Space), Qg c p x * f x -/ exact Qg_green F c (mem_range.1 h) hf
  have wp (k) {q} (hq : q ∈ range gQ) : ∫ x, w k x*pg q x = gvQ c k q := by
    rw [int_sum _ (fun _ h => (dq h).memLp) (tp hq).memLp]; refine sum_congr rfl fun p h => congrArg _ ?_
    --> p : ℕ;  h : p ∈ range gQ  ⊢ ∫ (x : Space), Qg c p x * pg q x = gQG c p q
    rw [tm_one]; unfold Qg; rw [int_sum _ (fun _ _ => (tm_dec (zp h) _ _).memLp) (tm_dec (zp hq) _ _).memLp]; simp only [tm_tm (zp h) (zp hq)]; /-> ⊢ ∑ x ∈ range 8, gtc c p x * gmom (1 - x / 7 + 1) (√(gz p + gz q)) (gtl p x 0 + gl q 0) (gtl p x 1 + gl q 1) (gtl p x 2 + gl q 2) = gQG c p q -/ rfl
  have ws (k n) (d : ℕ → ℝ) (hn : ∀ {p}, p ∈ range n → p ∈ range gQ) : ∫ x, w k x*∑ p ∈ range n, d p*pg p x = ∑ q ∈ range n, gvQ c k q*d q := by
    rw [int_comm, int_sum _ (fun _ h => (tp (hn h)).memLp) (dw k).memLp]; congr! 1 with q h; /-> q : ℕ;  h : q ∈ range n  ⊢ d q * ∫ (x : Space), pg q x * w k x = gvQ c k q * d q -/ rw [int_comm, wp k (hn h), mul_comm]
  have I := inertia (isL2Form_form₁ wv').toIsForm (few.mono fun f hf => ⟨hf, fun h => by rwa [sh hf]⟩) (M := gM) (by have := F.2.2.1.1; split_ifs <;> omega) tv
    (psd_congr h4 fun i _ j _ => by rw [G i (tv j), ws i _ _ id]; rfl) hf.trial
  --> I : ∑ i ∈ range gM, (if i < if c = 0 then 5 else 14 then -1 else 1) * form₁ (fun x => -gZ c / ‖x‖ - ges c) (v i) f ^ 2 ≤ form₁ (fun x => -gZ c / ‖x‖ - ges c) f f
  have et (k) : ∫ x, (w k x-r k x)^2 = geta c k := by
    have a : ∫ x, w k x*w k x = ∑ p ∈ range gQ, ∑ q ∈ range gQ, gv c k p*gQQ c p q*gv c k q := by
      rw [integral_sum_mul_sum _ _ _ _ fun _ h _ g => (dq h).memLp.integrable_mul (dq g).memLp]; congr! 4 with p h q g
      --> p : ℕ;  h : p ∈ range gQ;  q : ℕ;  g : q ∈ range gQ  ⊢ ∫ (x : Space), Qg c p x * Qg c q x = gQQ c p q
      unfold Qg; rw [integral_sum_mul_sum _ _ _ _ fun _ _ _ _ => (tm_dec (zp h) _ _).memLp.integrable_mul (tm_dec (zp g) _ _).memLp]; simp only [tm_tm (zp h) (zp g)]; /-> ⊢ ∑ x ∈ range 8, ∑ x_1 ∈ range 8, gtc c p x * gmom (1 - x / 7 + (1 - x_1 / 7)) (√(gz p + gz q)) (gtl p x 0 + gtl q x_1 0) (gtl p x 1 + gtl q x_1 1) (gtl p x 2 + gtl q x_1 2) * gtc c q x_1 = gQQ c p q -/ rfl
    have b : ∫ x, r k x*r k x = ∑ p ∈ range gP, ∑ q ∈ range gP, grU c k p*gS p q*grU c k q := by
      rw [integral_sum_mul_sum _ _ _ _ fun _ h _ g => (tp (pq h)).memLp.integrable_mul (tp (pq g)).memLp]; congr! 4 with p h q g
      --> p : ℕ;  h : p ∈ range gP;  q : ℕ;  g : q ∈ range gP  ⊢ ∫ (x : Space), pg p x * pg q x = gS p q
      exact gS_eq F (mem_range.1 (pq h)) (mem_range.1 (pq g))
    have d : ∫ x, w k x*r k x = _ := ws k _ _ pq
    --> d : ∫ (x : Space), w k x * r k x = ∑ q ∈ range gP, gvQ c k q * grU c k q
    rw [geta, ← a, ← b, ← d]; have p := dw k; have q := tr k; generalize w k = W at p ⊢; generalize r k = R at q ⊢
    --> W : Space → ℝ;  p : Decays₂ W;  R : Space → ℝ;  q : Trial R
    --> ⊢ ∫ (x : Space), (W x - R x) ^ 2 = ((∫ (x : Space), W x * W x) - 2 * ∫ (x : Space), W x * R x) + ∫ (x : Space), R x * R x
    rw [← integral_const_mul, ← integral_sub (by fun_prop) (by fun_prop), ← integral_add (by fun_prop) (by fun_prop)]; congr! 2; /-> x✝ : Space  ⊢ (W x✝ - R x✝) ^ 2 = W x✝ * W x✝ - 2 * (W x✝ * R x✝) + R x✝ * R x✝ -/ ring
  have ro (k) : ∫ x, r k x*f x = ∑ a ∈ range gM, gr c k a*∫ y, orb (min c 1) a y*f y := by
    rw [← int_sum _ (fun _ _ => (orb_tr F _ _).memLp) hf.memLp]; congr! 3; simp only [r, grU, orb, combine, sum_mul, mul_sum, mul_assoc]; /-> x✝ : Space  ⊢ ∑ p ∈ range gP, ∑ x ∈ range gM, gr c k x * (gU (min c 1) x p * pg p x✝) = ∑ i ∈ range gM, ∑ i_1 ∈ range gP, gr c k i * (gU (min c 1) i i_1 * pg i_1 x✝) -/ exact sum_comm
  have K (k) : (gsg c k-1/10000)*(∫ x, r k x*f x)^2 ≤ gsg c k*(∫ x, w k x*f x)^2+10001*geta c k*∫ x, f x^2 := by
    have := cauchy_schwarz ((dw k).memLp.sub (tr k).memLp) hf.memLp
    --> this : (∫ (x : Space), (w k - r k) x * f x) ^ 2 ≤ (∫ (x : Space), (w k - r k) x ^ 2) * ∫ (x : Space), f x ^ 2
    simp only [Pi.sub_apply, et, sub_mul] at this; rw [integral_sub (by exact (dw k).memLp.integrable_mul hf.memLp) (by exact (tr k).memLp.integrable_mul hf.memLp)] at this
    --> this : ((∫ (a : Space), w k a * f a) - ∫ (a : Space), r k a * f a) ^ 2 ≤ geta c k * ∫ (x : Space), f x ^ 2
    generalize (∫ x, r k x*f x) = y at *; generalize (∫ x, w k x*f x) = z at *
    --> y z : ℝ;  this : (z - y) ^ 2 ≤ geta c k * ∫ (x : Space), f x ^ 2
    --> ⊢ (gsg c k - 1 / 10000) * y ^ 2 ≤ gsg c k * z ^ 2 + 10001 * geta c k * ∫ (x : Space), f x ^ 2
    unfold gsg; /-> ⊢ ((if k < if c = 0 then 5 else 14 then -1 else 1) - 1 / 10000) * y ^ 2 ≤ (if k < if c = 0 then 5 else 14 then -1 else 1) * z ^ 2 + … -/ split_ifs <;> linarith only [this, sq_nonneg (y+10000*(z-y)), sq_nonneg (y-10000*(z-y)), sq_nonneg (z-y)]
  have K := sum_le_sum (s := range gM) fun k _ => K k
  --> K : ∑ i ∈ range gM, (gsg c i - 1 / 10000) * (∫ (x : Space), r i x * f x) ^ 2 ≤ ∑ i ∈ range gM, (gsg c i * (∫ (x : Space), w i x * f x) ^ 2 + 10001 * geta c i * ∫ (x : Space), f x ^ 2)
  rw [sum_add_distrib, ← sum_mul, ← mul_sum] at K
  --> K : … ≤ ∑ x ∈ range gM, gsg c x * (∫ (x_1 : Space), w x x_1 * f x_1) ^ 2 + (10001 * ∑ i ∈ range gM, geta c i) * ∫ (x : Space), f x ^ 2
  simp only [G _ hf.trial, sh hf.trial] at I; change ∑ k ∈ _, gsg c k*_ ≤ _ at I
  --> I : ∑ k ∈ range gM, gsg c k * (∫ (x : Space), w k x * f x) ^ 2 ≤ form₁ (fun x => -gZ c / ‖x‖) f f - ges c * ∫ (x : Space), f x ^ 2
  have e : ∑ k ∈ range gM, (gsg c k-1/10000)*(∫ x, r k x*f x)^2 = ∑ a ∈ range gM, ∑ b ∈ range gM, gh c a b*((∫ y, orb (min c 1) a y*f y)*∫ y, orb (min c 1) b y*f y) := by
    simp only [ro, sq, sum_mul_sum, gh]; simp only [mul_sum, sum_mul]; rw [sum_comm]; congr! 1; rw [sum_comm]; congr! 2; /-> a✝² : x✝² ∈ range gM;  a✝¹ : x✝¹ ∈ range gM;  a✝ : x✝ ∈ range gM  ⊢ (gsg c x✝ - 1 / 10000) * ((gr c x✝ x✝² * ∫ (y : Space), orb (min c 1) x✝² y * f y) * (gr c x✝ x✝¹ * ∫ (y : Space), orb (min c 1) x✝¹ y * f y)) = gr c x✝ x✝² * (gsg c x✝ - 1 / 10000) * gr c x✝ x✝¹ * ((∫ (y : Space), orb (min c 1) x✝² y * f y) * ∫ (y : Space), orb (min c 1) x✝¹ y * f y) -/ ring
  simp only [neg_mul, sum_neg_distrib]
  --> ⊢ … ≤ form₁ (fun x => -gZ c / ‖x‖) f f + -∑ x ∈ range gM, ∑ x_1 ∈ range gM, gh c x x_1 * ((∫ (y : Space), orb (min c 1) x y * f y) * ∫ (y : Space), orb (min c 1) x_1 y * f y)
  linarith only [I, K, e, mul_le_mul_of_nonneg_right h3 (by positivity : 0 ≤ ∫ x, f x^2)]
end Ti
end
end

-- Module Hop
section
noncomputable section
open Finset QM QM.FockSpace Function
namespace Ti
def RP : Submodule ℝ (Config 4 → ℝ) where
  carrier := {f | Rapid f}
  add_mem' := Rapid.add
  zero_mem' := Rapid.zero
  smul_mem' c _ h := Rapid.const_mul h c
theorem rp (u : RP) : Rapid u.1 := u.2
theorem rupd {u : Config 4 → ℝ} (h : Rapid u) (x i) : Rapid fun y => u (update x i y) := by
  refine ⟨h.1.comp (measurable_update x), fun n => (h.2 n).imp fun C g y => le_trans ?_ (g (update x i y))⟩
  --> n : ℕ;  C : ℝ;  g : ∀ (x : Config 4), (1 + ‖x‖) ^ n * |u x| ≤ C;  y : Space
  --> ⊢ (1 + ‖y‖) ^ n * |u (update x i y)| ≤ (1 + ‖update x i y‖) ^ n * |u (update x i y)|
  gcongr; /-> ⊢ ‖y‖ ≤ ‖update x i y‖ -/ simpa using norm_le_pi_norm (update x i y) i
def Hp (i : Fin 4) {f : Space → ℝ} (h : Rapid f) : Module.End ℝ RP where
  toFun u := ⟨hop i f f u.1, rapid_hop i h h u.2⟩
  map_add' u v := by
    --> ⊢ ⟨hop i f f ↑(u + v), ⋯⟩ = ⟨hop i f f ↑u, ⋯⟩ + ⟨hop i f f ↑v, ⋯⟩
    ext x; simp only [hop, Submodule.coe_add, Pi.add_apply, mul_add]
    --> x : Config 4
    --> ⊢ f (x i) * ∫ (y : Space), f y * ↑u (update x i y) + f y * ↑v (update x i y) = (f (x i) * ∫ (y : Space), f y * ↑u (update x i y)) + f (x i) * ∫ (y : Space), f y * ↑v (update x i y)
    rw [integral_add (h.mul_slow (rupd u.2 x i).slow).integrable (h.mul_slow (rupd v.2 x i).slow).integrable, mul_add]
  map_smul' c u := by ext x; /-> x : Config 4  ⊢ ↑⟨hop i f f ↑(c • u), ⋯⟩ x = ↑((RingHom.id ℝ) c • ⟨hop i f f ↑u, ⋯⟩) x -/ simp [hop, mul_left_comm _ c, integral_const_mul]
def ipR : LinearMap.BilinForm ℝ RP := LinearMap.mk₂ ℝ (fun u v => ∫ x, u.1 x*v.1 x)
  (fun u v w => by simp only [Submodule.coe_add, Pi.add_apply, add_mul]; /-> ⊢ ∫ (x : Config 4), ↑u x * ↑w x + ↑v x * ↑w x = (∫ (x : Config 4), ↑u x * ↑w x) + ∫ (x : Config 4), ↑v x * ↑w x -/ exact integral_add ((rp u).mul_slow (rp w).slow).integrable ((rp v).mul_slow (rp w).slow).integrable)
  (fun c u v => by simp [mul_assoc, integral_const_mul])
  (fun u v w => by simp only [Submodule.coe_add, Pi.add_apply, mul_add]; /-> ⊢ ∫ (x : Config 4), ↑u x * ↑v x + ↑u x * ↑w x = (∫ (x : Config 4), ↑u x * ↑v x) + ∫ (x : Config 4), ↑u x * ↑w x -/ exact integral_add ((rp u).mul_slow (rp v).slow).integrable ((rp u).mul_slow (rp w).slow).integrable)
  (fun c u v => by simp [mul_left_comm _ c, integral_const_mul])
theorem ipR_ap (u v : RP) : ipR u v = ∫ x, u.1 x*v.1 x := rfl
variable {f g : Space → ℝ} {i j : Fin 4} {P Q : Module.End ℝ RP}
theorem Hp_ap (h : Rapid f) (u x) : (Hp i h u).1 x = f (x i)*∫ y, f y*u.1 (update x i y) := rfl
theorem Hp_sa (h : Rapid f) (u v) : ipR (Hp i h u) v = ipR u (Hp i h v) := by
  rw [ipR_ap, ipR_ap, integral_insertNth ((rp _).mul_slow (rp v).slow).integrable i, integral_insertNth ((rp u).mul_slow (rp _).slow).integrable i]
  --> ⊢ ∫ (z : Config 3) (y : Space), ↑((Hp i h) u) (i.insertNth y z) * ↑v (i.insertNth y z) = ∫ (z : Config 3) (y : Space), ↑u (i.insertNth y z) * ↑((Hp i h) v) (i.insertNth y z)
  congr 1; ext z; simp only [Hp_ap, Fin.insertNth_apply_same, Fin.update_insertNth]
  --> z : Config 3
  --> ⊢ ∫ (y : Space), (f y * ∫ (y : Space), f y * ↑u (i.insertNth y z)) * ↑v (i.insertNth y z) = ∫ (y : Space), ↑u (i.insertNth y z) * (f y * ∫ (y : Space), f y * ↑v (i.insertNth y z))
  simp only [mul_right_comm (f _), mul_left_comm (u.1 _), ← mul_assoc, integral_mul_const]; /-> ⊢ (∫ (a : Space), f a * ↑v (i.insertNth a z)) * … = (∫ (a : Space), f a * ↑u (i.insertNth a z)) * … -/ simp only [mul_comm]
theorem Hp_comm (hf : Rapid f) (hg : Rapid g) (n : i ≠ j) : Commute (Hp i hf) (Hp j hg) := by
  refine LinearMap.ext fun u => Subtype.ext <| funext fun x => ?_
  --> u : ↥RP;  x : Config 4  ⊢ ↑((Hp i hf * Hp j hg) u) x = ↑((Hp j hg * Hp i hf) u) x
  simp only [Module.End.mul_apply, Hp_ap, update_of_ne n, update_of_ne n.symm, ← integral_const_mul]
  --> ⊢ ∫ (a : Space) (a_1 : Space), f (x i) * (f a * (g (x j) * (g a_1 * ↑u (update (update x i a) j a_1)))) = ∫ (a : Space) (a_1 : Space), g (x j) * (g a * (f (x i) * (f a_1 * ↑u (update (update x j a) i a_1))))
  rw [integral_integral_swap]
  --> ⊢ ∫ (y : Space) (x_1 : Space), f (x i) * (f x_1 * (g (x j) * (g y * ↑u (update (update x i x_1) j y)))) = …
  · congr! 4; rw [update_comm n]; /-> x✝¹ x✝ : Space  ⊢ f (x i) * (f x✝ * (g (x j) * (g x✝¹ * ↑u (update (update x j x✝¹) i x✝)))) = g (x j) * (g x✝¹ * (f (x i) * (f x✝ * ↑u (update (update x j x✝¹) i x✝)))) -/ ring
  --> ⊢ Integrable (uncurry fun a a_1 => …) (volume.prod volume)
  obtain ⟨C, hC⟩ := (rp u).2 0
  --> C : ℝ;  hC : ∀ (x : Config 4), (1 + ‖x‖) ^ 0 * |↑u x| ≤ C
  refine (((hf.integrable.mul_prod hg.integrable).mul_bdd (g := fun z => u.1 (update (update x i z.1) j z.2)) (c := C)
    ((rp u).1.comp (by fun_prop)).aestronglyMeasurable (.of_forall fun z => by simpa using hC _)).const_mul (f (x i)*g (x j))).congr (.of_forall fun z => ?_)
  --> z : Space × Space
  --> ⊢ (fun x_1 => f (x i) * g (x j) * (f x_1.1 * g x_1.2 * ↑u (update (update x i x_1.1) j x_1.2))) z = uncurry (fun a a_1 => …) z
  simp only [uncurry]; /-> ⊢ f (x i) * g (x j) * (f z.1 * g z.2 * ↑u (update (update x i z.1) j z.2)) = f (x i) * (f z.1 * (g (x j) * (g z.2 * ↑u (update (update x i z.1) j z.2)))) -/ ring
structure Pj (P : Module.End ℝ RP) : Prop where
  sa : ∀ u v, ipR (P u) v = ipR u (P v)
  id : P*P = P
theorem Pj.eq (h : Pj P) (u) : ipR u (P u) = ipR (P u) (P u) := by rw [h.sa, ← Module.End.mul_apply, h.id]
theorem Pj.pos (h : Pj P) (u) : 0 ≤ ipR u (P u) := by rw [h.eq]; /-> ⊢ 0 ≤ (ipR (P u)) (P u) -/ exact integral_nonneg fun _ => mul_self_nonneg _
theorem Pj.c (h : Pj P) : Pj (1-P) := ⟨fun u v => by simp [h.sa], IsIdempotentElem.one_sub (R := Module.End ℝ RP) h.id⟩
theorem Pj.mul (h : Pj P) (g : Pj Q) (c : Commute P Q) : Pj (P*Q) := ⟨fun u v => by rw [Module.End.mul_apply, h.sa, g.sa, c.eq]; rfl, IsIdempotentElem.mul_of_commute c h.id g.id⟩
theorem cm1 (c : Commute P Q) : Commute (1-P) Q := Commute.sub_left (R := Module.End ℝ RP) (.one_left Q) c
theorem cm2 (c : Commute P Q) : Commute P (1-Q) := Commute.sub_right (R := Module.End ℝ RP) (.one_right P) c
def D4 (a b c d : Space → ℝ) (x : Config 4) := a (x 0)*b (x 1)*c (x 2)*d (x 3)
theorem D4_int (a b c d a' b' c' d') : ∫ x, D4 a b c d x*D4 a' b' c' d' x = (∫ y, a y*a' y)*(∫ y, b y*b' y)*(∫ y, c y*c' y)*∫ y, d y*d' y := by
  have := integral_fintype_prod_volume_eq_prod ![fun y => a y*a' y, fun y => b y*b' y, fun y => c y*c' y, fun y => d y*d' y]
  --> this : ∫ (x : Fin (Nat.succ 0).succ.succ.succ → Space), ∏ i, ![fun y => a y * a' y, fun y => b y * b' y, fun y => c y * c' y, fun y => d y * d' y] i (x i) = ∏ i, ∫ (x : Space), ![fun y => a y * a' y, fun y => b y * b' y, fun y => c y * c' y, fun y => d y * d' y] i x
  simp only [Fin.prod_univ_four] at this; refine Eq.trans ?_ this; congr 1; ext x; simp [D4]; /-> x : Config 4  ⊢ a (x 0) * b (x 1) * c (x 2) * d (x 3) * (a' (x 0) * b' (x 1) * c' (x 2) * d' (x 3)) = a (x 0) * a' (x 0) * (b (x 1) * b' (x 1)) * (c (x 2) * c' (x 2)) * (d (x 3) * d' (x 3)) -/ ring
theorem D4_tr {a b c d} (ha : Trial a) (hb : Trial b) (hc : Trial c) (hd : Trial d) : Trial (D4 a b c d) := by
  have := Trial.prod (u := ![a,b,c,d]) (fun i => by fin_cases i <;> assumption)
  simp only [Fin.prod_univ_four] at this; exact this
variable {o : ℕ → Space → ℝ} {M : ℕ} (R : ∀ a, Rapid (o a)) (O : Orbitals M o) {t : Finset ℕ} {ψ : Config 4 → ℝ}
def Pr (i : Fin 4) (t : Finset ℕ) := ∑ a ∈ t, Hp i (R a)
theorem Pr_comm (s t) (n : i ≠ j := by decide) : Commute (Pr R i s) (Pr R j t) := .sum_left _ _ _ fun _ _ => .sum_right _ _ _ fun _ _ => Hp_comm _ _ n
def r1 (o : ℕ → Space → ℝ) (ψ : Config 4 → ℝ) (t : Finset ℕ) (i) := ∑ a ∈ t, rdm₁ ψ i (o a) (o a)
def r2 (o : ℕ → Space → ℝ) (ψ : Config 4 → ℝ) (t : Finset ℕ) (i j) := ∑ a ∈ t, ∑ b ∈ t, rdm₂ ψ i j (fun y => o a (y 0)*o b (y 1)) fun y => o a (y 0)*o b (y 1)
theorem Pr1 (u : RP) (i t) : ipR u (Pr R i t u) = r1 o u.1 t i := by
  simp only [Pr, LinearMap.sum_apply, map_sum]; simp only [ipR_ap, Hp_ap, r1, rdm₁]; congr! 3; /-> x✝¹ : ℕ;  a✝ : x✝¹ ∈ t;  x✝ : Config 4  ⊢ ↑u x✝ * (o x✝¹ (x✝ i) * ∫ (y : Space), o x✝¹ y * ↑u (update x✝ i y)) = o x✝¹ (x✝ i) * ↑u x✝ * ∫ (y : Space), o x✝¹ y * ↑u (update x✝ i y) -/ ring
theorem Pr2 (u : RP) (t) (n : i ≠ j := by decide) : ipR u (Pr R i t (Pr R j t u)) = r2 o u.1 t i j := by
  simp only [Pr, LinearMap.sum_apply, map_sum]; rw [sum_comm]
  --> ⊢ ∑ y ∈ t, ∑ x ∈ t, (ipR u) ((Hp i ⋯) ((Hp j ⋯) u)) = r2 o (↑u) t i j
  exact sum_congr rfl fun a _ => sum_congr rfl fun b _ => (Fock.integral_hop_hop u.2 (R a) (R b) i j).trans (if_neg n.symm)
include R in
theorem r2_comm (h : Rapid ψ) (t) (n : i ≠ j := by decide) : r2 o ψ t i j = r2 o ψ t j i := by
  rw [← Pr2 R ⟨ψ,h⟩ t n, ← Pr2 R ⟨ψ,h⟩ t n.symm, ← Module.End.mul_apply, (Pr_comm R t t n).eq]; /-> ⊢ (ipR ⟨ψ, h⟩) ((Pr R j t * Pr R i t) ⟨ψ, h⟩) = (ipR ⟨ψ, h⟩) ((Pr R j t) ((Pr R i t) ⟨ψ, h⟩)) -/ rfl
include O
theorem Pr_pj (i) (h : ∀ a ∈ t, a < M) : Pj (Pr R i t) := by
  refine ⟨fun u v => by simp [Pr, Hp_sa], ?_⟩
  --> ⊢ Pr R i t * Pr R i t = Pr R i t
  rw [Pr, sum_mul_sum]; refine sum_congr rfl fun a ha => Eq.trans (sum_congr rfl fun b hb => ?_) (sum_ite_eq_of_mem t a (fun _ => Hp i (R a)) ha)
  --> a : ℕ;  ha : a ∈ t;  b : ℕ;  hb : b ∈ t  ⊢ Hp i ⋯ * Hp i ⋯ = if a = b then Hp i ⋯ else 0
  refine LinearMap.ext fun u => Subtype.ext <| funext fun x => ?_
  --> u : ↥RP;  x : Config 4  ⊢ ↑((Hp i ⋯ * Hp i ⋯) u) x = ↑((if a = b then Hp i ⋯ else 0) u) x
  simp only [Module.End.mul_apply, Hp_ap, update_self, update_idem, ← mul_assoc, integral_mul_const, O.overlap a (h a ha) b (h b hb)]
  --> ⊢ (o a (x i) * if a = b then 1 else 0) * ∫ (y : Space), o b y * ↑u (update x i y) = …
  split_ifs with e <;> simp [e, Hp_ap]
include R
theorem outside (h : Rapid ψ) (i j) (n : i ≠ j := by decide) : r1 o ψ (range M) i+r1 o ψ (range M) j ≤ (∫ x, ψ x*ψ x)+r2 o ψ (range M) i j := by
  have := ((Pr_pj R O i fun _ => mem_range.1).c.mul (Pr_pj R O j fun _ => mem_range.1).c (cm1 (cm2 (Pr_comm R _ _ n)))).pos ⟨ψ,h⟩
  --> this : 0 ≤ (ipR ⟨ψ, h⟩) (((1 - Pr R i (range M)) * (1 - Pr R j (range M))) ⟨ψ, h⟩)
  simp only [Module.End.mul_apply, LinearMap.sub_apply, map_sub, Module.End.one_apply, Pr2 R _ _ n, Pr1] at this
  --> this : 0 ≤ (ipR ⟨ψ, h⟩) ⟨ψ, h⟩ - r1 o ψ (range M) i - (r1 o ψ (range M) j - r2 o ψ (range M) i j)
  rw [ipR_ap] at this; /-> this : 0 ≤ (∫ (x : Config 4), ↑⟨ψ, h⟩ x * ↑⟨ψ, h⟩ x) - r1 o ψ (range M) i - … -/ linarith
theorem penalty (h : Rapid ψ) {v} (hv : v < M) : r2 o ψ (Icc 1 v) 1 3+∑ i, r1 o ψ {0} i ≤ 2*(∫ x, ψ x*ψ x)+r2 o ψ {0} 0 1+r2 o ψ {0} 2 3+
    ∑ a ∈ Icc 1 v, ∑ b ∈ Icc 1 v, (∫ x, D4 (o 0) (o a) (o 0) (o b) x*ψ x)^2 := by
  let u : RP := ⟨ψ,h⟩
  have n (i) := Pr_pj R O (t := {0}) i (by simp; /-> i : Fin 4  ⊢ 0 < M -/ omega)
  --> n : ∀ (i : Fin 4), Pj (Pr R i {0})
  have p (i) := Pr_pj R O (t := Icc 1 v) i (by simp; /-> i : Fin 4  ⊢ ∀ (a : ℕ), 1 ≤ a → a ≤ v → a < M -/ omega)
  --> p : ∀ (i : Fin 4), Pj (Pr R i (Icc 1 v))
  have q (i) := Pr_pj R O (t := insert 0 (Icc 1 v)) i (fun a h => by simp at h; /-> i : Fin 4;  a : ℕ;  h : a = 0 ∨ 1 ≤ a ∧ a ≤ v  ⊢ a < M -/ omega)
  --> q : ∀ (i : Fin 4), Pj (Pr R i (insert 0 (Icc 1 v)))
  have e (i) : Pr R i (insert 0 (Icc 1 v)) = Pr R i {0}+Pr R i (Icc 1 v) := by simp [Pr]
  have a1 := ((n 0).c.mul (q 1).c (cm1 (cm2 (Pr_comm R _ _)))).pos u
  --> a1 : 0 ≤ (ipR u) (((1 - Pr R 0 {0}) * (1 - Pr R 1 (insert 0 (Icc 1 v)))) u)
  have a2 := ((n 2).c.mul (q 3).c (cm1 (cm2 (Pr_comm R _ _)))).pos u
  --> a2 : 0 ≤ (ipR u) (((1 - Pr R 2 {0}) * (1 - Pr R 3 (insert 0 (Icc 1 v)))) u)
  have a3 := (((n 0).c.mul (p 1) (cm1 (Pr_comm R _ _))).mul (p 3).c (cm2 (.mul_left (cm1 (Pr_comm R _ _)) (Pr_comm R _ _)))).pos u
  --> a3 : 0 ≤ (ipR u) (((1 - Pr R 0 {0}) * Pr R 1 (Icc 1 v) * (1 - Pr R 3 (Icc 1 v))) u)
  have a4 := (((n 0).mul (p 1) (Pr_comm R _ _)).c.mul ((n 2).c.mul (p 3) (cm1 (Pr_comm R _ _)))
    (cm1 (.mul_left (.mul_right (cm2 (Pr_comm R _ _)) (Pr_comm R _ _)) (.mul_right (cm2 (Pr_comm R _ _)) (Pr_comm R _ _))))).pos u
  --> a4 : 0 ≤ (ipR u) (((1 - Pr R 0 {0} * Pr R 1 (Icc 1 v)) * ((1 - Pr R 2 {0}) * Pr R 3 (Icc 1 v))) u)
  have k : ipR u (Pr R 0 {0} (Pr R 1 (Icc 1 v) (Pr R 2 {0} (Pr R 3 (Icc 1 v) u)))) ≤ ∑ a ∈ Icc 1 v, ∑ b ∈ Icc 1 v, (∫ x, D4 (o 0) (o a) (o 0) (o b) x*ψ x)^2 := by
    simp only [Pr, sum_singleton, LinearMap.sum_apply, map_sum]; rw [sum_comm]; refine sum_le_sum fun a ha => sum_le_sum fun b hb => ?_
    --> a : ℕ;  ha : a ∈ Icc 1 v;  b : ℕ;  hb : b ∈ Icc 1 v
    --> ⊢ (ipR u) ((Hp 0 ⋯) ((Hp 1 ⋯) ((Hp 2 ⋯) ((Hp 3 ⋯) u)))) ≤ …
    have ha : a < M := by simp at ha; /-> ha : 1 ≤ a ∧ a ≤ v -/ omega
    have hb : b < M := by simp at hb; /-> hb : 1 ≤ b ∧ b ≤ v -/ omega
    have := (((n 0).mul (Pr_pj R O (t := {a}) 1 (by simpa)) (Pr_comm R _ _)).mul ((n 2).mul (Pr_pj R O (t := {b}) 3 (by simpa)) (Pr_comm R _ _))
      (.mul_left (.mul_right (Pr_comm R _ _) (Pr_comm R _ _)) (.mul_right (Pr_comm R _ _) (Pr_comm R _ _)))).eq u
    --> this : (ipR u) ((Pr R 0 {0} * Pr R 1 {a} * (Pr R 2 {0} * Pr R 3 {b})) u) = (ipR ((Pr R 0 {0} * Pr R 1 {a} * (Pr R 2 {0} * Pr R 3 {b})) u)) ((Pr R 0 {0} * Pr R 1 {a} * (Pr R 2 {0} * Pr R 3 {b})) u)
    simp only [Pr, sum_singleton, Module.End.mul_apply] at this
    --> this : (ipR u) ((Hp 0 ⋯) ((Hp 1 ⋯) ((Hp 2 ⋯) ((Hp 3 ⋯) u)))) = (ipR ((Hp 0 ⋯) ((Hp 1 ⋯) ((Hp 2 ⋯) ((Hp 3 ⋯) u))))) ((Hp 0 ⋯) ((Hp 1 ⋯) ((Hp 2 ⋯) ((Hp 3 ⋯) u))))
    obtain ⟨c, hc⟩ : ∃ c, ∀ x, (Hp 0 (R 0) (Hp 1 (R a) (Hp 2 (R 0) (Hp 3 (R b) u)))).1 x = c*D4 (o 0) (o a) (o 0) (o b) x := by
      refine ⟨∫ p, o 0 p*∫ q, o a q*∫ r, o 0 r*∫ s, o b s*ψ ![p,q,r,s], fun x => ?_⟩
      --> x : Config 4
      --> ⊢ … = (∫ (p : Space), o 0 p * ∫ (q : Space), o a q * ∫ (r : Space), o 0 r * ∫ (s : Space), o b s * ψ ![p, q, r, s]) * D4 (o 0) (o a) (o 0) (o b) x
      have e (p q r s) : update (update (update (update x 0 p) 1 q) 2 r) 3 s = ![p,q,r,s] := by funext i; /-> i : Fin 4  ⊢ update (update (update (update x 0 p) 1 q) 2 r) 3 s i = ![p, q, r, s] i -/ fin_cases i <;> simp
      simp only [Hp_ap, e, ← integral_const_mul, ← integral_mul_const]; congr! 8; simp [D4, u]; /-> x✝³ x✝² x✝¹ x✝ : Space  ⊢ o 0 (x 0) * (o 0 x✝³ * (o a (x 1) * (o a x✝² * (o 0 (x 2) * (o 0 x✝¹ * (o b (x 3) * (o b x✝ * ψ ![x✝³, x✝², x✝¹, x✝]))))))) = o 0 x✝³ * (o a x✝² * (o 0 x✝¹ * (o b x✝ * ψ ![x✝³, x✝², x✝¹, x✝]))) * (o 0 (x 0) * o a (x 1) * o 0 (x 2) * o b (x 3)) -/ ring
    simp only [ipR_ap, hc, mul_left_comm _ c, mul_assoc c, integral_const_mul, D4_int, O.overlap a ha a ha, O.overlap b hb b hb, O.overlap 0 (by omega) 0 (by omega), if_true, u, mul_comm (ψ _)] at this hc ⊢
    --> this : c * ∫ (a_1 : Config 4), D4 (o 0) (o a) (o 0) (o b) a_1 * ψ a_1 = c * (c * (1 * 1 * 1 * 1))
    --> hc : ∀ (x : Config 4), True  ⊢ c * ∫ (a_1 : Config 4), D4 (o 0) (o a) (o 0) (o b) a_1 * ψ a_1 ≤ …
    nlinarith only [this, sq_nonneg (c-∫ x, D4 (o 0) (o a) (o 0) (o b) x*ψ x)]
  have z : ipR u u = ∫ x, ψ x*ψ x := rfl
  have y : u.1 = ψ := rfl
  simp only [e, Module.End.mul_apply, LinearMap.sub_apply, LinearMap.add_apply, map_sub, map_add, Module.End.one_apply, Pr1, z,
    Pr2 R (i := 0) (j := 1) u {0}, Pr2 R (i := 2) (j := 3) u {0}, Pr2 R (i := 1) (j := 3) u (Icc 1 v), y] at a1 a2 a3 a4
  --> a1 : 0 ≤ (∫ (x : Config 4), ψ x * ψ x) - r1 o ψ {0} 0 - (r1 o ψ {0} 1 - r2 o ψ {0} 0 1 + (r1 o ψ (Icc 1 v) 1 - (ipR u) ((Pr R 0 {0}) ((Pr R 1 (Icc 1 v)) u))))
  --> a2 : 0 ≤ (∫ (x : Config 4), ψ x * ψ x) - r1 o ψ {0} 2 - (r1 o ψ {0} 3 - r2 o ψ {0} 2 3 + (r1 o ψ (Icc 1 v) 3 - (ipR u) ((Pr R 2 {0}) ((Pr R 3 (Icc 1 v)) u))))
  --> a3 : 0 ≤ r1 o ψ (Icc 1 v) 1 - (ipR u) ((Pr R 0 {0}) ((Pr R 1 (Icc 1 v)) u)) - (r2 o ψ (Icc 1 v) 1 3 - (ipR u) ((Pr R 0 {0}) ((Pr R 1 (Icc 1 v)) ((Pr R 3 (Icc 1 v)) u))))
  --> a4 : 0 ≤ r1 o ψ (Icc 1 v) 3 - (ipR u) ((Pr R 0 {0}) ((Pr R 1 (Icc 1 v)) ((Pr R 3 (Icc 1 v)) u))) - ((ipR u) ((Pr R 2 {0}) ((Pr R 3 (Icc 1 v)) u)) - (ipR u) ((Pr R 0 {0}) ((Pr R 1 (Icc 1 v)) ((Pr R 2 {0}) ((Pr R 3 (Icc 1 v)) u)))))
  rw [Fin.sum_univ_four]; /-> ⊢ r2 o ψ (Icc 1 v) 1 3 + (r1 o ψ {0} 0 + r1 o ψ {0} 1 + r1 o ψ {0} 2 + r1 o ψ {0} 3) ≤ … -/ linarith
end Ti
end
end

-- Module Ball
def Ball.Facts : Prop :=
  (((1811004864519280710 : ℝ) ≤ ((Real.pi / (2 : ℝ)) * (1152921504606846976 : ℝ))) ∧ ((((Real.pi / (2 : ℝ)) * (1152921504606846976 : ℝ)) ≤ (1811004864519280711 : ℝ)) ∧ ((|((1300932607094779153 : ℝ) - ((1152921504606846976 : ℝ) * ((2 : ℝ) / (Real.sqrt Real.pi))))|) ≤ (1 : ℝ)))) ∧
  (∀ «k» : ℕ, «k» < (31 : ℕ) → (∀ «i» : ℕ, «i» < (4096 : ℕ) → ((«i» < (1024 : ℕ)) ∨ ((0 : ℝ) < (Numerics.«kcok» (((«k» * (4096 : ℕ)) + «i») * (5 : ℕ)) ((1 : ℝ) - ((((Nat.cast «i» : ℝ)) + (1 : ℝ)) / ((4096 : ℝ) * (((4 : ℝ)) ^ «k»)))) ((1 : ℝ) / ((4096 : ℝ) * (((4 : ℝ)) ^ «k»)))))))) ∧
  ((Numerics.«kF» (20475 : ℕ)) = (1152921504606846976 : ℕ)) ∧
  True
section
noncomputable section
open Numerics Finset
namespace Ti
def sg (s : ℕ) : ℝ := if s = 0 then 1 else -1
def MS (x r : ℕ) (s v : ℝ) : Prop := |kdec x - 2^60*(s*v)| ≤ (r:ℝ)
def One (f x : ℕ) (s v : ℝ) : Prop := 0 ≤ sg f * (kdec x - 2^60*(s*v))
variable {x y r r' k f : ℕ} {s t v w : ℝ}
theorem MS.cast (h : MS x r s v) (e : s*v = t*w) : MS x r t w := by unfold MS; /-> ⊢ |kdec x - 2 ^ 60 * (t * w)| ≤ ↑r -/ rwa [← e]
theorem One.cast (h : One f x s v) (e : s*v = t*w) : One f x t w := by unfold One; /-> ⊢ 0 ≤ sg f * (kdec x - 2 ^ 60 * (t * w)) -/ rwa [← e]
theorem dec_eq (x : ℕ) : kdec x = (x/2 : ℕ) - 2*(x/2*(x%2) : ℕ) := by
  unfold kdec; rcases Nat.mod_two_eq_zero_or_one x with h | h <;> simp [h]; /-> h : x % 2 = 1  ⊢ -↑(x / 2) = ↑(x / 2) - 2 * ↑(x / 2) -/ ring
theorem abs_dec (x : ℕ) : |kdec x| = (x/2 : ℕ) := by unfold kdec; split_ifs <;> simp
theorem dec_two (x : ℕ) : kdec (2*x) = x := by simp [kdec]
theorem dec_mk (x : ℕ) {b : ℕ} (h : b < 2) : kdec (2*x+b) = x*(1-2*b) := by
  rw [dec_eq, show (2*x+b)/2 = x by omega, show (2*x+b)%2 = b by omega]; push_cast; ring
theorem dec_en (P N : ℕ) : kdec (ken P N) = P - N := by
  rcases lt_or_ge P N with h | h
  --> h : P < N
  · rw [show ken P N = 2*(N-P)+1 by unfold ken; omega, dec_mk _ (by omega), Nat.cast_sub h.le]; push_cast; /-> ⊢ (↑N - ↑P) * (1 - 2 * 1) = ↑P - ↑N -/ ring
  --> h : N ≤ P
  · rw [show ken P N = 2*(P-N) by unfold ken; omega, dec_two, Nat.cast_sub h]
theorem ndiv (a : ℕ) {b : ℕ} (h : 0 < b) : ((a/b : ℕ):ℝ)*b ≤ a ∧ (a:ℝ) ≤ ((a/b : ℕ)+1)*b :=
  ⟨by exact_mod_cast Nat.div_mul_le_self a b, by exact_mod_cast (mul_comm b _ ▸ Nat.lt_mul_div_succ a h).le⟩
theorem mmg (a b : ℕ) {B : ℕ} (h : 0 < B) : let m := a/B*(b/B)+(a/B*(b%B)+a%B*(b/B))/B
    (m:ℝ)*(B*B) ≤ a*b ∧ (a*b:ℝ) ≤ (m+2)*(B*B) := by
  intro m
  --> m : ℕ  ⊢ ↑m * (↑B * ↑B) ≤ ↑a * ↑b ∧ ↑a * ↑b ≤ (↑m + 2) * (↑B * ↑B)
  have e : a*b = m*(B*B) + ((a/B*(b%B)+a%B*(b/B))%B*B + a%B*(b%B)) := by
    have h3 := Nat.div_add_mod (a/B*(b%B)+a%B*(b/B)) B
    --> h3 : B * ((a / B * (b % B) + a % B * (b / B)) / B) + (a / B * (b % B) + a % B * (b / B)) % B = a / B * (b % B) + a % B * (b / B)
    conv_lhs => rw [← Nat.div_add_mod a B, ← Nat.div_add_mod b B]
    --> ⊢ (B * (a / B) + a % B) * (B * (b / B) + b % B) = …
    simp only [m]; /-> ⊢ … = (a / B * (b / B) + (a / B * (b % B) + a % B * (b / B)) / B) * (B * B) + … -/ linear_combination B * h3.symm
  have h1 := Nat.mul_le_mul (Nat.mod_lt a h).le (Nat.mod_lt b h).le
  --> h1 : a % B * (b % B) ≤ B * B
  have h2 := Nat.mul_le_mul_right B (Nat.mod_lt (a/B*(b%B)+a%B*(b/B)) h).le
  --> h2 : (a / B * (b % B) + a % B * (b / B)) % B * B ≤ B * B
  norm_cast; rw [add_mul m]; /-> ⊢ m * (B * B) ≤ a * b ∧ a * b ≤ m * (B * B) + 2 * (B * B) -/ omega
theorem mm_b (a b : ℕ) : (kmm a b:ℝ)*2^60 ≤ a*b ∧ (a*b:ℝ) ≤ (kmm a b+2)*2^60 := by
  have := mmg a b (B := 1073741824) (by norm_num)
  --> this : have m := a / 1073741824 * (b / 1073741824) + (a / 1073741824 * (b % 1073741824) + a % 1073741824 * (b / 1073741824)) / 1073741824; ↑m * (↑1073741824 * ↑1073741824) ≤ ↑a * ↑b ∧ ↑a * ↑b ≤ (↑m + 2) * (↑1073741824 * ↑1073741824)
  rw [show (2:ℝ)^60 = (1073741824:ℕ)*(1073741824:ℕ) by norm_num]; /-> ⊢ ↑(kmm a b) * (↑1073741824 * ↑1073741824) ≤ ↑a * ↑b ∧ ↑a * ↑b ≤ (↑(kmm a b) + 2) * (↑1073741824 * ↑1073741824) -/ exact this
def Acc (T N R n : ℕ) (s v : ℝ) : Prop := N ≤ T ∧ |(T:ℝ) - 2*N - 2^60*(s*v)| ≤ (R:ℝ)/2^20 + n
theorem bit_le (a x : ℕ) : a*(x%2) ≤ a := mul_le_of_le_one_right' (by omega)
theorem MS.term (h : MS x r s v) (g : MS y r' t w) : Acc (kmm (x/2) (y/2)) (kmm (x/2) (y/2)*((x%2+y%2)%2))
    ((x/2199023255552+1)*r'+(y/2199023255552+r'/1099511627776+2)*r) 2 (s*t) (v*w) := by
  refine ⟨bit_le _ _, ?_⟩
  --> ⊢ |↑(kmm (x / 2) (y / 2)) - 2 * ↑… - 2 ^ 60 * (s * t * (v * w))| ≤ ↑… / 2 ^ 20 + ↑2
  have m := mm_b (x/2) (y/2)
  --> m : ↑(kmm (x / 2) (y / 2)) * 2 ^ 60 ≤ ↑(x / 2) * ↑(y / 2) ∧ ↑(x / 2) * ↑(y / 2) ≤ (↑(kmm (x / 2) (y / 2)) + 2) * 2 ^ 60
  generalize kmm (x/2) (y/2) = M at *
  --> M : ℕ;  m : ↑M * 2 ^ 60 ≤ ↑(x / 2) * ↑(y / 2) ∧ ↑(x / 2) * ↑(y / 2) ≤ (↑M + 2) * 2 ^ 60
  --> ⊢ |↑M - 2 * ↑(M * ((x % 2 + y % 2) % 2)) - 2 ^ 60 * (s * t * (v * w))| ≤ …
  have h1 : |(M - 2*(M*((x%2+y%2)%2):ℕ))*2^60 - kdec x*kdec y| ≤ 2*2^60 := by
    unfold kdec
    --> ⊢ |… - (if x % 2 = 0 then ↑(x / 2) else -↑(x / 2)) * if y % 2 = 0 then ↑(y / 2) else -↑(y / 2)| ≤ 2 * 2 ^ 60
    rcases Nat.mod_two_eq_zero_or_one x with a | a <;> rcases Nat.mod_two_eq_zero_or_one y with b | b <;>
      simp [a, b, abs_le] <;> constructor <;> linarith [m.1, m.2]
  have h2 : |kdec x| ≤ (x/2199023255552+1 : ℕ)*2^40 := by rw [abs_dec]; norm_cast; /-> ⊢ x / 2 ≤ (x / 2199023255552 + 1) * 2 ^ 40 -/ omega
  have h3 : |kdec y| + r' ≤ (y/2199023255552+r'/1099511627776+2 : ℕ)*2^40 := by rw [abs_dec]; norm_cast; /-> ⊢ y / 2 + r' ≤ (y / 2199023255552 + r' / 1099511627776 + 2) * 2 ^ 40 -/ omega
  generalize x/2199023255552+1 = A at *
  --> A : ℕ;  h2 : |kdec x| ≤ ↑A * 2 ^ 40  ⊢ … ≤ ↑(A * r' + …) / 2 ^ 20 + ↑2
  generalize y/2199023255552+r'/1099511627776+2 = B at *
  --> B : ℕ;  h3 : |kdec y| + ↑r' ≤ ↑B * 2 ^ 40
  --> ⊢ |↑M - 2 * ↑(M * ((x % 2 + y % 2) % 2)) - 2 ^ 60 * (s * t * (v * w))| ≤ ↑(A * r' + B * r) / 2 ^ 20 + ↑2
  unfold MS at h g
  --> h : |kdec x - 2 ^ 60 * (s * v)| ≤ ↑r;  g : |kdec y - 2 ^ 60 * (t * w)| ≤ ↑r'
  have h4 : |2^60*(t*w)| ≤ (B:ℝ)*2^40 := by rw [abs_sub_comm] at g; /-> g : |2 ^ 60 * (t * w) - kdec y| ≤ ↑r' -/ linarith [abs_sub_abs_le_abs_sub (2^60*(t*w)) (kdec y)]
  have a := mul_le_mul h2 g (abs_nonneg _) (by positivity)
  --> a : |kdec x| * |kdec y - 2 ^ 60 * (t * w)| ≤ ↑A * 2 ^ 40 * ↑r'
  have b := mul_le_mul h4 h (abs_nonneg _) (by positivity)
  --> b : |2 ^ 60 * (t * w)| * |kdec x - 2 ^ 60 * (s * v)| ≤ ↑B * 2 ^ 40 * ↑r
  rw [← abs_mul] at a b
  --> a : |kdec x * (kdec y - 2 ^ 60 * (t * w))| ≤ ↑A * 2 ^ 40 * ↑r'
  --> b : |2 ^ 60 * (t * w) * (kdec x - 2 ^ 60 * (s * v))| ≤ ↑B * 2 ^ 40 * ↑r
  rw [abs_le] at a b h1 ⊢; push_cast at *
  --> a : -(↑A * 2 ^ 40 * ↑r') ≤ … ∧ kdec x * (kdec y - 2 ^ 60 * (t * w)) ≤ ↑A * 2 ^ 40 * ↑r'
  --> b : -(↑B * 2 ^ 40 * ↑r) ≤ … ∧ 2 ^ 60 * (t * w) * (kdec x - 2 ^ 60 * (s * v)) ≤ ↑B * 2 ^ 40 * ↑r
  --> h1 : -(2 * 2 ^ 60) ≤ (↑M - 2 * (↑M * ↑((x % 2 + y % 2) % 2))) * 2 ^ 60 - kdec x * kdec y ∧ (↑M - 2 * (↑M * ↑((x % 2 + y % 2) % 2))) * 2 ^ 60 - kdec x * kdec y ≤ 2 * 2 ^ 60
  --> ⊢ -((↑A * ↑r' + ↑B * ↑r) / 2 ^ 20 + 2) ≤ ↑M - 2 * (↑M * ↑((x % 2 + y % 2) % 2)) - 2 ^ 60 * (s * t * (v * w)) ∧ ↑M - 2 * (↑M * ↑((x % 2 + y % 2) % 2)) - 2 ^ 60 * (s * t * (v * w)) ≤ (↑A * ↑r' + ↑B * ↑r) / 2 ^ 20 + 2
  constructor <;> linarith [a.1, a.2, b.1, b.2, h1.1, h1.2]
theorem Acc.add {T N R n T' N' R' n' : ℕ} (a : Acc T N R n s v) (b : Acc T' N' R' n' s w) :
    Acc (T+T') (N+N') (R+R') (n+n') s (v+w) := by
  refine ⟨add_le_add a.1 b.1, ?_⟩
  --> ⊢ |↑(T + T') - 2 * ↑(N + N') - 2 ^ 60 * (s * (v + w))| ≤ ↑(R + R') / 2 ^ 20 + ↑(n + n')
  have a := abs_le.1 a.2; have b := abs_le.1 b.2
  --> a : -(↑R / 2 ^ 20 + ↑n) ≤ ↑T - 2 * ↑N - 2 ^ 60 * (s * v) ∧ ↑T - 2 * ↑N - 2 ^ 60 * (s * v) ≤ ↑R / 2 ^ 20 + ↑n
  --> b : -(↑R' / 2 ^ 20 + ↑n') ≤ ↑T' - 2 * ↑N' - 2 ^ 60 * (s * w) ∧ ↑T' - 2 * ↑N' - 2 ^ 60 * (s * w) ≤ ↑R' / 2 ^ 20 + ↑n'
  rw [abs_le]; push_cast; /-> ⊢ -((↑R + ↑R') / 2 ^ 20 + (↑n + ↑n')) ≤ ↑T + ↑T' - 2 * (↑N + ↑N') - 2 ^ 60 * (s * (v + w)) ∧ ↑T + ↑T' - 2 * (↑N + ↑N') - 2 ^ 60 * (s * (v + w)) ≤ (↑R + ↑R') / 2 ^ 20 + (↑n + ↑n') -/ constructor <;> linarith [a.1, a.2, b.1, b.2]
theorem Acc.fin' {T N R R' n : ℕ} (a : Acc T N R n s v) (e : kdec x = T-2*N) (h : R ≤ R') : MS x (R'/1048576+(n+1)) s v := by
  unfold MS; rw [e]; refine a.2.trans ?_
  --> ⊢ ↑R / 2 ^ 20 + ↑n ≤ ↑(R' / 1048576 + (n + 1))
  have := (ndiv R' (b := 1048576) (by norm_num)).2
  --> this : ↑R' ≤ (↑(R' / 1048576) + 1) * ↑1048576
  have h : (R:ℝ) ≤ R' := by exact_mod_cast h
  push_cast at *; /-> this : ↑R' ≤ (↑(R' / 1048576) + 1) * 1048576  ⊢ ↑R / 2 ^ 20 + ↑n ≤ ↑(R' / 1048576) + (↑n + 1) -/ linarith
theorem dec_en' {T N : ℕ} (h : N ≤ T) : kdec (ken (T-N) N) = T-2*N := by rw [dec_en, Nat.cast_sub h]; /-> ⊢ ↑T - ↑N - ↑N = ↑T - 2 * ↑N -/ ring
theorem Acc.fin {T N R n : ℕ} (a : Acc T N R n s v) : MS (ken (T-N) N) (R/1048576+(n+1)) s v :=
  a.fin' (dec_en' a.1) le_rfl
theorem dot1 (h : MS x r s v) (g : MS y r' t w) : MS (kd1 x y) (kr1 x r y r') (s*t) (v*w) :=
  (h.term g).fin' ((dec_mk (kmm (x/2) (y/2)) (Nat.mod_lt (x%2+y%2) two_pos)).trans (by push_cast; ring)) le_rfl
theorem dec_ad (x y : ℕ) : kdec (kad x y) = kdec x + kdec y :=
  (dec_en' (add_le_add (bit_le (x/2) x) (bit_le (y/2) y))).trans (by rw [dec_eq x, dec_eq y]; push_cast; /-> ⊢ ↑(x / 2) + ↑(y / 2) - 2 * (↑(x / 2) * ↑(x % 2) + ↑(y / 2) * ↑(y % 2)) = ↑(x / 2) - 2 * (↑(x / 2) * ↑(x % 2)) + (↑(y / 2) - 2 * (↑(y / 2) * ↑(y % 2))) -/ ring)
theorem dec_sb (x y : ℕ) : kdec (ksb x y) = kdec x - kdec y :=
  (dec_en' (add_le_add (bit_le (x/2) x) (mul_le_of_le_one_right' (a := y/2) (Nat.sub_le 1 (y%2))))).trans
    (by rw [dec_eq x, dec_eq y]; push_cast [show y%2 ≤ 1 by omega]; /-> ⊢ ↑(x / 2) + ↑(y / 2) - 2 * (↑(x / 2) * ↑(x % 2) + ↑(y / 2) * (1 - ↑(y % 2))) = ↑(x / 2) - 2 * (↑(x / 2) * ↑(x % 2)) - (↑(y / 2) - 2 * (↑(y / 2) * ↑(y % 2))) -/ ring)
theorem dec_up (x k : ℕ) : kdec (kup x k) = k*kdec x := by
  rw [show kup x k = 2*(x/2*k)+x%2 by unfold kup; ring, dec_mk _ (by omega), dec_eq]; push_cast; /-> ⊢ ↑(x / 2) * ↑k * (1 - 2 * ↑(x % 2)) = ↑k * (↑(x / 2) - 2 * (↑(x / 2) * ↑(x % 2))) -/ ring
theorem MS.ad (h : MS x r s v) (g : MS y r' s w) : MS (kad x y) (r+r') s (v+w) := by
  simp only [MS, abs_le, dec_ad] at *; push_cast; /-> h : -↑r ≤ kdec x - 2 ^ 60 * (s * v) ∧ kdec x - 2 ^ 60 * (s * v) ≤ ↑r;  g : -↑r' ≤ kdec y - 2 ^ 60 * (s * w) ∧ kdec y - 2 ^ 60 * (s * w) ≤ ↑r'  ⊢ -(↑r + ↑r') ≤ kdec x + kdec y - 2 ^ 60 * (s * (v + w)) ∧ kdec x + kdec y - 2 ^ 60 * (s * (v + w)) ≤ ↑r + ↑r' -/ constructor <;> linarith [h.1, h.2, g.1, g.2]
theorem MS.sb (h : MS x r s v) (g : MS y r' s w) : MS (ksb x y) (r+r') s (v-w) := by
  simp only [MS, abs_le, dec_sb] at *; push_cast; /-> h : -↑r ≤ kdec x - 2 ^ 60 * (s * v) ∧ kdec x - 2 ^ 60 * (s * v) ≤ ↑r;  g : -↑r' ≤ kdec y - 2 ^ 60 * (s * w) ∧ kdec y - 2 ^ 60 * (s * w) ≤ ↑r'  ⊢ -(↑r + ↑r') ≤ kdec x - kdec y - 2 ^ 60 * (s * (v - w)) ∧ kdec x - kdec y - 2 ^ 60 * (s * (v - w)) ≤ ↑r + ↑r' -/ constructor <;> linarith [h.1, h.2, g.1, g.2]
theorem MS.up (h : MS x r s v) (k : ℕ) : MS (kup x k) (r*k) (k*s) v := by
  simp only [MS, abs_le, dec_up] at *; push_cast; /-> h : -↑r ≤ kdec x - 2 ^ 60 * (s * v) ∧ kdec x - 2 ^ 60 * (s * v) ≤ ↑r  ⊢ -(↑r * ↑k) ≤ ↑k * kdec x - 2 ^ 60 * (↑k * s * v) ∧ ↑k * kdec x - 2 ^ 60 * (↑k * s * v) ≤ ↑r * ↑k -/ constructor <;> nlinarith [h.1, h.2, k.cast_nonneg (α := ℝ)]
theorem MS.up0 (h : MS x 0 s v) (k : ℕ) : MS (kup x k) 0 (k*s) v := by simpa using h.up k
theorem ms_ex : MS x 0 s v ↔ kdec x = 2^60*(s*v) := by simp [MS, sub_eq_zero]
theorem ms_self (x : ℕ) : MS x 0 1 (kdec x/2^60) := ms_ex.2 (by ring)
theorem ms_zero : MS 0 0 0 0 := by simp [MS, kdec]
def mu (m : ℕ) : ℝ := m/2^30
theorem ms_mu (m : ℕ) : MS (m*2147483648) 0 (mu m) 1 := by
  rw [ms_ex, show m*2147483648 = 2*(m*2^30) by ring, dec_two, mu]; push_cast; /-> ⊢ ↑m * 1073741824 = 2 ^ 60 * (↑m / 2 ^ 30 * 1) -/ ring
theorem MS.bd (h : MS x r s v) (f : ℕ) : One f (kbd x r f) s v := by
  have h := abs_le.1 h
  --> h : -↑r ≤ kdec x - 2 ^ 60 * (s * v) ∧ kdec x - 2 ^ 60 * (s * v) ≤ ↑r
  rw [One, kbd, dec_ad, dec_mk _ (by omega), sg]
  --> ⊢ 0 ≤ (if f = 0 then 1 else -1) * (kdec x + ↑r * (1 - 2 * ↑(min f 1)) - 2 ^ 60 * (s * v))
  split_ifs with e
  --> e : f = 0  ⊢ 0 ≤ 1 * (kdec x + ↑r * (1 - 2 * ↑(min f 1)) - 2 ^ 60 * (s * v))
  · rw [show min f 1 = 0 by omega]; push_cast; /-> ⊢ 0 ≤ 1 * (kdec x + ↑r * (1 - 2 * 0) - 2 ^ 60 * (s * v)) -/ linarith [h.1]
  --> e : ¬f = 0  ⊢ 0 ≤ -1 * (kdec x + ↑r * (1 - 2 * ↑(min f 1)) - 2 ^ 60 * (s * v))
  · rw [show min f 1 = 1 by omega]; push_cast; /-> ⊢ 0 ≤ -1 * (kdec x + ↑r * (1 - 2 * 1) - 2 ^ 60 * (s * v)) -/ linarith [h.2]
theorem One.ad (h : One f x s v) (g : One f y s w) : One f (kad x y) s (v+w) := by
  simp only [One, dec_ad] at *; /-> h : 0 ≤ sg f * (kdec x - 2 ^ 60 * (s * v));  g : 0 ≤ sg f * (kdec y - 2 ^ 60 * (s * w))  ⊢ 0 ≤ sg f * (kdec x + kdec y - 2 ^ 60 * (s * (v + w))) -/ linarith
theorem One.sb (e : sg k = -sg f) (h : One f x s v) (g : One k y s w) : One f (ksb x y) s (v-w) := by
  simp only [One, dec_sb, e] at *; /-> h : 0 ≤ sg f * (kdec x - 2 ^ 60 * (s * v));  e : True;  g : 0 ≤ -sg f * (kdec y - 2 ^ 60 * (s * w))  ⊢ 0 ≤ sg f * (kdec x - kdec y - 2 ^ 60 * (s * (v - w))) -/ linarith
theorem One.wt {W : ℝ} (h : One f x (s*((k:ℝ)^3)⁻¹) v) (g : 0 ≤ sg f*W) (hk : (k:ℝ) ≠ 0) :
    2^60*(W*(s*v)) ≤ (k:ℝ)^3*(W*kdec x) := by
  have := mul_nonneg (mul_nonneg h g) (by positivity : (0:ℝ) ≤ (k:ℝ)^3)
  --> this : 0 ≤ sg f * (kdec x - 2 ^ 60 * (s * (↑k ^ 3)⁻¹ * v)) * (sg f * W) * ↑k ^ 3
  refine sub_nonneg.1 (this.trans_eq ?_)
  --> ⊢ sg f * (kdec x - 2 ^ 60 * (s * (↑k ^ 3)⁻¹ * v)) * (sg f * W) * ↑k ^ 3 = ↑k ^ 3 * (W * kdec x) - 2 ^ 60 * (W * (s * v))
  unfold sg; /-> ⊢ (if f = 0 then 1 else -1) * … * ((if f = 0 then 1 else -1) * W) * ↑k ^ 3 = … -/ split_ifs <;> field_simp
def RS (x r h : ℕ) (s l : ℝ) : Prop := MS x r (h*s)⁻¹ l ∧ h*s ≠ 0
theorem RS.of {h g : ℕ} (a : MS x r (((h*h:ℕ):ℝ)*(g*g)) v) (ok : kre x r y < 288230376151711744) :
    RS y (kre x r y) h g (√v)⁻¹ := by
  have b := (dot1 (ms_self y) (dot1 (ms_self y) a))
  --> b : MS (kd1 y (kd1 y x)) (kr1 y 0 (kd1 y x) (kr1 y 0 x r)) (1 * (1 * (↑(h * h) * (↑g * ↑g)))) (kdec y / 2 ^ 60 * (kdec y / 2 ^ 60 * v))
  unfold kre at ok ⊢; dsimp only at ok ⊢
  --> ok : (if y % 2 = 0 ∧ y ≤ 2305843009213693952 then kr1 y 0 (kd1 y x) (kr1 y 0 x r) + ksb (kd1 y (kd1 y x)) 2305843009213693952 / 2 else 1152921504606846976) < 288230376151711744
  --> ⊢ RS y (if y % 2 = 0 ∧ y ≤ 2305843009213693952 then kr1 y 0 (kd1 y x) (kr1 y 0 x r) + ksb (kd1 y (kd1 y x)) 2305843009213693952 / 2 else 1152921504606846976) h (↑g) (√v)⁻¹
  split_ifs at ok ⊢ with c
  swap; /-> c : ¬(y % 2 = 0 ∧ y ≤ 2305843009213693952);  ok : 1152921504606846976 < 288230376151711744  ⊢ RS y 1152921504606846976 h (↑g) (√v)⁻¹ -/ omega
  --> c : y % 2 = 0 ∧ y ≤ 2305843009213693952
  --> ok : kr1 y 0 (kd1 y x) (kr1 y 0 x r) + ksb (kd1 y (kd1 y x)) 2305843009213693952 / 2 < 288230376151711744
  --> ⊢ RS y (kr1 y 0 (kd1 y x) (kr1 y 0 x r) + ksb (kd1 y (kd1 y x)) 2305843009213693952 / 2) h (↑g) (√v)⁻¹
  have e := (abs_sub_le (2^60) _ _).trans (add_le_add (le_of_eq (b := ((ksb (kd1 y (kd1 y x)) 2305843009213693952/2 : ℕ):ℝ))
    (by rw [← abs_dec, dec_sb, abs_sub_comm]; congr 2; norm_num [kdec])) b)
  --> e : |2 ^ 60 - 2 ^ 60 * (1 * (1 * (↑(h * h) * (↑g * ↑g))) * (kdec y / 2 ^ 60 * (kdec y / 2 ^ 60 * v)))| ≤ ↑(ksb (kd1 y (kd1 y x)) 2305843009213693952 / 2) + ↑(kr1 y 0 (kd1 y x) (kr1 y 0 x r))
  rw [add_comm, ← Nat.cast_add] at e
  --> e : … ≤ ↑(kr1 y 0 (kd1 y x) (kr1 y 0 x r) + … / 2)
  generalize kr1 y 0 _ _ + _ = R at *
  --> R : ℕ;  ok : R < 288230376151711744
  --> e : |2 ^ 60 - 2 ^ 60 * (1 * (1 * (↑(h * h) * (↑g * ↑g))) * (kdec y / 2 ^ 60 * (kdec y / 2 ^ 60 * v)))| ≤ ↑R
  --> ⊢ RS y R h (↑g) (√v)⁻¹
  have hy : 0 ≤ kdec y ∧ kdec y ≤ 2^60 := by rw [kdec, if_pos c.1]; norm_cast; /-> ⊢ 0 ≤ y / 2 ∧ y / 2 ≤ 2 ^ 60 -/ omega
  have ok : (R:ℝ) < 288230376151711744 := by exact_mod_cast ok
  unfold RS MS
  --> ⊢ |kdec y - 2 ^ 60 * ((↑h * ↑g)⁻¹ * (√v)⁻¹)| ≤ ↑R ∧ ↑h * ↑g ≠ 0
  generalize kdec y = Y at *
  --> Y : ℝ
  --> b : MS (kd1 y (kd1 y x)) (kr1 y 0 (kd1 y x) (kr1 y 0 x r)) (1 * (1 * (↑(h * h) * (↑g * ↑g)))) (Y / 2 ^ 60 * (Y / 2 ^ 60 * v))
  --> e : |2 ^ 60 - 2 ^ 60 * (1 * (1 * (↑(h * h) * (↑g * ↑g))) * (Y / 2 ^ 60 * (Y / 2 ^ 60 * v)))| ≤ ↑R
  --> hy : 0 ≤ Y ∧ Y ≤ 2 ^ 60  ⊢ |Y - 2 ^ 60 * ((↑h * ↑g)⁻¹ * (√v)⁻¹)| ≤ ↑R ∧ ↑h * ↑g ≠ 0
  have e := abs_le.1 e; push_cast at e
  --> e : -↑R ≤ 2 ^ 60 - 2 ^ 60 * (1 * (1 * (↑h * ↑h * (↑g * ↑g))) * (Y / 2 ^ 60 * (Y / 2 ^ 60 * v))) ∧ 2 ^ 60 - 2 ^ 60 * (1 * (1 * (↑h * ↑h * (↑g * ↑g))) * (Y / 2 ^ 60 * (Y / 2 ^ 60 * v))) ≤ ↑R
  have p : 0 < (Y*(h*g))^2*v := by linarith [e.2]
  have hv : 0 < v := pos_of_mul_pos_right p (sq_nonneg _)
  have hg : (h*g:ℝ) ≠ 0 := fun z => by simp [z] at p
  refine ⟨?_, hg⟩
  --> ⊢ |Y - 2 ^ 60 * ((↑h * ↑g)⁻¹ * (√v)⁻¹)| ≤ ↑R
  obtain ⟨z, hz⟩ : ∃ z, z = h*g*√v := ⟨_, rfl⟩
  have z0 : 0 < z := hz ▸ mul_pos (lt_of_le_of_ne (by positivity) hg.symm) (Real.sqrt_pos.2 hv)
  rw [← mul_inv, ← hz]
  --> ⊢ |Y - 2 ^ 60 * z⁻¹| ≤ ↑R
  obtain ⟨q, hq⟩ : ∃ q, q = Y*z/2^60 := ⟨_, rfl⟩
  have q2 : q^2 = (Y*(h*g))^2*v/2^120 := by rw [hq, hz]; /-> ⊢ (Y * (↑h * ↑g * √v) / 2 ^ 60) ^ 2 = (Y * (↑h * ↑g)) ^ 2 * v / 2 ^ 120 -/ linear_combination (Y*(h*g))^2/2^120 * Real.sq_sqrt hv.le
  have q0 : 0 ≤ q := by have := hy.1; rw [hq]; /-> this : 0 ≤ Y  ⊢ 0 ≤ Y * z / 2 ^ 60 -/ positivity
  have e2 : |q^2-1| ≤ (R:ℝ)/2^60 := by rw [abs_le]; /-> ⊢ -(↑R / 2 ^ 60) ≤ q ^ 2 - 1 ∧ q ^ 2 - 1 ≤ ↑R / 2 ^ 60 -/ constructor <;> linarith [e.1, e.2]
  have q1 : 4/5 ≤ q := by nlinarith [(abs_le.1 e2).1]
  have : |Y-2^60*z⁻¹| * (q*(q+1)) = Y*|q^2-1| := by
    rw [← abs_of_nonneg (by positivity : 0 ≤ q*(q+1)), ← abs_mul]; conv_rhs => rw [← abs_of_nonneg hy.1, ← abs_mul]
    --> ⊢ |(Y - 2 ^ 60 * z⁻¹) * (q * (q + 1))| = |Y * (q ^ 2 - 1)|
    congr 1; rw [hq]; field_simp; /-> ⊢ Y * (Y * z - 2 ^ 60) * (Y * z + 2 ^ 60) = Y * (Y ^ 2 * z ^ 2 - 2 ^ 120) -/ ring
  have h1 := mul_le_mul hy.2 e2 (abs_nonneg _) (by positivity)
  --> h1 : Y * |q ^ 2 - 1| ≤ 2 ^ 60 * (↑R / 2 ^ 60)
  have h2 := le_mul_of_one_le_right (abs_nonneg (Y-2^60*z⁻¹)) (by nlinarith only [q1] : 1 ≤ q*(q+1))
  --> h2 : |Y - 2 ^ 60 * z⁻¹| ≤ |Y - 2 ^ 60 * z⁻¹| * (q * (q + 1))
  linarith
theorem RS.div (a : RS y r' k s w) (b : MS x r (k*(s*t)) v) : MS (kd1 x y) (kr1 x r y r') t (v*w) :=
  (dot1 b a.1).cast (by obtain ⟨_, _⟩ := mul_ne_zero_iff.1 a.2; /-> left✝ : ↑k ≠ 0;  right✝ : s ≠ 0  ⊢ ↑k * (s * t) * (↑k * s)⁻¹ * (v * w) = t * (v * w) -/ field_simp)
theorem RS.nm (a : RS y r' k s w) (b : MS x r s v) : MS (kd1 x y) (kr1 x r y r') (k:ℝ)⁻¹ (v*w) :=
  (dot1 b a.1).cast (by obtain ⟨_, _⟩ := mul_ne_zero_iff.1 a.2; /-> left✝ : ↑k ≠ 0;  right✝ : s ≠ 0  ⊢ s * (↑k * s)⁻¹ * (v * w) = (↑k)⁻¹ * (v * w) -/ field_simp)
theorem RS.un (a : RS y r' k s w) (b : MS x r (t*(k:ℝ)⁻¹*(t*(k:ℝ)⁻¹)) v) : MS (kup x (k*k)) (r*(k*k)) (t*t) v :=
  (b.up _).cast (by obtain ⟨_, _⟩ := mul_ne_zero_iff.1 a.2; push_cast; /-> left✝ : ↑k ≠ 0;  right✝ : s ≠ 0  ⊢ ↑k * ↑k * (t * (↑k)⁻¹ * (t * (↑k)⁻¹)) * v = t * t * v -/ field_simp)
theorem RS.yy {g : ℕ} (a : RS y r k g w) (q m : ℕ) :
    MS (kd1 y (2*(g*k*q*(m*m)))) (kr1 y r (2*(g*k*q*(m*m))) 0) (mu m*mu m) (q*w) :=
  (dot1 a.1 (ms_self _)).cast (by obtain ⟨_, _⟩ := mul_ne_zero_iff.1 a.2; rw [dec_two, mu]; push_cast; /-> left✝ : ↑k ≠ 0;  right✝ : ↑g ≠ 0  ⊢ (↑k * ↑g)⁻¹ * 1 * (w * (↑g * ↑k * ↑q * (↑m * ↑m) / 2 ^ 60)) = ↑m / 2 ^ 30 * (↑m / 2 ^ 30) * (↑q * w) -/ field_simp)

open Real
def fA (c : ℝ) : ℝ := if c = 0 then 1 else arcsin c/c
theorem fA_abs (c : ℝ) : fA |c| = fA c := by
  rcases abs_choice c with h | h <;> simp [h, fA, neg_div_neg_eq]
theorem fA_mono {a b : ℝ} (h0 : 0 ≤ a) (h : a ≤ b) (h1 : b ≤ 1) : fA a ≤ fA b := …  -- left out, as it's proved elsewhere
theorem fA_one : fA 1 = π/2 := by simp [fA]
theorem fA_b {c : ℝ} (h0 : 0 ≤ c) (h1 : c ≤ 1) : 0 ≤ fA c ∧ fA c ≤ π/2 :=
  ⟨le_trans (by simp [fA]) (fA_mono le_rfl h0 h1), fA_one ▸ fA_mono h0 h1 le_rfl⟩
def pl (n : ℕ) (x : ℝ) : ℝ := kF n+(kF (n+1)+(kF (n+2)+(kF (n+3)+kF (n+4)*x)*x)*x)*x
theorem cell {n : ℕ} {c h x : ℝ} (ok : 0 < kcok n c h) (hh : 0 < h) (x0 : 0 ≤ x) (x1 : x ≤ 1) (hp : 0 < c+h*x) :
    |pl n x - 2^60*fA (c+h*x)| ≤ 256 := by
  unfold kcok at ok; dsimp only at ok
  --> ok : 0 < ↑(if 0 ≤ c ∧ c + h < 1 ∧ |c * ↑(kF n) / 1152921504606846976 - arcsin c| ≤ 256 / 1152921504606846976 * c ∧ |c * ↑(kF n) / 1152921504606846976 - arcsin c| + h * kcell n c h ≤ 256 / 1152921504606846976 * (c + h) then 1 else 0)
  have o : _ := by_contra fun n => ok.ne' (Nat.cast_eq_zero.2 (if_neg n))
  --> o : 0 ≤ c ∧ c + h < 1 ∧ |c * ↑(kF n) / 1152921504606846976 - arcsin c| ≤ 256 / 1152921504606846976 * c ∧ |c * ↑(kF n) / 1152921504606846976 - arcsin c| + h * kcell n c h ≤ 256 / 1152921504606846976 * (c + h)
  obtain ⟨c0, c1, e0, e1⟩ := o
  --> c0 : 0 ≤ c;  c1 : c + h < 1
  --> e0 : |c * ↑(kF n) / 1152921504606846976 - arcsin c| ≤ 256 / 1152921504606846976 * c
  --> e1 : |c * ↑(kF n) / 1152921504606846976 - arcsin c| + h * kcell n c h ≤ 256 / 1152921504606846976 * (c + h)
  let Q (x : ℝ) := ∑ i ∈ range 5, kq n c h i*x^i
  have key := norm_image_sub_le_of_norm_deriv_le_segment' (f := fun x => (c+h*x)*pl n x/2^60 - arcsin (c+h*x))
    (f' := fun x => h*(Q x - 1/√(1-(c+h*x)^2))) (a := 0) (b := 1) (C := h*kcell n c h) ?_ ?_ x ⟨x0, x1⟩
  --> key : ‖(c + h * x) * pl n x / 2 ^ 60 - arcsin (c + h * x) - ((c + h * 0) * pl n 0 / 2 ^ 60 - arcsin (c + h * 0))‖ ≤ h * kcell n c h * (x - 0)
  · have k2 := abs_sub_abs_le_abs_sub ((c+h*x)*pl n x/2^60 - arcsin (c+h*x)) (c*kF n/1152921504606846976 - arcsin c)
    --> k2 : |(c + h * x) * pl n x / 2 ^ 60 - arcsin (c + h * x)| - |c * ↑(kF n) / 1152921504606846976 - arcsin c| ≤ |(c + h * x) * pl n x / 2 ^ 60 - arcsin (c + h * x) - (c * ↑(kF n) / 1152921504606846976 - arcsin c)|
    rw [show (c+h*0)*pl n 0/2^60 = c*kF n/1152921504606846976 by norm_num [pl]] at key
    --> key : ‖… - (c * ↑(kF n) / 1152921504606846976 - arcsin (c + h * 0))‖ ≤ h * kcell n c h * (x - 0)
    simp only [norm_eq_abs, mul_zero, add_zero, sub_zero] at key
    --> key : |… - (c * ↑(kF n) / 1152921504606846976 - arcsin c)| ≤ h * kcell n c h * x
    have : |(c+h*x)*pl n x/2^60 - arcsin (c+h*x)| ≤ 256/2^60*(c+h*x) := by
      linarith [mul_le_mul_of_nonneg_left e1 x0, mul_le_mul_of_nonneg_left e0 (sub_nonneg.2 x1)]
    rw [fA, if_neg hp.ne', show pl n x - 2^60*(arcsin (c+h*x)/(c+h*x)) = ((c+h*x)*pl n x/2^60 - arcsin (c+h*x))/((c+h*x)/2^60) by field_simp,
      abs_div, abs_of_pos (by positivity : 0 < (c+h*x)/2^60), div_le_iff₀ (by positivity)]
    --> ⊢ |(c + h * x) * pl n x / 2 ^ 60 - arcsin (c + h * x)| ≤ 256 * ((c + h * x) / 2 ^ 60)
    linarith
  --> ⊢ ∀ x ∈ Set.Icc 0 1, HasDerivWithinAt (fun x => (c + h * x) * pl n x / 2 ^ 60 - arcsin (c + h * x)) (h * (Q x - 1 / √(1 - (c + h * x) ^ 2))) (Set.Icc 0 1) x
  · rintro z ⟨z0, z1⟩
    --> z : ℝ;  z0 : 0 ≤ z;  z1 : z ≤ 1
    --> ⊢ HasDerivWithinAt … (h * (Q z - 1 / √(1 - (c + h * z) ^ 2))) (Set.Icc 0 1) z
    have i := hasDerivAt_id' z
    --> i : HasDerivAt (fun x => x) 1 z
    have l := (i.const_mul h).const_add c
    --> l : HasDerivAt (fun x => c + h * x) (h * 1) z
    have p := (((((((i.const_mul (kF (n+4):ℝ)).const_add (kF (n+3):ℝ)).fun_mul i).const_add (kF (n+2):ℝ)).fun_mul i).const_add (kF (n+1):ℝ)).fun_mul i).const_add (kF n:ℝ)
    --> p : HasDerivAt (fun x => ↑(kF n) + (↑(kF (n + 1)) + (↑(kF (n + 2)) + (↑(kF (n + 3)) + ↑(kF (n + 4)) * x) * x) * x) * x) (((↑(kF (n + 4)) * 1 * z + (↑(kF (n + 3)) + ↑(kF (n + 4)) * z) * 1) * z + (↑(kF (n + 2)) + (↑(kF (n + 3)) + ↑(kF (n + 4)) * z) * z) * 1) * z + (↑(kF (n + 1)) + (↑(kF (n + 2)) + (↑(kF (n + 3)) + ↑(kF (n + 4)) * z) * z) * z) * 1) z
    refine ((((l.fun_mul p).div_const (2^60)).fun_sub ((hasDerivAt_arcsin (by nlinarith) (by nlinarith)).comp z l)).congr_deriv ?_).hasDerivWithinAt
    generalize 1/√(1-(c+h*z)^2) = u
    --> u : ℝ
    --> ⊢ (h * 1 * (↑(kF n) + (↑(kF (n + 1)) + (↑(kF (n + 2)) + (↑(kF (n + 3)) + ↑(kF (n + 4)) * z) * z) * z) * z) + (c + h * z) * (((↑(kF (n + 4)) * 1 * z + (↑(kF (n + 3)) + ↑(kF (n + 4)) * z) * 1) * z + (↑(kF (n + 2)) + (↑(kF (n + 3)) + ↑(kF (n + 4)) * z) * z) * 1) * z + (↑(kF (n + 1)) + (↑(kF (n + 2)) + (↑(kF (n + 3)) + ↑(kF (n + 4)) * z) * z) * z) * 1)) / 2 ^ 60 - u * (h * 1) = h * (Q z - u)
    simp [Q, sum_range_succ, kq, add_assoc]; field_simp; ring
  --> ⊢ ∀ x ∈ Set.Ico 0 1, ‖h * (Q x - 1 / √(1 - (c + h * x) ^ 2))‖ ≤ h * kcell n c h
  · rintro z ⟨z0, z1⟩
    --> z : ℝ;  z0 : 0 ≤ z;  z1 : z < 1  ⊢ ‖h * (Q z - 1 / √(1 - (c + h * z) ^ 2))‖ ≤ h * kcell n c h
    rw [norm_mul, norm_of_nonneg hh.le, norm_eq_abs]; gcongr
    --> ⊢ |Q z - 1 / √(1 - (c + h * z) ^ 2)| ≤ kcell n c h
    have d1 : 0 < 1-(c+h)^2 := by nlinarith
    have d2 : 1-(c+h)^2 ≤ 1-(c+h*z)^2 := by gcongr; /-> ⊢ h * z ≤ h -/ nlinarith
    have s0 := sqrt_pos.2 (d1.trans_le d2)
    --> s0 : 0 < √(1 - (c + h * z) ^ 2)
    have s2 := sq_sqrt (d1.le.trans d2)
    --> s2 : √(1 - (c + h * z) ^ 2) ^ 2 = 1 - (c + h * z) ^ 2
    have s3 := sqrt_le_sqrt d2
    --> s3 : √(1 - (c + h) ^ 2) ≤ √(1 - (c + h * z) ^ 2)
    generalize √(1-(c+h*z)^2) = S at *
    --> S : ℝ;  s0 : 0 < S;  s2 : S ^ 2 = 1 - (c + h * z) ^ 2;  s3 : √(1 - (c + h) ^ 2) ≤ S
    --> ⊢ |Q z - 1 / S| ≤ kcell n c h
    have Q0 : 0 ≤ Q z := sum_nonneg fun i _ => by unfold kq; /-> i : ℕ;  x✝ : i ∈ range 5  ⊢ 0 ≤ (↑i + 1) * (↑(kF (n + i)) + if i < 4 then c / h * ↑(kF (n + i + 1)) else 0) / 1152921504606846976 * z ^ i -/ split_ifs <;> positivity
    unfold kcell; extract_lets q s
    --> q s : ℕ → ℝ
    --> ⊢ |Q z - 1 / S| ≤ (∑ m ∈ range 11, |(s m * (1 - c * c) - if m = 0 then 1 else 2 * c * h * s (m - 1)) - if m < 2 then 0 else h * h * s (m - 2)|) / √(1 - (c + h) ^ 2)
    rw [sub_div' s0.ne', abs_div, abs_of_pos s0]
    --> ⊢ |Q z * S - 1| / S ≤ …
    refine div_le_div₀ (by positivity) ?_ (sqrt_pos.2 d1) s3
    --> ⊢ |Q z * S - 1| ≤ ∑ m ∈ range 11, …
    have e : (Q z*S-1)*(Q z*S+1) = ∑ m ∈ range 11, (s m*(1-c*c)-(if m=0 then 1 else 2*c*h*s (m-1))-(if m<2 then 0 else h*h*s (m-2)))*z^m := by
      rw [show (Q z*S-1)*(Q z*S+1) = Q z^2*S^2-1 by ring, s2]
      --> ⊢ Q z ^ 2 * (1 - (c + h * z) ^ 2) - 1 = …
      simp [Q, s, q, sum_range_succ]; ring
    refine (le_mul_of_one_le_right (abs_nonneg _) (le_abs.2 (.inl (by nlinarith : 1 ≤ Q z*S+1)))).trans ?_
    --> ⊢ |Q z * S - 1| * |Q z * S + 1| ≤ …
    rw [← abs_mul, e]
    --> ⊢ |∑ m ∈ range 11, (… - …) * z ^ m| ≤ ∑ m ∈ range 11, |(s m * (1 - c * c) - if m = 0 then 1 else 2 * c * h * s (m - 1)) - if m < 2 then 0 else h * h * s (m - 2)|
    refine (abs_sum_le_sum_abs _ _).trans (sum_le_sum fun m _ => ?_)
    --> m : ℕ;  x✝ : m ∈ range 11
    --> ⊢ |((s m * (1 - c * c) - if m = 0 then 1 else 2 * c * h * s (m - 1)) - if m < 2 then 0 else h * h * s (m - 2)) * z ^ m| ≤ |(s m * (1 - c * c) - if m = 0 then 1 else 2 * c * h * s (m - 1)) - if m < 2 then 0 else h * h * s (m - 2)|
    rw [abs_mul]; /-> ⊢ … * |z ^ m| ≤ |(s m * (1 - c * c) - if m = 0 then 1 else 2 * c * h * s (m - 1)) - if m < 2 then 0 else h * h * s (m - 2)| -/ exact mul_le_of_le_one_right (abs_nonneg _) (by rw [abs_of_nonneg (by positivity)]; /-> ⊢ z ^ m ≤ 1 -/ exact pow_le_one₀ z0 z1.le)
theorem pl_b (n : ℕ) (h : x ≤ 2^48) : (kpl n x:ℝ) ≤ pl n (x/2^48) ∧ pl n (x/2^48) ≤ kpl n x+8 := by
  have h : (x:ℝ) ≤ 2^48 := by exact_mod_cast h
  have st {a k m : ℕ} {A e : ℝ} (g : a ≤ A ∧ A ≤ a+e) (hm : (m:ℝ)*2^48 ≤ a*x ∧ (a*x:ℝ) ≤ (m+2)*2^48) :
      (k+m:ℕ) ≤ k+A*(x/2^48) ∧ k+A*(x/2^48) ≤ (k+m:ℕ)+(e+2) := by
    push_cast; /-> ⊢ ↑k + ↑m ≤ ↑k + A * (↑x / 2 ^ 48) ∧ ↑k + A * (↑x / 2 ^ 48) ≤ ↑k + ↑m + (e + 2) -/ constructor <;> nlinarith [g.1, g.2, hm.1, hm.2, x.cast_nonneg (α := ℝ)]
  have m2 (a : ℕ) : let m := (a*(x/16777216)+a*(x%16777216)/16777216)/16777216; (m:ℝ)*2^48 ≤ a*x ∧ (a*x:ℝ) ≤ (m+2)*2^48 := by
    have : a*x = 16777216*(a*(x/16777216))+a*(x%16777216) := by linear_combination a*(Nat.div_add_mod x 16777216).symm
    dsimp only; norm_cast; /-> ⊢ … * 2 ^ 48 ≤ a * x ∧ a * x ≤ ((a * (x / 16777216) + a * (x % 16777216) / 16777216) / 16777216 + 2) * 2 ^ 48 -/ omega
  have m3 (a : ℕ) := mmg a x (B := 16777216) (by norm_num)
  --> m3 : ∀ (a : ℕ), have m := a / 16777216 * (x / 16777216) + (a / 16777216 * (x % 16777216) + a % 16777216 * (x / 16777216)) / 16777216; ↑m * (↑16777216 * ↑16777216) ≤ ↑a * ↑x ∧ ↑a * ↑x ≤ (↑m + 2) * (↑16777216 * ↑16777216)
  rw [show ((16777216:ℕ)*(16777216:ℕ):ℝ) = 2^48 by norm_num] at m3
  --> m3 : ∀ (a : ℕ), have m := …; ↑m * 2 ^ 48 ≤ ↑a * ↑x ∧ ↑a * ↑x ≤ (↑m + 2) * 2 ^ 48
  have s1 := st (a := kF (n+4)) (k := kF (n+3)) (m := kF (n+4)*x/281474976710656) (e := 0) ⟨le_rfl, by simp⟩ (by norm_cast; /-> ⊢ kF (n + 4) * x / 281474976710656 * 2 ^ 48 ≤ kF (n + 4) * x ∧ kF (n + 4) * x ≤ (kF (n + 4) * x / 281474976710656 + 2) * 2 ^ 48 -/ omega)
  --> s1 : ↑(kF (n + 3) + kF (n + 4) * x / 281474976710656) ≤ ↑(kF (n + 3)) + ↑(kF (n + 4)) * (↑x / 2 ^ 48) ∧ ↑(kF (n + 3)) + ↑(kF (n + 4)) * (↑x / 2 ^ 48) ≤ ↑(kF (n + 3) + kF (n + 4) * x / 281474976710656) + (0 + 2)
  rw [show (8:ℝ) = 0+2+2+2+2 by norm_num]
  --> ⊢ ↑(kpl n x) ≤ pl n (↑x / 2 ^ 48) ∧ pl n (↑x / 2 ^ 48) ≤ ↑(kpl n x) + (0 + 2 + 2 + 2 + 2)
  exact st (k := kF n) (st (k := kF (n+1)) (st (k := kF (n+2)) s1 (m2 _)) (m2 _)) (m3 _)
theorem fa_b (F : Ball.Facts) (c f : ℕ) {z : ℝ} (z0 : 0 ≤ z) (z1 : z ≤ 1) (h : 0 ≤ sg f*(c-2^60*z)) :
    0 ≤ sg f*(kfa c f - 2^60*fA z) := by
  obtain ⟨⟨p1, p2, -⟩, ⟨k0, -⟩, F⟩ : _ ∧ (_ ∧ True) ∧ _ := ⟨F.1, ⟨F.2.2, trivial⟩, F.2.1⟩
  --> p1 : 1811004864519280710 ≤ π / 2 * 1152921504606846976
  --> p2 : π / 2 * 1152921504606846976 ≤ 1811004864519280711
  --> F : ∀ k < 31, ∀ i < 4096, i < 1024 ∨ 0 < kcok ((k * 4096 + i) * 5) (1 - (↑i + 1) / (4096 * 4 ^ k)) (1 / (4096 * 4 ^ k))
  --> k0 : kF 20475 = 1152921504606846976 ∧ True
  have fb := fA_b z0 z1
  --> fb : 0 ≤ fA z ∧ fA z ≤ π / 2
  unfold kfa; extract_lets w k v i
  --> w k v i : ℕ
  --> ⊢ 0 ≤ sg f * (↑(if w = 0 then if f = 0 then 1811004864519280711 else 1811004864519280710 else if k < 31 ∧ 1024 ≤ i ∧ i < 4096 then (kpl ((k * 4096 + i) * 5) ((i + 1) * 281474976710656 - v) + if f = 0 then 528 else 0) - 264 else if f = 0 then 1811004864519280711 else 0) - 2 ^ 60 * fA z)
  by_cases hw : w = 0
  --> hw : w = 0
  · have : (2:ℝ)^60 ≤ c := le_trans (by norm_num) (Nat.cast_le.2 (by omega : 1152921504606846976 ≤ c))
    rw [if_pos hw]; unfold sg at *; split_ifs at h ⊢ <;> push_cast
    --> h✝ : f = 0;  h : 0 ≤ 1 * (↑c - 2 ^ 60 * z)  ⊢ 0 ≤ 1 * (1811004864519280711 - 2 ^ 60 * fA z)
    · linarith [fb.2]
    --> h✝ : ¬f = 0;  h : 0 ≤ -1 * (↑c - 2 ^ 60 * z)  ⊢ 0 ≤ -1 * (1811004864519280710 - 2 ^ 60 * fA z)
    · rw [show z = 1 by linarith, fA_one]; /-> ⊢ 0 ≤ -1 * (1811004864519280710 - 2 ^ 60 * (π / 2)) -/ linarith
  --> hw : ¬w = 0
  rw [if_neg hw]
  --> ⊢ 0 ≤ sg f * (↑(if k < 31 ∧ 1024 ≤ i ∧ i < 4096 then … else …) - 2 ^ 60 * fA z)
  by_cases g : k < 31 ∧ 1024 ≤ i ∧ i < 4096
  swap
  --> g : ¬(k < 31 ∧ 1024 ≤ i ∧ i < 4096)
  · rw [if_neg g]; unfold sg; /-> ⊢ 0 ≤ (if f = 0 then 1 else -1) * (↑(if f = 0 then 1811004864519280711 else 0) - 2 ^ 60 * fA z) -/ split_ifs <;> push_cast <;> linarith [fb.1, fb.2]
  --> g : k < 31 ∧ 1024 ≤ i ∧ i < 4096
  rw [if_pos g]
  --> ⊢ 0 ≤ sg f * (↑(… - 264) - 2 ^ 60 * fA z)
  have hv : v = w*4^k := by simp only [v]; /-> ⊢ (if k = 0 then w else w * 4 ^ k) = w * 4 ^ k -/ split_ifs with e <;> simp [e]
  have hx : (i+1)*281474976710656-v ≤ 2^48 := by omega
  have c1 : (c:ℝ) ≤ 2^60 := (Nat.cast_le.2 (by omega : c ≤ 1152921504606846976)).trans (by norm_num)
  have P := pl_b ((k*4096+i)*5) hx
  --> P : ↑(kpl ((k * 4096 + i) * 5) ((i + 1) * 281474976710656 - v)) ≤ pl ((k * 4096 + i) * 5) (↑((i + 1) * 281474976710656 - v) / 2 ^ 48) ∧ pl ((k * 4096 + i) * 5) (↑((i + 1) * 281474976710656 - v) / 2 ^ 48) ≤ ↑(kpl ((k * 4096 + i) * 5) ((i + 1) * 281474976710656 - v)) + 8
  have K : |pl ((k*4096+i)*5) (((i+1)*281474976710656-v : ℕ)/2^48) - 2^60*fA (c/2^60)| ≤ 256 := by
    by_cases c0 : c = 0
    --> c0 : c = 0
    · have hw : w = 1152921504606846976 := by omega
      have hk : k = 0 := if_pos (by omega)
      rw [hk, hw] at hv
      --> hv : v = 1152921504606846976 * 4 ^ 0
      have hi : i = 4095 := by omega
      rw [hi, hv, hk, c0]; /-> ⊢ |pl ((0 * 4096 + 4095) * 5) (↑((4095 + 1) * 281474976710656 - 1152921504606846976 * 4 ^ 0) / 2 ^ 48) - 2 ^ 60 * fA (↑0 / 2 ^ 60)| ≤ 256 -/ norm_num [pl, fA, k0]
    --> c0 : ¬c = 0
    have e : 1-((i:ℝ)+1)/(4096*4^k) + 1/(4096*4^k)*(((i+1)*281474976710656-v : ℕ)/2^48) = c/2^60 := by
      rw [Nat.cast_sub (by omega), hv]; push_cast; rw [Nat.cast_sub (by omega : c ≤ 1152921504606846976)]; push_cast; field_simp; /-> ⊢ 2 ^ 12 * ((4096 * 4 ^ k - (↑i + 1)) * 2 ^ 48 + ((↑i + 1) * 281474976710656 - 4 ^ k * (1152921504606846976 - ↑c))) = 4096 * 4 ^ k * ↑c -/ ring
    rw [← e]
    --> ⊢ |… - 2 ^ 60 * fA (1 - (↑i + 1) / (4096 * 4 ^ k) + 1 / (4096 * 4 ^ k) * (↑((i + 1) * 281474976710656 - v) / 2 ^ 48))| ≤ 256
    exact cell ((F k g.1 i g.2.2).resolve_left (by omega)) (by positivity) (by positivity)
      ((div_le_one (by positivity)).2 ((Nat.cast_le.2 hx).trans (by norm_num))) (by rw [e]; /-> ⊢ 0 < ↑c / 2 ^ 60 -/ positivity)
  have K := abs_le.1 K
  --> K : -256 ≤ … ∧ pl ((k * 4096 + i) * 5) (↑((i + 1) * 281474976710656 - v) / 2 ^ 48) - 2 ^ 60 * fA (↑c / 2 ^ 60) ≤ 256
  generalize kpl _ _ = Y at *
  --> Y : ℕ;  P : ↑Y ≤ … ∧ … ≤ ↑Y + 8
  --> ⊢ 0 ≤ sg f * (↑((Y + if f = 0 then 528 else 0) - 264) - 2 ^ 60 * fA z)
  unfold sg at *; split_ifs at h ⊢
  --> h✝ : f = 0;  h : 0 ≤ 1 * (↑c - 2 ^ 60 * z)  ⊢ 0 ≤ 1 * (↑(Y + 528 - 264) - 2 ^ 60 * fA z)
  · rw [show Y+528-264 = Y+264 by omega]; push_cast
    --> ⊢ 0 ≤ 1 * (↑Y + 264 - 2 ^ 60 * fA z)
    linarith [fA_mono z0 (by linarith : z ≤ c/2^60) (by linarith), K.1, P.2]
  --> h✝ : ¬f = 0;  h : 0 ≤ -1 * (↑c - 2 ^ 60 * z)  ⊢ 0 ≤ -1 * (↑(Y + 0 - 264) - 2 ^ 60 * fA z)
  · rcases le_total Y 264 with y | y
    --> y : Y ≤ 264
    · rw [show Y+0-264 = 0 by omega]; push_cast; /-> ⊢ 0 ≤ -1 * (0 - 2 ^ 60 * fA z) -/ linarith [fb.1]
    --> y : 264 ≤ Y
    rw [add_zero, Nat.cast_sub y]; push_cast
    --> ⊢ 0 ≤ -1 * (↑Y - 264 - 2 ^ 60 * fA z)
    linarith [fA_mono (by positivity) (by linarith : c/2^60 ≤ z) z1, K.2, P.1]
end Ti
end
end

-- Module Dot
section
noncomputable section
open Numerics Finset
namespace Ti
theorem dot2 {x0 r0 y0 s0 x1 r1 y1 s1 : ℕ} {s t a0 b0 a1 b1 : ℝ} (h0 : MS x0 r0 s a0) (g0 : MS y0 s0 t b0) (h1 : MS x1 r1 s a1) (g1 : MS y1 s1 t b1) :
  MS (kd2 x0 y0 x1 y1) (kr2 x0 r0 y0 s0 x1 r1 y1 s1) (s*t) (a0*b0+a1*b1) := ((h0.term g0).add (h1.term g1)).fin
theorem dot3 {x0 r0 y0 s0 x1 r1 y1 s1 x2 r2 y2 s2 : ℕ} {s t a0 b0 a1 b1 a2 b2 : ℝ} (h0 : MS x0 r0 s a0) (g0 : MS y0 s0 t b0) (h1 : MS x1 r1 s a1) (g1 : MS y1 s1 t b1) (h2 : MS x2 r2 s a2) (g2 : MS y2 s2 t b2) :
  MS (kd3 x0 y0 x1 y1 x2 y2) (kr3 x0 r0 y0 s0 x1 r1 y1 s1 x2 r2 y2 s2) (s*t) (a0*b0+a1*b1+a2*b2) := (((h0.term g0).add (h1.term g1)).add (h2.term g2)).fin
theorem dot4 {x0 r0 y0 s0 x1 r1 y1 s1 x2 r2 y2 s2 x3 r3 y3 s3 : ℕ} {s t a0 b0 a1 b1 a2 b2 a3 b3 : ℝ} (h0 : MS x0 r0 s a0) (g0 : MS y0 s0 t b0) (h1 : MS x1 r1 s a1) (g1 : MS y1 s1 t b1) (h2 : MS x2 r2 s a2) (g2 : MS y2 s2 t b2) (h3 : MS x3 r3 s a3) (g3 : MS y3 s3 t b3) :
  MS (kd4 x0 y0 x1 y1 x2 y2 x3 y3) (kr4 x0 r0 y0 s0 x1 r1 y1 s1 x2 r2 y2 s2 x3 r3 y3 s3) (s*t) (a0*b0+a1*b1+a2*b2+a3*b3) := ((((h0.term g0).add (h1.term g1)).add (h2.term g2)).add (h3.term g3)).fin
end Ti
end
end

-- Module Spec
section
noncomputable section
open Numerics Finset Matrix
namespace Ti
abbrev M4 := Matrix (Fin 4) (Fin 4) ℝ
abbrev V4 := Fin 4 → ℝ
section
variable (C a b : M4) (α β : V4) (u v : ℕ)
def cl0 := (√(C 0 0))⁻¹
def cL10 := C 1 0*cl0 C
def cL20 := C 2 0*cl0 C
def cL30 := C 3 0*cl0 C
def cl1 := (√(C 1 1-cL10 C*cL10 C))⁻¹
def cL21 := (C 2 1-cL10 C*cL20 C)*cl1 C
def cL31 := (C 3 1-cL10 C*cL30 C)*cl1 C
def cl2 := (√(C 2 2-(cL20 C*cL20 C+cL21 C*cL21 C)))⁻¹
def cL32 := (C 3 2-(cL20 C*cL30 C+cL21 C*cL31 C))*cl2 C
def cl3 := (√(C 3 3-(cL30 C*cL30 C+cL31 C*cL31 C+cL32 C*cL32 C)))⁻¹
def fs0 := α 0*cl0 C
def fs1 := (α 1-cL10 C*fs0 C α)*cl1 C
def fs2 := (α 2-(cL20 C*fs0 C α+cL21 C*fs1 C α))*cl2 C
def fs3 := (α 3-(cL30 C*fs0 C α+cL31 C*fs1 C α+cL32 C*fs2 C α))*cl3 C
def cK := fs0 C α*fs0 C β+fs1 C α*fs1 C β+fs2 C α*fs2 C β+fs3 C α*fs3 C β
def ev (j : Fin 4) : V4 := Pi.single j 1
theorem fs_zero : fs0 C (ev 1) = 0 ∧ fs0 C (ev 2) = 0 ∧ fs0 C (ev 3) = 0 ∧ fs1 C (ev 2) = 0 ∧ fs1 C (ev 3) = 0 ∧ fs2 C (ev 3) = 0 := by
  simp [fs0, fs1, fs2, ev]
def ch : V4 := if u < 4 then ev (Fin.ofNat 4 u) else ev (Fin.ofNat 4 (kU u)) - ev (Fin.ofNat 4 (kV u))
def al : V4 := a *ᵥ ch u
def ss := ch u ⬝ᵥ al a u
def sl := (√(ss a u-cK C (al a u) (al a u)))⁻¹
def sS := (cl0 C*cl1 C*cl2 C*cl3 C)^3
def kk (i j : Fin 4) := cK C (ev i) (ev j)
def sT := 3*(kk C 0 0+kk C 1 1+kk C 2 2+kk C 3 3)
def sKK := (kk C 0 0*kk C 0 0+kk C 1 1*kk C 1 1+kk C 2 2*kk C 2 2+kk C 3 3*kk C 3 3)+
  2*((kk C 1 0*kk C 1 0+kk C 2 0*kk C 2 0+kk C 2 1*kk C 2 1)+(kk C 3 0*kk C 3 0+kk C 3 1*kk C 3 1+kk C 3 2*kk C 3 2))
def sz (j : Fin 4) := cK C (ev j) (al a u)*sl C a u
def szz := sz C a u 0*sz C a u 0+sz C a u 1*sz C a u 1+sz C a u 2*sz C a u 2+sz C a u 3*sz C a u 3
def kap := 2/√Real.pi
def qq : ℝ := if u < 4 then -22 else 1
theorem sum10 (f : ℕ → ℝ) : ∑ u ∈ range 10, qq u*f u = -22*(f 0+f 1+f 2+f 3)+f 4+f 5+f 6+f 7+f 8+f 9 := by
  simp [sum_range_succ, qq]; /-> ⊢ -(22 * f 0) + -(22 * f 1) + -(22 * f 2) + -(22 * f 3) = -(22 * (f 0 + f 1 + f 2 + f 3)) -/ ring
def sV := kap*∑ u ∈ range 10, qq u*sl C a u
def sD := kap*∑ u ∈ range 10, qq u*(sl C a u*szz C a u)
def sc := cK C (al a u) (al b v)*(sl C a u*sl C b v)
def sR := ∑ v ∈ range 10, qq v*(sl C b v*fA (sc C a b u v))
def sVV := kap*kap*∑ u ∈ range 10, qq u*(sl C a u*sR C a b u)
def sHH := sT C*(sT C+sV C a+sV C b)+6*sKK C+(sD C a+sD C b)+sVV C a b
theorem y_nonneg (m q : ℕ) : 0 ≤ mu m*mu m*(q*sl C a u) := by unfold mu sl; /-> ⊢ 0 ≤ ↑m / 2 ^ 30 * (↑m / 2 ^ 30) * (↑q * (√(ss a u - cK C (al a u) (al a u)))⁻¹) -/ positivity
theorem sS_nonneg : 0 ≤ ((u:ℝ)^3)⁻¹*sS C := by unfold sS cl0 cl1 cl2 cl3; /-> ⊢ 0 ≤ (↑u ^ 3)⁻¹ * ((√(C 0 0))⁻¹ * (√(C 1 1 - cL10 C * cL10 C))⁻¹ * (√(C 2 2 - (cL20 C * cL20 C + cL21 C * cL21 C)))⁻¹ * (√(C 3 3 - (cL30 C * cL30 C + cL31 C * cL31 C + cL32 C * cL32 C)))⁻¹) ^ 3 -/ positivity
end
structure Good (n : ℕ) (a : M4) : Prop where
  ent : ∀ k j : Fin 4, MS (kT n (4*k.1+j.1)) 0 1 (a k j)
  al : ∀ u < 10, ∀ k : Fin 4, MS (kT n (18+6*u+k.1)) 0 (kT n (16+6*u)) (al a u k)
  ss : ∀ u < 10, MS (kT n (17+6*u)) 0 (kT n (16+6*u)*kT n (16+6*u)) (ss a u)
theorem good {n : ℕ} {a : M4} (h : ∀ k j : Fin 4, MS (kA n k j) 0 1 (a k j)) : Good n a := by
  have A (u : ℕ) (hu : u < 10) (k : Fin 4) : MS (kAl n u k) 0 1 (al a u k) := by
    have : kU u < 4 ∧ kV u < 4 := by revert u; /-> ⊢ ∀ u < 10, kU u < 4 ∧ kV u < 4 -/ decide
    have g (j : ℕ) (hj : j < 4) := Fin.val_ofNat 4 j ▸ h k (Fin.ofNat 4 j)
    --> g : ∀ j < 4, MS (kA n (↑k) (j % 4)) 0 1 (a k (Fin.ofNat 4 j))
    unfold kAl al ch ev; split_ifs with c
    --> c : u < 4  ⊢ MS (kA n (↑k) u) 0 1 ((a *ᵥ Pi.single (Fin.ofNat 4 u) 1) k)
    · have := g u c; rw [Nat.mod_eq_of_lt c] at this; /-> this : MS (kA n (↑k) u) 0 1 (a k (Fin.ofNat 4 u)) -/ simpa using this
    --> c : ¬u < 4
    --> ⊢ MS (ksb (kA n (↑k) (kU u)) (kA n (↑k) (kV u))) 0 1 ((a *ᵥ (Pi.single (Fin.ofNat 4 (kU u)) 1 - Pi.single (Fin.ofNat 4 (kV u)) 1)) k)
    · have e := (g _ this.1).sb (g _ this.2); rw [Nat.mod_eq_of_lt this.1, Nat.mod_eq_of_lt this.2] at e
      --> e : MS (ksb (kA n (↑k) (kU u)) (kA n (↑k) (kV u))) (0 + 0) 1 (a k (Fin.ofNat 4 (kU u)) - a k (Fin.ofNat 4 (kV u)))
      simpa [mulVec_sub] using e
  have T (u k : ℕ) (hk : k < 6) : ¬ 16+6*u+k < 16 ∧ (16+6*u+k-16)/6 = u ∧ (16+6*u+k-16)%6 = k := by omega
  refine ⟨fun k j => ?_, fun u hu k => ?_, fun u hu => ?_⟩
  --> k j : Fin 4  ⊢ MS (kT n (4 * ↑k + ↑j)) 0 1 (a k j)
  · simp only [kT]; rw [if_pos (by omega), show (4*k.1+j.1)/4 = k by omega, show (4*k.1+j.1)%4 = j by omega]; /-> ⊢ MS (kA n ↑k ↑j) 0 1 (a k j) -/ exact h k j
  --> u : ℕ;  hu : u < 10;  k : Fin 4  ⊢ MS (kT n (18 + 6 * u + ↑k)) 0 (↑(kT n (16 + 6 * u))) (al a u k)
  · have : kT n (18+6*u+k) = kup (kAl n u k) (kT n (16+6*u+0)) := by
      rw [show 18+6*u+k = 16+6*u+(k+2) by omega]; simp only [kT, T u (k+2) (by omega), T u 0 (by omega)]; simp
    rw [this]; /-> ⊢ MS (kup (kAl n u ↑k) (kT n (16 + 6 * u + 0))) 0 (↑(kT n (16 + 6 * u))) (al a u k) -/ exact ((A u hu k).up0 _).cast (by simp)
  --> u : ℕ;  hu : u < 10
  --> ⊢ MS (kT n (17 + 6 * u)) 0 (↑(kT n (16 + 6 * u)) * ↑(kT n (16 + 6 * u))) (ss a u)
  · have : kT n (17+6*u) = kup (if u<4 then kAl n u u else ksb (kAl n u (kU u)) (kAl n u (kV u))) (kT n (16+6*u+0)*kT n (16+6*u+0)) := by
      rw [show 17+6*u = 16+6*u+1 by omega]; simp only [kT, T u 1 (by omega), T u 0 (by omega)]; simp
    rw [this]; refine (MS.up0 (s := 1) (v := ss a u) ?_ _).cast (by simp)
    --> ⊢ MS (if u < 4 then kAl n u u else ksb (kAl n u (kU u)) (kAl n u (kV u))) 0 1 (ss a u)
    have : kU u < 4 ∧ kV u < 4 := by clear this; revert u; decide
    have g (j : ℕ) (hj : j < 4) : MS (kAl n u j) 0 1 (al a u (Fin.ofNat 4 j)) := by
      have := A u hu (Fin.ofNat 4 j); /-> this : MS (kAl n u ↑(Fin.ofNat 4 j)) 0 1 (al a u (Fin.ofNat 4 j)) -/ rwa [Fin.val_ofNat, Nat.mod_eq_of_lt hj] at this
    unfold ss ch ev; split_ifs with c
    --> c : u < 4  ⊢ MS (kAl n u u) 0 1 (Pi.single (Fin.ofNat 4 u) 1 ⬝ᵥ al a u)
    · simpa using g u c
    --> c : ¬u < 4
    --> ⊢ MS (ksb (kAl n u (kU u)) (kAl n u (kV u))) 0 1 ((Pi.single (Fin.ofNat 4 (kU u)) 1 - Pi.single (Fin.ofNat 4 (kV u)) 1) ⬝ᵥ al a u)
    · simpa using (g _ this.1).sb (g _ this.2)
structure KH (I J t : ℕ) (A B D : M4) (T : ℝ) : Prop where
  F : Ball.Facts
  a : Good I A
  b : Good J B
  tau : MS (2*t) 0 1 T
  C : D = A+B+T • 1
  le : ∀ u < 10, ∀ v < 10, |sc D A B u v| ≤ 1
  one : t = 0 → ∀ u < 10, sc D A B u u = 1
variable {I J t f x y r : ℕ} {a b C : M4} {T s s' v w l l' : ℝ} {α : V4}
theorem KH.kap (h : KH I J t a b C T) : MS 2601865214189558306 1 1 kap := by
  have := h.F.1.2.2; norm_num [MS, kdec, Ti.kap] at this ⊢; /-> this : |1300932607094779153 - 1152921504606846976 * (2 / √Real.pi)| ≤ 1  ⊢ |1300932607094779153 - 1152921504606846976 * (2 / √Real.pi)| ≤ 1 -/ exact this
theorem One.om (h : One f x s v) (g : MS y r s' w) (p : 0 ≤ s'*w) : One f (kom x y r f) (s*s') (v*w) := by
  have := (dot1 (ms_self x) g).bd f
  --> this : One f (kbd (kd1 x y) (kr1 x 0 y r) f) (1 * s') (kdec x / 2 ^ 60 * w)
  have b := mul_nonneg h p
  --> b : 0 ≤ sg f * (kdec x - 2 ^ 60 * (s * v)) * (s' * w)
  unfold One kom at *; /-> h : 0 ≤ sg f * (kdec x - 2 ^ 60 * (s * v));  this : 0 ≤ sg f * (kdec (kbd (kd1 x y) (kr1 x 0 y r) f) - 2 ^ 60 * (1 * s' * (kdec x / 2 ^ 60 * w)))  ⊢ 0 ≤ sg f * (kdec (kbd (kd1 x y) (kr1 x 0 y r) f) - 2 ^ 60 * (s * s' * (v * w))) -/ linarith
def Res (v k : ℝ) : Prop := k = kBIG ∨ v ≤ k
theorem Res.ite {p : Prop} [Decidable p] (h : p → Res v w) : Res v (if p then w else kBIG) := by
  split_ifs with c; /-> c : p  ⊢ Res v w -/ exacts [h c, .inl rfl]
def VS (x0 x1 x2 x3 M R H : ℕ) (C : M4) (α : V4) (l : ℝ) : Prop := (H:ℝ) ≠ 0 ∧ ∃ r0 r1 r2 r3,
  MS x0 r0 (H:ℝ)⁻¹ (fs0 C α*l) ∧ MS x1 r1 (H:ℝ)⁻¹ (fs1 C α*l) ∧ MS x2 r2 (H:ℝ)⁻¹ (fs2 C α*l) ∧ MS x3 r3 (H:ℝ)⁻¹ (fs3 C α*l) ∧
  R = r0+r1+r2+r3 ∧ M = kM x0 x1 x2 x3 R
theorem VS.of {x0 x1 x2 x3 r0 r1 r2 r3 H : ℕ} (h : RS y r H s l) (a : MS x0 r0 (H:ℝ)⁻¹ (fs0 C α*l)) (b : MS x1 r1 (H:ℝ)⁻¹ (fs1 C α*l))
    (c : MS x2 r2 (H:ℝ)⁻¹ (fs2 C α*l)) (d : MS x3 r3 (H:ℝ)⁻¹ (fs3 C α*l)) :
    VS x0 x1 x2 x3 (kM x0 x1 x2 x3 (r0+r1+r2+r3)) (r0+r1+r2+r3) H C α l :=
  ⟨left_ne_zero_of_mul h.2, _, _, _, _, a, b, c, d, rfl, rfl⟩
theorem MS.mag (h : MS x r s v) (f : ℕ) : 0 ≤ sg f*(((if f = 0 then x/2+r else x/2-r : ℕ):ℝ) - 2^60*|s*v|) := by
  have := abs_le.1 ((abs_abs_sub_abs_le _ _).trans h)
  --> this : -↑r ≤ |kdec x| - |2 ^ 60 * (s * v)| ∧ |kdec x| - |2 ^ 60 * (s * v)| ≤ ↑r
  rw [abs_dec, abs_mul, abs_of_pos (by positivity : (0:ℝ) < 2^60)] at this
  --> this : -↑r ≤ ↑(x / 2) - 2 ^ 60 * |s * v| ∧ ↑(x / 2) - 2 ^ 60 * |s * v| ≤ ↑r
  unfold sg; split_ifs
  --> h✝ : f = 0  ⊢ 0 ≤ 1 * (↑(x / 2 + r) - 2 ^ 60 * |s * v|)
  · push_cast; /-> ⊢ 0 ≤ 1 * (↑(x / 2) + ↑r - 2 ^ 60 * |s * v|) -/ linarith [this.1]
  --> h✝ : ¬f = 0  ⊢ 0 ≤ -1 * (↑(x / 2 - r) - 2 ^ 60 * |s * v|)
  rcases le_total (x/2) r with c | c
  --> c : x / 2 ≤ r
  · rw [Nat.sub_eq_zero_of_le c]; push_cast; /-> ⊢ 0 ≤ -1 * (0 - 2 ^ 60 * |s * v|) -/ linarith [abs_nonneg (s*v)]
  --> c : r ≤ x / 2
  · rw [Nat.cast_sub c]; /-> ⊢ 0 ≤ -1 * (↑(x / 2) - ↑r - 2 ^ 60 * |s * v|) -/ linarith [this.2]
def OneN (f x : ℕ) (v : ℝ) : Prop := 0 ≤ sg f*(x-2^60*v)
theorem ft {x0 x1 x2 x3 M R H y0 y1 y2 y3 M' R' H' u v m q : ℕ} (hk : KH I J t a b C T)
    (h : VS x0 x1 x2 x3 M R H C (al a u) (sl C a u)) (g : VS y0 y1 y2 y3 M' R' H' C (al b v) (sl C b v))
    (hy : MS y r (mu m*mu m) (q*sl C b v)) (f o : ℕ) (ho : o = 0 → t = 0 ∧ u = v) (hu : u < 10) (hv : v < 10) :
    OneN f (kft x0 x1 x2 x3 M R H y0 y1 y2 y3 M' R' H' y r f o) (fA (sc C a b u v)*(mu m*mu m*(q*sl C b v))) := by
  obtain ⟨n, r0, r1, r2, r3, a0, a1, a2, a3, hR, hM⟩ := h
  --> n : ↑H ≠ 0;  r0 r1 r2 r3 : ℕ;  a0 : MS x0 r0 (↑H)⁻¹ (fs0 C (al a u) * sl C a u)
  --> a1 : MS x1 r1 (↑H)⁻¹ (fs1 C (al a u) * sl C a u);  a2 : MS x2 r2 (↑H)⁻¹ (fs2 C (al a u) * sl C a u)
  --> a3 : MS x3 r3 (↑H)⁻¹ (fs3 C (al a u) * sl C a u);  hR : R = r0 + r1 + r2 + r3
  --> hM : M = kM x0 x1 x2 x3 R
  obtain ⟨n', s0, s1, s2, s3, b0, b1, b2, b3, hR', hM'⟩ := g
  --> n' : ↑H' ≠ 0;  s0 s1 s2 s3 : ℕ;  b0 : MS y0 s0 (↑H')⁻¹ (fs0 C (al b v) * sl C b v)
  --> b1 : MS y1 s1 (↑H')⁻¹ (fs1 C (al b v) * sl C b v);  b2 : MS y2 s2 (↑H')⁻¹ (fs2 C (al b v) * sl C b v)
  --> b3 : MS y3 s3 (↑H')⁻¹ (fs3 C (al b v) * sl C b v);  hR' : R' = s0 + s1 + s2 + s3
  --> hM' : M' = kM y0 y1 y2 y3 R'
  have A := (((a0.term b0).add (a1.term b1)).add (a2.term b2)).add (a3.term b3)
  have mx {a b c d R x r : ℕ} (h : x ≤ max (max a b) (max c d)) (g : r ≤ R) : x/2199023255552+r/1099511627776+2 ≤ kM a b c d R := by
    unfold kM; /-> ⊢ x / 2199023255552 + r / 1099511627776 + 2 ≤ max (max a b) (max c d) / 2199023255552 + R / 1099511627776 + 2 -/ gcongr
  have mx' {a b c d R x : ℕ} (h : x ≤ max (max a b) (max c d)) : x/2199023255552+1 ≤ kM a b c d R :=
    le_trans (by omega) (mx h (Nat.zero_le R))
  unfold kft; extract_lets m0 m1 m2 m3 N P c e F z
  --> m0 m1 m2 m3 N P c e F z : ℕ
  --> ⊢ OneN f (F / 1073741824 * (z / 1073741824) + (F / 1073741824 * (z % 1073741824) + F % 1073741824 * (z / 1073741824)) / 1073741824 + if f = 0 then 2 else 0) …
  have B : MS (ken P N) e _ _ := A.fin' (R' := M*R'+M'*R) (dec_en' A.1) (by
    --> ⊢ (x0 / 2199023255552 + 1) * s0 + (y0 / 2199023255552 + s0 / 1099511627776 + 2) * r0 + ((x1 / 2199023255552 + 1) * s1 + (y1 / 2199023255552 + s1 / 1099511627776 + 2) * r1) + ((x2 / 2199023255552 + 1) * s2 + (y2 / 2199023255552 + s2 / 1099511627776 + 2) * r2) + ((x3 / 2199023255552 + 1) * s3 + (y3 / 2199023255552 + s3 / 1099511627776 + 2) * r3) ≤ M * R' + M' * R
    rw [show M*R'+M'*R = (M*s0+M'*r0)+(M*s1+M'*r1)+(M*s2+M'*r2)+(M*s3+M'*r3) by rw [hR, hR']; ring, hM, hM']
    --> ⊢ … ≤ kM x0 x1 x2 x3 R * s0 + kM y0 y1 y2 y3 R' * r0 + (kM x0 x1 x2 x3 R * s1 + kM y0 y1 y2 y3 R' * r1) + (kM x0 x1 x2 x3 R * s2 + kM y0 y1 y2 y3 R' * r2) + (kM x0 x1 x2 x3 R * s3 + kM y0 y1 y2 y3 R' * r3)
    gcongr ?_*_+?_*_+(?_*_+?_*_)+(?_*_+?_*_)+(?_*_+?_*_) <;> first | exact mx' (by simp) | exact mx (by simp) (by clear * - hR'; omega))
  --> B : MS (ken P N) e ((↑H)⁻¹ * (↑H')⁻¹) (fs0 C (al a u) * sl C a u * (fs0 C (al b v) * sl C b v) + fs1 C (al a u) * sl C a u * (fs1 C (al b v) * sl C b v) + fs2 C (al a u) * sl C a u * (fs2 C (al b v) * sl C b v) + fs3 C (al a u) * sl C a u * (fs3 C (al b v) * sl C b v))
  have B := (B.cast (t := ((H:ℝ)*H')⁻¹) (w := sc C a b u v) (by unfold sc cK; ring)).mag f
  --> B : 0 ≤ sg f * (↑(if f = 0 then ken P N / 2 + e else ken P N / 2 - e) - 2 ^ 60 * |(↑H * ↑H')⁻¹ * sc C a b u v|)
  rw [show ken P N/2 = c by simp only [ken, c]; clear_value P N; clear * -; omega] at B
  --> B : 0 ≤ sg f * (↑(if f = 0 then c + e else c - e) - 2 ^ 60 * |(↑H * ↑H')⁻¹ * sc C a b u v|)
  have hF : 0 ≤ sg f*(F-2^60*fA |sc C a b u v|) := fa_b hk.F _ f (abs_nonneg _) (hk.le u hu v hv) (by
    --> ⊢ 0 ≤ sg f * (↑(if o = 0 then 1152921504606846976 else (if f = 0 then c + e else c - e) * (H * H')) - 2 ^ 60 * |sc C a b u v|)
    by_cases o0 : o = 0
    --> o0 : o = 0
    · obtain ⟨t0, rfl⟩ := ho o0; rw [if_pos o0, hk.one t0 u hu]; norm_num
    --> o0 : ¬o = 0
    rw [if_neg o0, Nat.cast_mul, Nat.cast_mul]
    --> ⊢ 0 ≤ sg f * (↑(if f = 0 then c + e else c - e) * (↑H * ↑H') - 2 ^ 60 * |sc C a b u v|)
    refine (mul_nonneg B (by positivity : (0:ℝ) ≤ H*H')).trans_eq ?_
    --> ⊢ sg f * (↑(if f = 0 then c + e else c - e) - 2 ^ 60 * |(↑H * ↑H')⁻¹ * sc C a b u v|) * (↑H * ↑H') = …
    rw [abs_mul, abs_of_nonneg (by positivity : 0 ≤ ((H:ℝ)*H')⁻¹)]; /-> ⊢ sg f * (↑(if f = 0 then c + e else c - e) - 2 ^ 60 * ((↑H * ↑H')⁻¹ * |sc C a b u v|)) * (↑H * ↑H') = … -/ field_simp)
  have f0 := (fA_b (abs_nonneg _) (hk.le u hu v hv)).1
  --> f0 : 0 ≤ fA |sc C a b u v|
  rw [fA_abs] at hF f0
  --> hF : 0 ≤ sg f * (↑F - 2 ^ 60 * fA (sc C a b u v));  f0 : 0 ≤ fA (sc C a b u v)
  have Y0 := y_nonneg C b v m q
  --> Y0 : 0 ≤ mu m * mu m * (↑q * sl C b v)
  have hz : 0 ≤ sg f*(z-_) := hy.mag f
  --> hz : 0 ≤ sg f * (↑z - 2 ^ 60 * |mu m * mu m * (↑q * sl C b v)|)
  rw [abs_of_nonneg Y0] at hz
  --> hz : 0 ≤ sg f * (↑z - 2 ^ 60 * (mu m * mu m * (↑q * sl C b v)))
  change OneN f (kmm F z+_) _
  --> ⊢ OneN f (kmm F z + if f = 0 then 2 else 0) (fA (sc C a b u v) * (mu m * mu m * (↑q * sl C b v)))
  have mb := mm_b F z
  --> mb : ↑(kmm F z) * 2 ^ 60 ≤ ↑F * ↑z ∧ ↑F * ↑z ≤ (↑(kmm F z) + 2) * 2 ^ 60
  clear_value F z
  have k1 := mul_nonneg hF (z.cast_nonneg (α := ℝ))
  --> k1 : 0 ≤ sg f * (↑F - 2 ^ 60 * fA (sc C a b u v)) * ↑z
  have k2 := mul_nonneg hz f0
  --> k2 : 0 ≤ sg f * (↑z - 2 ^ 60 * (mu m * mu m * (↑q * sl C b v))) * fA (sc C a b u v)
  unfold OneN sg at *; split_ifs at k1 k2 ⊢ <;> push_cast <;> linarith only [k1, k2, mb.1, mb.2]
theorem row_ok {g u t0 t1 t2 t3 t4 t5 t6 t7 t8 t9 : ℕ} (e : sg g = -sg f) (h0 : OneN g t0 (fA (sc C a b u 0)*(s*((22:ℕ)*sl C b 0)))) (h1 : OneN g t1 (fA (sc C a b u 1)*(s*((22:ℕ)*sl C b 1)))) (h2 : OneN g t2 (fA (sc C a b u 2)*(s*((22:ℕ)*sl C b 2)))) (h3 : OneN g t3 (fA (sc C a b u 3)*(s*((22:ℕ)*sl C b 3)))) (h4 : OneN f t4 (fA (sc C a b u 4)*(s*((1:ℕ)*sl C b 4)))) (h5 : OneN f t5 (fA (sc C a b u 5)*(s*((1:ℕ)*sl C b 5)))) (h6 : OneN f t6 (fA (sc C a b u 6)*(s*((1:ℕ)*sl C b 6)))) (h7 : OneN f t7 (fA (sc C a b u 7)*(s*((1:ℕ)*sl C b 7)))) (h8 : OneN f t8 (fA (sc C a b u 8)*(s*((1:ℕ)*sl C b 8)))) (h9 : OneN f t9 (fA (sc C a b u 9)*(s*((1:ℕ)*sl C b 9)))) :
    One f (ken (t4+t5+t6+t7+t8+t9) (t0+t1+t2+t3)) s (sR C a b u) := by
  simp only [One, OneN, sR, sum10, dec_en, e] at *; push_cast at *; linarith
theorem chol (h : C.PosDef) : (∀ α β, cK C α β = α ⬝ᵥ C⁻¹ *ᵥ β) ∧ sS C = (√C.det)⁻¹^3 := by
  have sy (i j) : C i j = C j i := by simpa using h.1.apply j i
  have P (x y z w : ℝ) (n : x = 1 ∨ y = 1 ∨ z = 1 ∨ w = 1) : 0 < C 0 0*x^2+C 1 1*y^2+C 2 2*z^2+C 3 3*w^2+2*(C 1 0*x*y+C 2 0*x*z+C 3 0*x*w+C 2 1*y*z+C 3 1*y*w+C 3 2*z*w) := by
    refine (h.dotProduct_mulVec_pos (x := ![x,y,z,w]) (by simp; grind)).trans_eq ?_
    --> ⊢ star ![x, y, z, w] ⬝ᵥ C *ᵥ ![x, y, z, w] = …
    simp [dotProduct, mulVec, Fin.sum_univ_four, sy 0, sy 1 2, sy 1 3, sy 2 3]; /-> ⊢ x * (C 0 0 * x + C 1 0 * y + C 2 0 * z + C 3 0 * w) + y * (C 1 0 * x + C 1 1 * y + C 2 1 * z + C 3 1 * w) + z * (C 2 0 * x + C 2 1 * y + C 2 2 * z + C 3 2 * w) + w * (C 3 0 * x + C 3 1 * y + C 3 2 * z + C 3 3 * w) = … -/ ring
  have pv {p : ℝ} (h : 0 < p) : ∃ d : ℝ, 0 < d ∧ (√p)⁻¹ = d⁻¹ ∧ p = d*d := ⟨√p, by positivity, rfl, (Real.mul_self_sqrt h.le).symm⟩
  obtain ⟨d0, p0, l0 : cl0 C = _, e0⟩ := pv (h.diag_pos (i := 0))
  --> d0 : ℝ;  p0 : 0 < d0;  l0 : cl0 C = d0⁻¹;  e0 : C 0 0 = d0 * d0
  have e10 : C 1 0 = cL10 C*d0 := by rw [cL10, l0]; /-> ⊢ C 1 0 = C 1 0 * d0⁻¹ * d0 -/ field_simp
  have e20 : C 2 0 = cL20 C*d0 := by rw [cL20, l0]; /-> ⊢ C 2 0 = C 2 0 * d0⁻¹ * d0 -/ field_simp
  have e30 : C 3 0 = cL30 C*d0 := by rw [cL30, l0]; /-> ⊢ C 3 0 = C 3 0 * d0⁻¹ * d0 -/ field_simp
  obtain ⟨d1, p1, l1 : cl1 C = _, e1⟩ := pv (p := C 1 1-cL10 C*cL10 C) ((P (-cL10 C/d0) 1 0 0 (by simp)).trans_eq (by rw [e0, e10]; field_simp; /-> ⊢ d0 * (cL10 C ^ 2 + C 1 1 + C 2 2 * 0 ^ 2 + 0 ^ 2 * C 3 3) + 2 * (cL10 C * (-(d0 * cL10 C) + -(0 * C 2 0) + -(0 * C 3 0)) + d0 * 0 * C 2 1 + d0 * 0 * C 3 1 + d0 * 0 ^ 2 * C 3 2) = d0 * (C 1 1 - cL10 C ^ 2) -/ ring))
  --> d1 : ℝ;  p1 : 0 < d1;  l1 : cl1 C = d1⁻¹;  e1 : C 1 1 - cL10 C * cL10 C = d1 * d1
  rw [sub_eq_iff_eq_add] at e1
  --> e1 : C 1 1 = d1 * d1 + cL10 C * cL10 C
  have e21 : C 2 1 = cL21 C*d1+cL10 C*cL20 C := by rw [cL21, l1]; field_simp; /-> ⊢ C 2 1 = C 2 1 - cL10 C * cL20 C + cL10 C * cL20 C -/ ring
  have e31 : C 3 1 = cL31 C*d1+cL10 C*cL30 C := by rw [cL31, l1]; field_simp; /-> ⊢ C 3 1 = C 3 1 - cL10 C * cL30 C + cL10 C * cL30 C -/ ring
  obtain ⟨d2, p2, l2 : cl2 C = _, e2⟩ := pv (p := C 2 2-(cL20 C*cL20 C+cL21 C*cL21 C))
    ((P ((cL10 C*cL21 C/d1-cL20 C)/d0) (-cL21 C/d1) 1 0 (by simp)).trans_eq (by rw [e0, e10, e1, e20, e21]; field_simp; /-> ⊢ d0 * ((cL10 C * cL21 C - d1 * cL20 C) ^ 2 + cL21 C ^ 2 * (d1 ^ 2 + cL10 C ^ 2) + d1 ^ 2 * C 2 2 + d1 ^ 2 * C 3 3 * 0 ^ 2) + 2 * ((cL10 C * cL21 C - d1 * cL20 C) * (d0 * (-(cL10 C * cL21 C) + d1 * cL20 C) + d1 * 0 * C 3 0) + -(d0 * cL21 C * d1 * (cL21 C * d1 + cL10 C * cL20 C)) + -(d0 * cL21 C * d1 * 0 * C 3 1) + d0 * d1 ^ 2 * 0 * C 3 2) = d0 * d1 ^ 2 * (C 2 2 - (cL20 C ^ 2 + cL21 C ^ 2)) -/ ring))
  --> d2 : ℝ;  p2 : 0 < d2;  l2 : cl2 C = d2⁻¹;  e2 : C 2 2 - (cL20 C * cL20 C + cL21 C * cL21 C) = d2 * d2
  rw [sub_eq_iff_eq_add] at e2
  --> e2 : C 2 2 = d2 * d2 + (cL20 C * cL20 C + cL21 C * cL21 C)
  have e32 : C 3 2 = cL32 C*d2+(cL20 C*cL30 C+cL21 C*cL31 C) := by rw [cL32, l2]; field_simp; /-> ⊢ C 3 2 = C 3 2 - (cL20 C * cL30 C + cL21 C * cL31 C) + (cL20 C * cL30 C + cL21 C * cL31 C) -/ ring
  obtain ⟨d3, p3, l3 : cl3 C = _, e3⟩ := pv (p := C 3 3-(cL30 C*cL30 C+cL31 C*cL31 C+cL32 C*cL32 C))
    ((P ((cL20 C*cL32 C/d2-cL30 C-cL10 C*((cL21 C*cL32 C/d2-cL31 C)/d1))/d0) ((cL21 C*cL32 C/d2-cL31 C)/d1) (-cL32 C/d2) 1 (by simp)).trans_eq
      (by rw [e0, e10, e1, e20, e21, e2, e30, e31, e32]; field_simp; ring))
  --> d3 : ℝ;  p3 : 0 < d3;  l3 : cl3 C = d3⁻¹
  --> e3 : C 3 3 - (cL30 C * cL30 C + cL31 C * cL31 C + cL32 C * cL32 C) = d3 * d3
  rw [sub_eq_iff_eq_add] at e3
  --> e3 : C 3 3 = d3 * d3 + (cL30 C * cL30 C + cL31 C * cL31 C + cL32 C * cL32 C)
  let L : M4 := !![d0,0,0,0; cL10 C,d1,0,0; cL20 C,cL21 C,d2,0; cL30 C,cL31 C,cL32 C,d3]
  have hL : C = L*Lᵀ := by
    ext i j; rw [mul_apply]; simp only [transpose_apply, Fin.sum_univ_four]
    --> i j : Fin 4  ⊢ C i j = L i 0 * L j 0 + L i 1 * L j 1 + L i 2 * L j 2 + L i 3 * L j 3
    fin_cases i <;> fin_cases j <;> simp [L] <;> linarith only [e0, e1, e2, e3, e10, e20, e30, e21, e31, e32, sy 0 1, sy 0 2, sy 0 3, sy 1 2, sy 1 3, sy 2 3]
  have dL : L.det = d0*d1*d2*d3 := by
    rw [det_of_lowerTriangular L (fun i j (h : i < j) => by fin_cases i <;> fin_cases j <;> first | rfl | exact absurd h (by decide)), Fin.prod_univ_four]; /-> ⊢ L 0 0 * L 1 1 * L 2 2 * L 3 3 = d0 * d1 * d2 * d3 -/ rfl
  have uL : IsUnit L.det := by rw [dL]; /-> ⊢ IsUnit (d0 * d1 * d2 * d3) -/ exact Ne.isUnit (by positivity)
  have fs (α) : L⁻¹ *ᵥ α = ![fs0 C α, fs1 C α, fs2 C α, fs3 C α] := by
    have : L *ᵥ ![fs0 C α, fs1 C α, fs2 C α, fs3 C α] = α := by
      ext i; fin_cases i <;> simp [L, mulVec, dotProduct, Fin.sum_univ_four]
      --> ⊢ d0 * fs0 C α = α 0
      · rw [fs0, l0]; /-> ⊢ d0 * (α 0 * d0⁻¹) = α 0 -/ field_simp
      --> ⊢ cL10 C * fs0 C α + d1 * fs1 C α = α 1
      · rw [fs1, l1]; field_simp; /-> ⊢ cL10 C * fs0 C α + (α 1 - cL10 C * fs0 C α) = α 1 -/ ring
      --> ⊢ cL20 C * fs0 C α + cL21 C * fs1 C α + d2 * fs2 C α = α 2
      · rw [fs2, l2]; field_simp; /-> ⊢ cL20 C * fs0 C α + cL21 C * fs1 C α + (α 2 - (cL20 C * fs0 C α + cL21 C * fs1 C α)) = α 2 -/ ring
      --> ⊢ cL30 C * fs0 C α + cL31 C * fs1 C α + cL32 C * fs2 C α + d3 * fs3 C α = α 3
      · rw [fs3, l3]; field_simp; /-> ⊢ … + (α 3 - (cL30 C * fs0 C α + cL31 C * fs1 C α + cL32 C * fs2 C α)) = α 3 -/ ring
    conv_lhs => rw [← this, mulVec_mulVec, nonsing_inv_mul _ uL, one_mulVec]
  clear_value L
  constructor
  --> ⊢ ∀ (α β : V4), cK C α β = α ⬝ᵥ C⁻¹ *ᵥ β
  · intro α β; conv_rhs => rw [hL, Matrix.mul_inv_rev, ← transpose_nonsing_inv, ← mulVec_mulVec, dotProduct_mulVec, vecMul_transpose, fs, fs]
    --> α β : V4  ⊢ cK C α β = ![fs0 C α, fs1 C α, fs2 C α, fs3 C α] ⬝ᵥ ![fs0 C β, fs1 C β, fs2 C β, fs3 C β]
    simp [cK, add_assoc]
  --> ⊢ sS C = (√(det C))⁻¹ ^ 3
  · rw [sS, l0, l1, l2, l3, hL, det_mul, det_transpose, dL, Real.sqrt_mul_self (by positivity)]; /-> ⊢ (d0⁻¹ * d1⁻¹ * d2⁻¹ * d3⁻¹) ^ 3 = (d0 * d1 * d2 * d3)⁻¹ ^ 3 -/ ring
end Ti
end
end

-- Module Heat
section
noncomputable section
open Finset QM Real
namespace Ti
abbrev Cf := Config 4
section
open scoped FourierTransform SchwartzMap ComplexConjugate LineDeriv
variable {V : Type} [NormedAddCommGroup V] [InnerProductSpace ℝ V] [FiniteDimensional ℝ V] [MeasurableSpace V] [BorelSpace V]
def ftr (r : V → ℝ) : V → ℂ := 𝓕 fun x => (r x : ℂ)
theorem ftr_cont {r : V → ℝ} (h : Integrable r) : Continuous (ftr r) :=
  VectorFourier.fourierIntegral_continuous continuous_fourierChar continuous_inner h.ofReal
theorem ftr_ae {r : V → ℝ} (h : Integrable r) (g : MemLp (fun x => (r x:ℂ)) 2) : ftr r =ᵐ[volume] (𝓕 (g.toLp _) : Lp ℂ 2 (volume : Measure V)) := by
  refine ae_eq_of_integral_contDiff_smul_eq (ftr_cont h).locallyIntegrable ((Lp.memLp _).locallyIntegrable one_le_two) fun u a b => ?_
  --> u : V → ℝ;  a : ContDiff ℝ (↑⊤) u;  b : HasCompactSupport u
  --> ⊢ ∫ (x : V), u x • ftr r x = ∫ (x : V), u x • ↑↑(𝓕 (MemLp.toLp (fun x => ↑(r x)) g)) x
  let U : 𝓢(V, ℂ) := (b.comp_left (g := Complex.ofRealCLM) rfl).toSchwartzMap (by fun_prop)
  have e := congr($(Lp.fourier_toTemperedDistribution_eq (g.toLp _)) U)
  --> e : (𝓕 (Lp.toTemperedDistribution (MemLp.toLp (fun x => ↑(r x)) g))) U = (Lp.toTemperedDistribution (𝓕 (MemLp.toLp (fun x => ↑(r x)) g))) U
  simp only [TemperedDistribution.fourier_apply, Lp.toTemperedDistribution_apply] at e
  --> e : ∫ (x : V), (𝓕 U) x • ↑↑(MemLp.toLp (fun x => ↑(r x)) g) x = ∫ (x : V), U x • ↑↑… x
  refine Eq.trans ?_ (e.trans (by congr 1))
  --> ⊢ ∫ (x : V), u x • ftr r x = ∫ (x : V), (𝓕 U) x • ↑↑(MemLp.toLp (fun x => ↑(r x)) g) x
  have := VectorFourier.integral_fourierIntegral_smul_eq_flip (L := innerₗ V) (μ := volume) (ν := volume) (g := fun x => (r x:ℂ)) continuous_fourierChar continuous_inner U.integrable h.ofReal
  --> this : ∫ (ξ : V), VectorFourier.fourierIntegral 𝐞 volume (innerₗ V) (⇑U) ξ • ↑(r ξ) = ∫ (x : V), U x • VectorFourier.fourierIntegral 𝐞 volume (innerₗ V).flip (fun x => ↑(r x)) x
  rw [flip_innerₗ] at this
  --> this : … = ∫ (x : V), U x • VectorFourier.fourierIntegral 𝐞 volume (innerₗ V) (fun x => ↑(r x)) x
  refine Eq.trans (by congr 1) (this.symm.trans (integral_congr_ae ?_))
  --> ⊢ (fun ξ => VectorFourier.fourierIntegral 𝐞 volume (innerₗ V) (⇑U) ξ • ↑(r ξ)) =ᵐ[volume] fun x => …
  filter_upwards [g.coeFn_toLp] with x hx; rw [hx]; /-> x : V;  hx : ↑↑(MemLp.toLp (fun x => ↑(r x)) g) x = ↑(r x)  ⊢ VectorFourier.fourierIntegral 𝐞 volume (innerₗ V) (⇑U) x • ↑(r x) = (𝓕 U) x • ↑(r x) -/ rfl
theorem parseval {r f : V → ℝ} (h : Integrable r ∧ MemLp r 2) (g : Integrable f ∧ MemLp f 2) :
    Integrable (fun x => inner ℝ (ftr r x) (ftr f x)) ∧ ∫ x, inner ℝ (ftr r x) (ftr f x) = ∫ x, r x*f x := by
  have a : MemLp (fun x => (r x:ℂ)) 2 := h.2.ofReal
  have b : MemLp (fun x => (f x:ℂ)) 2 := g.2.ofReal
  have e := (ftr_ae h.1 a).comp₂ (inner ℝ) (ftr_ae g.1 b)
  --> e : (fun x => inner ℝ (ftr r x) (ftr f x)) =ᵐ[volume] fun x => inner ℝ (↑↑(𝓕 (MemLp.toLp (fun x => ↑(r x)) a)) x) (↑↑(𝓕 (MemLp.toLp (fun x => ↑(f x)) b)) x)
  refine ⟨(L2.integrable_inner _ _).congr e.symm, ?_⟩
  --> ⊢ ∫ (x : V), inner ℝ (ftr r x) (ftr f x) = ∫ (x : V), r x * f x
  have k (u v : Lp ℂ 2 (volume : Measure V)) : ∫ x, inner ℝ (u x) (v x) = RCLike.re (inner ℂ u v) := integral_re (L2.integrable_inner (𝕜 := ℂ) u v)
  rw [integral_congr_ae e, k, Lp.inner_fourier_eq, ← k]
  --> ⊢ ∫ (x : V), inner ℝ (↑↑(MemLp.toLp (fun x => ↑(r x)) a) x) (↑↑(MemLp.toLp (fun x => ↑(f x)) b) x) = ∫ (x : V), r x * f x
  apply integral_congr_ae; filter_upwards [a.coeFn_toLp, b.coeFn_toLp] with x p q; /-> x : V;  p : ↑↑(MemLp.toLp (fun x => ↑(r x)) a) x = ↑(r x);  q : ↑↑(MemLp.toLp (fun x => ↑(f x)) b) x = ↑(f x)  ⊢ inner ℝ (↑↑(MemLp.toLp (fun x => ↑(r x)) a) x) (↑↑(MemLp.toLp (fun x => ↑(f x)) b) x) = r x * f x -/ simp [p, q, mul_comm]
theorem planch {r : V → ℝ} (h : Integrable r ∧ MemLp r 2) : Integrable (fun x => ‖ftr r x‖^2) ∧ ∫ x, ‖ftr r x‖^2 = ∫ x, r x^2 := by
  simpa only [real_inner_self_eq_norm_sq, ← sq] using parseval h h
theorem heat_id {r : V → ℝ} (h : Integrable r) {t : ℝ} (ht : 0 < t) (d : Module.finrank ℝ V = 12) :
    ∫ p, exp (-t*π^2*‖p‖^2)*‖ftr r p‖^2 = ((π*t)^6)⁻¹*∫ z : V × V, r z.1*r z.2*exp (-‖z.1-z.2‖^2/t) := by
  have hb : 0 < ((t*π^2:ℝ):ℂ).re := by rw [Complex.ofReal_re]; /-> ⊢ 0 < t * π ^ 2 -/ positivity
  let F (p : V) (z : V × V) : ℂ := Complex.exp ((-2*π*inner ℝ p (z.1-z.2) : ℝ)*Complex.I)*(Complex.exp (-(t*π^2:ℝ)*‖p‖^2)*((r z.1:ℂ)*r z.2))
  have I : Integrable (Function.uncurry F) (volume.prod volume) := by
    have g : Integrable fun p : V => Complex.exp (-(t*π^2:ℝ)*‖p‖^2) := by
      simpa only [zero_mul, add_zero] using GaussianFourier.integrable_cexp_neg_mul_sq_norm_add hb 0 (0:V)
    exact (g.mul_prod ((h.ofReal (𝕜 := ℂ)).mul_prod h.ofReal)).bdd_mul (c := 1) (Continuous.aestronglyMeasurable (by fun_prop)) (.of_forall fun z => (Complex.norm_exp_ofReal_mul_I _).le)
  apply Complex.ofReal_injective
  --> ⊢ ↑(∫ (p : V), …) = ↑(((π * t) ^ 6)⁻¹ * …)
  rw [← integral_const_mul, ← integral_complex_ofReal, ← integral_complex_ofReal]
  --> ⊢ ∫ (x : V), ↑(rexp (-t * π ^ 2 * ‖x‖ ^ 2) * ‖ftr r x‖ ^ 2) = ∫ (x : V × V), ↑(((π * t) ^ 6)⁻¹ * (r x.1 * r x.2 * rexp (-‖x.1 - x.2‖ ^ 2 / t)))
  refine Eq.trans ?_ ((integral_integral_swap I).trans ?_) <;> congr 1 <;> ext p
  --> p : V  ⊢ ↑(rexp (-t * π ^ 2 * ‖p‖ ^ 2) * ‖ftr r p‖ ^ 2) = ∫ (y : V × V), F p y
  · rw [Complex.ofReal_mul, Complex.ofReal_pow, ← Complex.mul_conj', ftr, fourier_eq', ← integral_conj, ← integral_prod_mul, ← integral_const_mul]
    --> ⊢ ∫ (a : V × V), ↑(rexp (-t * π ^ 2 * ‖p‖ ^ 2)) * (Complex.exp (↑(-2 * π * inner ℝ a.1 p) * Complex.I) • ↑(r a.1) * (starRingEnd ℂ) (Complex.exp (↑(-2 * π * inner ℝ a.2 p) * Complex.I) • ↑(r a.2))) ∂volume.prod volume = ∫ (y : V × V), F p y
    congr 1; ext z
    --> z : V × V
    --> ⊢ ↑(rexp (-t * π ^ 2 * ‖p‖ ^ 2)) * (Complex.exp (↑(-2 * π * inner ℝ z.1 p) * Complex.I) • ↑(r z.1) * (starRingEnd ℂ) (Complex.exp (↑(-2 * π * inner ℝ z.2 p) * Complex.I) • ↑(r z.2))) = F p z
    simp only [F, smul_eq_mul, map_mul, ← Complex.exp_conj, Complex.conj_ofReal, Complex.conj_I, inner_sub_right, real_inner_comm p]
    --> ⊢ ↑(rexp (-t * π ^ 2 * ‖p‖ ^ 2)) * (Complex.exp (↑(-2 * π * inner ℝ p z.1) * Complex.I) * ↑(r z.1) * (Complex.exp (↑(-2 * π * inner ℝ p z.2) * -Complex.I) * ↑(r z.2))) = Complex.exp (↑(-2 * π * (inner ℝ p z.1 - inner ℝ p z.2)) * Complex.I) * (Complex.exp (-↑(t * π ^ 2) * ↑‖p‖ ^ 2) * (↑(r z.1) * ↑(r z.2)))
    push_cast; simp only [mul_sub, sub_mul, sub_eq_add_neg _ (_ * Complex.I), Complex.exp_add]; /-> ⊢ Complex.exp (-↑t * ↑π ^ 2 * ↑‖p‖ ^ 2) * (Complex.exp (-2 * ↑π * ↑(inner ℝ p z.1) * Complex.I) * ↑(r z.1) * (Complex.exp (-2 * ↑π * ↑(inner ℝ p z.2) * -Complex.I) * ↑(r z.2))) = Complex.exp (-2 * ↑π * ↑(inner ℝ p z.1) * Complex.I) * Complex.exp (-(-2 * ↑π * ↑(inner ℝ p z.2) * Complex.I)) * (Complex.exp (-(↑t * ↑π ^ 2) * ↑‖p‖ ^ 2) * (↑(r z.1) * ↑(r z.2))) -/ ring_nf
  --> p : V × V  ⊢ ∫ (x : V), F x p = ↑(((π * t) ^ 6)⁻¹ * (r p.1 * r p.2 * rexp (-‖p.1 - p.2‖ ^ 2 / t)))
  · have := fourier_gaussian_innerProductSpace hb (p.1-p.2)
    --> this : 𝓕 (fun v => Complex.exp (-↑(t * π ^ 2) * ↑‖v‖ ^ 2)) (p.1 - p.2) = (↑π / ↑(t * π ^ 2)) ^ (↑(Module.finrank ℝ V) / 2) * Complex.exp (-↑π ^ 2 * ↑‖p.1 - p.2‖ ^ 2 / ↑(t * π ^ 2))
    rw [fourier_eq', d, show ((12:ℕ):ℂ)/2 = (6:ℕ) by norm_num, Complex.cpow_natCast] at this
    --> this : ∫ (v : V), Complex.exp (↑(-2 * π * inner ℝ v (p.1 - p.2)) * Complex.I) • … = (↑π / ↑(t * π ^ 2)) ^ 6 * …
    simp only [F, ← mul_assoc _ _ ((r p.1:ℂ)*_)]; rw [integral_mul_const]; erw [this]; push_cast
    --> ⊢ (↑π / (↑t * ↑π ^ 2)) ^ 6 * Complex.exp (-↑π ^ 2 * ↑‖p.1 - p.2‖ ^ 2 / (↑t * ↑π ^ 2)) * (↑(r p.1) * ↑(r p.2)) = ((↑π * ↑t) ^ 6)⁻¹ * (↑(r p.1) * ↑(r p.2) * Complex.exp (-↑‖p.1 - p.2‖ ^ 2 / ↑t))
    have : (t:ℂ) ≠ 0 := by simpa using ht.ne'
    have : (π:ℂ) ≠ 0 := by simp
    field_simp
theorem ftr_pd {f : V → ℝ} (h : Test f) (v p : V) : ‖ftr (pd v f) p‖^2 = 4*π^2*inner ℝ p v^2*‖ftr f p‖^2 := …  -- left out, as it's proved elsewhere
end
abbrev E12 := EuclideanSpace ℝ (Fin 4 × Fin 3)
def e12 : E12 ≃L[ℝ] Cf := LinearEquiv.toContinuousLinearEquiv
  { toFun := fun x i => .toLp 2 fun k => x (i,k), invFun := fun x => .toLp 2 fun p => x p.1 p.2, map_add' := fun _ _ => rfl, map_smul' := fun _ _ => rfl, left_inv := fun _ => rfl, right_inv := fun _ => rfl }
theorem e12_ap (x : E12) (i k) : e12 x i k = x (i,k) := rfl
theorem e12_norm (x : E12) : ∑ i, ‖e12 x i‖^2 = ‖x‖^2 := by simp only [EuclideanSpace.norm_sq_eq, e12_ap, Fintype.sum_prod_type]
theorem e12_mp : MeasurePreserving e12 := …  -- left out, as it's proved elsewhere
def hk (t : ℝ) (f g : Cf → ℝ) : ℝ := if t = 0 then ∫ x, f x*g x else
  ((π*t)^6)⁻¹*∫ z : Cf × Cf, f z.1*g z.2*exp (-(∑ i, ‖z.1 i-z.2 i‖^2)/t)
def Tk (f : Cf → ℝ) : ℝ := (∑ i, ∫ x, gradSqOf i f x)/2
theorem Tk_nonneg (f) : 0 ≤ Tk f := by unfold Tk gradSqOf; /-> ⊢ 0 ≤ (∑ i, ∫ (x : Config 4), ∑ k, pd (unitOf i k) f x ^ 2) / 2 -/ positivity
theorem Tk_lim {F f} (h : Approximates F f) : Filter.Tendsto (fun n => Tk (F n)) .atTop (nhds (Tk f)) :=
  (tendsto_finset_sum _ fun i _ => (h.gradSqOf i).integral).div_const 2
theorem dual_test {n : ℕ} {w t : ℕ → ℝ} {a c : ℝ} (ha : 0 ≤ a) (hc : 0 < c) (ht : ∀ k, 0 ≤ t k)
    (H : ∀ x, 0 ≤ x → 1 ≤ (∑ k ∈ range n, w k*exp (-t k*x/2))*(a*x+c)) {r f : Cf → ℝ} (hr : Decays₂ r) (hf : Test f) (s : ℝ) :
    2*s*∫ x, r x*f x ≤ ∑ k ∈ range n, w k*hk (t k) r r + s^2*(a*Tk f+c*∫ x, f x^2) := by
  have em : MeasurableEmbedding e12 := e12.toHomeomorph.measurableEmbedding
  have G {r : Cf → ℝ} (hr : Decays₂ r) : Integrable (fun x => r (e12 x)) ∧ MemLp (fun x => r (e12 x)) 2 :=
    ⟨(e12_mp.integrable_comp_emb em).2 hr.integrable, hr.memLp.comp_measurePreserving e12_mp⟩
  have I (g : Cf → ℝ) := e12_mp.integral_comp em g
  --> I : ∀ (g : Cf → ℝ), ∫ (x : E12), g (e12 x) ∂volume = ∫ (y : Cf), g y ∂volume
  have f2 : Decays₂ f := by fun_prop
  obtain ⟨i1, e1⟩ := parseval (G hr) (G f2)
  --> i1 : Integrable (fun x => inner ℝ (ftr (fun x => r (e12 x)) x) (ftr (fun x => f (e12 x)) x)) volume
  --> e1 : ∫ (x : E12), inner ℝ (ftr (fun x => r (e12 x)) x) (ftr (fun x => f (e12 x)) x) = ∫ (x : E12), r (e12 x) * f (e12 x)
  obtain ⟨i2, e2⟩ := planch (G f2)
  --> i2 : Integrable (fun x => ‖ftr (fun x => f (e12 x)) x‖ ^ 2) volume
  --> e2 : ∫ (x : E12), ‖ftr (fun x => f (e12 x)) x‖ ^ 2 = ∫ (x : E12), f (e12 x) ^ 2
  obtain ⟨i3, e3⟩ := planch (G hr)
  --> i3 : Integrable (fun x => ‖ftr (fun x => r (e12 x)) x‖ ^ 2) volume
  --> e3 : ∫ (x : E12), ‖ftr (fun x => r (e12 x)) x‖ ^ 2 = ∫ (x : E12), r (e12 x) ^ 2
  rw [I fun x => r x*f x] at e1; rw [I fun x => f x^2] at e2; rw [I fun x => r x^2] at e3
  --> e1 : ∫ (x : E12), inner ℝ (ftr (fun x => r (e12 x)) x) (ftr (fun x => f (e12 x)) x) = ∫ (y : Cf), r y * f y ∂volume
  --> e2 : ∫ (x : E12), ‖ftr (fun x => f (e12 x)) x‖ ^ 2 = ∫ (y : Cf), f y ^ 2 ∂volume
  --> e3 : ∫ (x : E12), ‖ftr (fun x => r (e12 x)) x‖ ^ 2 = ∫ (y : Cf), r y ^ 2 ∂volume
  have D (q : Fin 4 × Fin 3) : Integrable (fun p : E12 => 4*π^2*p q^2*‖ftr (fun x => f (e12 x)) p‖^2) ∧
      ∫ p : E12, 4*π^2*p q^2*‖ftr (fun x => f (e12 x)) p‖^2 = ∫ x, pd (unitOf q.1 q.2) f x^2 := by
    have := planch (G (r := pd (unitOf q.1 q.2) f) (by fun_prop))
    --> this : Integrable (fun x => ‖ftr (fun x => pd (unitOf q.1 q.2) f (e12 x)) x‖ ^ 2) volume ∧ ∫ (x : E12), ‖ftr (fun x => pd (unitOf q.1 q.2) f (e12 x)) x‖ ^ 2 = ∫ (x : E12), pd (unitOf q.1 q.2) f (e12 x) ^ 2
    have e : (fun x => pd (unitOf q.1 q.2) f (e12 x)) = pd (EuclideanSpace.single q 1) fun x => f (e12 x) := by
      ext x; unfold pd; erw [e12.comp_right_fderiv]; simp only [ContinuousLinearMap.comp_apply]; congr 1
      --> x : E12  ⊢ unitOf q.1 q.2 = ↑e12 (EuclideanSpace.single q 1)
      ext i k; /-> i : Fin 4;  k : Fin 3  ⊢ (unitOf q.1 q.2 i).ofLp k = (↑e12 (EuclideanSpace.single q 1) i).ofLp k -/ by_cases h : i = q.1 <;> simp [e12_ap, unitOf, unit, h, Prod.ext_iff]
    rw [I fun x => pd (unitOf q.1 q.2) f x^2, e] at this
    --> this : Integrable (fun x => ‖ftr (pd (EuclideanSpace.single q 1) fun x => f (e12 x)) x‖ ^ 2) volume ∧ ∫ (x : E12), ‖ftr (pd (EuclideanSpace.single q 1) fun x => f (e12 x)) x‖ ^ 2 = ∫ (y : Cf), pd (unitOf q.1 q.2) f y ^ 2 ∂volume
    simpa [ftr_pd (f := fun x => f (e12 x)) ⟨hf.1.comp e12.contDiff, hf.2.comp_homeomorph e12.toHomeomorph⟩, EuclideanSpace.inner_single_right] using this
  have K (k) : Integrable (fun p : E12 => exp (-t k*π^2*‖p‖^2)*‖ftr (fun x => r (e12 x)) p‖^2) :=
    i3.bdd_mul (c := 1) (Continuous.aestronglyMeasurable (by fun_prop)) (.of_forall fun p => by have := ht k; simp; /-> k : ℕ;  p : E12;  this : 0 ≤ t k  ⊢ 0 ≤ t k * π ^ 2 * ‖p‖ ^ 2 -/ positivity)
  have K' (k) : hk (t k) r r = ∫ p : E12, exp (-t k*π^2*‖p‖^2)*‖ftr (fun x => r (e12 x)) p‖^2 := by
    unfold hk; split_ifs with z
    --> z : t k = 0
    --> ⊢ ∫ (x : Cf), r x * r x = ∫ (p : E12), rexp (-t k * π ^ 2 * ‖p‖ ^ 2) * ‖ftr (fun x => r (e12 x)) p‖ ^ 2
    · simp [z, e3, ← sq]
    --> z : ¬t k = 0
    --> ⊢ ((π * t k) ^ 6)⁻¹ * ∫ (z : Cf × Cf), r z.1 * r z.2 * rexp ((-∑ i, ‖z.1 i - z.2 i‖ ^ 2) / t k) = …
    rw [heat_id (G hr).1 ((ht k).lt_of_ne' z) (by simp)]; congr 1
    --> ⊢ … = ∫ (z : E12 × E12), r (e12 z.1) * r (e12 z.2) * rexp (-‖z.1 - z.2‖ ^ 2 / t k)
    refine ((e12_mp.prod e12_mp).integral_comp (em.prodMap em) _).symm.trans ?_
    --> ⊢ ∫ (x : E12 × E12), r (Prod.map (⇑e12) (⇑e12) x).1 * r (Prod.map (⇑e12) (⇑e12) x).2 * rexp ((-∑ i, ‖(Prod.map (⇑e12) (⇑e12) x).1 i - (Prod.map (⇑e12) (⇑e12) x).2 i‖ ^ 2) / t k) ∂volume.prod volume = …
    simp only [← e12_norm, map_sub]; /-> ⊢ … = ∫ (z : E12 × E12), r (e12 z.1) * r (e12 z.2) * rexp ((-∑ x, ‖(e12 z.1 - e12 z.2) x‖ ^ 2) / t k) -/ rfl
  have T : Tk f = (∫ p : E12, ∑ q, 4*π^2*p q^2*‖ftr (fun x => f (e12 x)) p‖^2)/2 := by
    rw [integral_finsetSum _ fun q _ => (D q).1]; simp only [(D _).2, Tk, gradSqOf, Fintype.sum_prod_type]
    --> ⊢ (∑ i, ∫ (x : Config 4), ∑ k, pd (unitOf i k) f x ^ 2) / 2 = (∑ x, ∑ x_1, ∫ (x_2 : Config 4), pd (unitOf x x_1) f x_2 ^ 2) / 2
    congr 2; ext i; /-> i : Fin 4  ⊢ ∫ (x : Config 4), ∑ k, pd (unitOf i k) f x ^ 2 = ∑ x, ∫ (x_1 : Config 4), pd (unitOf i x) f x_1 ^ 2 -/ exact integral_finsetSum _ fun _ _ => by fun_prop
  generalize ftr (fun x => f (e12 x)) = F at *
  --> F : E12 → ℂ;  i1 : Integrable (fun x => inner ℝ (ftr (fun x => r (e12 x)) x) (F x)) volume
  --> e1 : ∫ (x : E12), inner ℝ (ftr (fun x => r (e12 x)) x) (F x) = ∫ (y : Cf), r y * f y ∂volume
  --> i2 : Integrable (fun x => ‖F x‖ ^ 2) volume
  --> e2 : ∫ (x : E12), ‖F x‖ ^ 2 = ∫ (y : Cf), f y ^ 2 ∂volume
  --> D : ∀ (q : Fin 4 × Fin 3), Integrable (fun p => 4 * π ^ 2 * p.ofLp q ^ 2 * ‖F p‖ ^ 2) volume ∧ ∫ (p : E12), 4 * π ^ 2 * p.ofLp q ^ 2 * ‖F p‖ ^ 2 = …
  --> T : Tk f = (∫ (p : E12), ∑ q, 4 * π ^ 2 * p.ofLp q ^ 2 * ‖F p‖ ^ 2) / 2
  generalize ftr (fun x => r (e12 x)) = R at *
  --> R : E12 → ℂ;  i3 : Integrable (fun x => ‖R x‖ ^ 2) volume
  --> e3 : ∫ (x : E12), ‖R x‖ ^ 2 = ∫ (y : Cf), r y ^ 2 ∂volume
  --> K : ∀ (k : ℕ), Integrable (fun p => rexp (-t k * π ^ 2 * ‖p‖ ^ 2) * ‖R p‖ ^ 2) volume
  --> K' : ∀ (k : ℕ), hk (t k) r r = ∫ (p : E12), rexp (-t k * π ^ 2 * ‖p‖ ^ 2) * ‖R p‖ ^ 2
  --> i1 : Integrable (fun x => inner ℝ (R x) (F x)) volume
  --> e1 : ∫ (x : E12), inner ℝ (R x) (F x) = ∫ (y : Cf), r y * f y ∂volume
  have i4 := ((integrable_finsetSum univ fun q _ => (D q).1).div_const 2).const_mul a
  --> i4 : Integrable (fun x => a * ((∑ i, 4 * π ^ 2 * x.ofLp i ^ 2 * ‖F x‖ ^ 2) / 2)) volume
  have i5 := integrable_finsetSum (range n) fun k _ => (K k).const_mul (w k)
  --> i5 : Integrable (fun a => ∑ i ∈ range n, w i * (rexp (-t i * π ^ 2 * ‖a‖ ^ 2) * ‖R a‖ ^ 2)) volume
  have i6 := (i4.fun_add (i2.const_mul c)).const_mul (s^2)
  --> i6 : Integrable (fun x => s ^ 2 * (a * ((∑ i, 4 * π ^ 2 * x.ofLp i ^ 2 * ‖F x‖ ^ 2) / 2) + c * ‖F x‖ ^ 2)) volume
  have := integral_mono (i1.const_mul (2*s)) (i5.fun_add i6) fun p => by
    --> p : E12
    --> ⊢ 2 * s * inner ℝ (R p) (F p) ≤ ∑ i ∈ range n, w i * (rexp (-t i * π ^ 2 * ‖p‖ ^ 2) * ‖R p‖ ^ 2) + s ^ 2 * (a * ((∑ i, 4 * π ^ 2 * p.ofLp i ^ 2 * ‖F p‖ ^ 2) / 2) + c * ‖F p‖ ^ 2)
    have h := H (2*π^2*‖p‖^2) (by positivity)
    --> h : 1 ≤ (∑ k ∈ range n, w k * rexp (-t k * (2 * π ^ 2 * ‖p‖ ^ 2) / 2)) * (a * (2 * π ^ 2 * ‖p‖ ^ 2) + c)
    simp only [show ∀ k, -t k*(2*π^2*‖p‖^2)/2 = -t k*π^2*‖p‖^2 from fun k => by ring] at h
    --> h : 1 ≤ (∑ x ∈ range n, w x * rexp (-t x * π ^ 2 * ‖p‖ ^ 2)) * (a * (2 * π ^ 2 * ‖p‖ ^ 2) + c)
    simp only [← mul_assoc (w _), ← sum_mul, ← mul_sum, ← EuclideanSpace.real_norm_sq_eq]
    --> ⊢ 2 * s * inner ℝ (R p) (F p) ≤ (∑ i ∈ range n, w i * rexp (-t i * π ^ 2 * ‖p‖ ^ 2)) * ‖R p‖ ^ 2 + s ^ 2 * (a * (4 * π ^ 2 * ‖p‖ ^ 2 * ‖F p‖ ^ 2 / 2) + c * ‖F p‖ ^ 2)
    have b : 0 < a*(2*π^2*‖p‖^2)+c := by positivity
    have q := sq_nonneg ‖R p - (s*(a*(2*π^2*‖p‖^2)+c)) • F p‖
    --> q : 0 ≤ ‖R p - (s * (a * (2 * π ^ 2 * ‖p‖ ^ 2) + c)) • F p‖ ^ 2
    rw [norm_sub_sq_real, norm_smul, inner_smul_right, mul_pow, norm_eq_abs, sq_abs] at q
    --> q : 0 ≤ ‖R p‖ ^ 2 - 2 * (s * (a * (2 * π ^ 2 * ‖p‖ ^ 2) + c) * inner ℝ (R p) (F p)) + … ^ 2 * ‖F p‖ ^ 2
    apply le_of_mul_le_mul_left _ b
    --> ⊢ (a * (2 * π ^ 2 * ‖p‖ ^ 2) + c) * (2 * s * inner ℝ (R p) (F p)) ≤ (a * (2 * π ^ 2 * ‖p‖ ^ 2) + c) * (… + …)
    linarith [mul_le_mul_of_nonneg_right h (sq_nonneg ‖R p‖)]
  --> this : ∫ (x : E12), 2 * s * inner ℝ (R x) (F x) ≤ ∫ (x : E12), ∑ i ∈ range n, w i * (rexp (-t i * π ^ 2 * ‖x‖ ^ 2) * ‖R x‖ ^ 2) + s ^ 2 * (a * ((∑ i, 4 * π ^ 2 * x.ofLp i ^ 2 * ‖F x‖ ^ 2) / 2) + c * ‖F x‖ ^ 2)
  rw [integral_add i5 i6, integral_finsetSum _ fun k _ => (K k).const_mul (w k), integral_const_mul (s^2), integral_add i4 (i2.const_mul c)] at this
  --> this : … ≤ (∑ i ∈ range n, ∫ (a : E12), w i * (rexp (-t i * π ^ 2 * ‖a‖ ^ 2) * ‖R a‖ ^ 2)) + s ^ 2 * ((∫ (a_1 : E12), a * ((∑ i, 4 * π ^ 2 * a_1.ofLp i ^ 2 * ‖F a_1‖ ^ 2) / 2)) + ∫ (a : E12), c * ‖F a‖ ^ 2)
  simpa only [integral_const_mul, integral_div, T, K', e1, e2] using this
theorem dual {n : ℕ} {w t : ℕ → ℝ} {a c : ℝ} (ha : 0 ≤ a) (hc : 0 < c) (ht : ∀ k, 0 ≤ t k)
    (H : ∀ x, 0 ≤ x → 1 ≤ (∑ k ∈ range n, w k*exp (-t k*x/2))*(a*x+c)) {r f : Cf → ℝ} (hr : Decays₂ r) (hf : Trial f) :
    (∫ x, r x*f x)^2 ≤ (∑ k ∈ range n, w k*hk (t k) r r)*(a*Tk f+c*∫ x, f x^2) := by
  obtain ⟨F, h⟩ := hf.exists_approximates
  --> F : ℕ → Cf → ℝ;  h : Approximates F f
  refine le_of_tendsto_of_tendsto' ((h.value.integral_mul hr.weight).pow 2) ((((Tk_lim h).const_mul a).add (h.value.sq.integral.const_mul c)).const_mul _) fun m => ?_
  --> m : ℕ
  --> ⊢ (∫ (x : Cf), r x * F m x) ^ 2 ≤ (∑ k ∈ range n, w k * hk (t k) r r) * (a * Tk (F m) + c * ∫ (x : Cf), F m x ^ 2)
  have := discrim_le_zero (a := a*Tk (F m)+c*∫ x, F m x^2) (b := -2*∫ x, r x*F m x) (c := ∑ k ∈ range n, w k*hk (t k) r r)
    fun s => by linarith [dual_test ha hc ht H hr (h.test m) s]
  --> this : discrim (a * Tk (F m) + c * ∫ (x : Cf), F m x ^ 2) (-2 * ∫ (x : Cf), r x * F m x) (∑ k ∈ range n, w k * hk (t k) r r) ≤ 0
  unfold discrim at this; /-> this : (-2 * ∫ (x : Cf), r x * F m x) ^ 2 - 4 * … * ∑ k ∈ range n, w k * hk (t k) r r ≤ 0 -/ linarith
end Ti
end
end

-- Module Elem
section
noncomputable section
open Finset QM QM.ECG Real Matrix Numerics
namespace Ti
abbrev Mol := molecule 4 2 nuclei
@[fun_prop] theorem molW2 : Weight₂ Mol.potential := Weight₂.molecule _ _
theorem molW : Weight Mol.potential := molW2.weight
theorem ch_eq : ch 0 = ![1,0,0,0] ∧ ch 1 = ![0,1,0,0] ∧ ch 2 = ![0,0,1,0] ∧ ch 3 = ![0,0,0,1] ∧ ch 4 = ![-1,1,0,0] ∧ ch 5 = ![-1,0,1,0] ∧
    ch 6 = ![0,-1,1,0] ∧ ch 7 = ![-1,0,0,1] ∧ ch 8 = ![0,-1,0,1] ∧ ch 9 = ![0,0,-1,1] := by
  refine ⟨?_,?_,?_,?_,?_,?_,?_,?_,?_,?_⟩ <;> ext k <;> fin_cases k <;> simp [ch, ev, kU, kV, Pi.single_apply, Fin.ext_iff]
theorem ch_ne {u} (h : u < 10) : ch u ≠ 0 := by interval_cases u <;> simp [ch_eq]
theorem pot_eq (x : Cf) : Mol.potential x = ∑ u ∈ range 10, qq u*(1/‖combo (ch u) x‖) := by
  have z : (!₂[0,0,0] : Space) = 0 := by ext k; /-> k : Fin 3  ⊢ !₂[0, 0, 0].ofLp k = WithLp.ofLp 0 k -/ fin_cases k <;> rfl
  rw [sum10]
  --> ⊢ Mol.potential x = -22 * (1 / ‖combo (ch 0) x‖ + 1 / ‖combo (ch 1) x‖ + 1 / ‖combo (ch 2) x‖ + 1 / ‖combo (ch 3) x‖) + 1 / ‖combo (ch 4) x‖ + 1 / ‖combo (ch 5) x‖ + 1 / ‖combo (ch 6) x‖ + 1 / ‖combo (ch 7) x‖ + 1 / ‖combo (ch 8) x‖ + 1 / ‖combo (ch 9) x‖
  simp [molecule, coulomb, nuclei, nuclearRepulsion, z, ch_eq, combo, Fin.sum_univ_four, ← Finset.filter_gt_eq_Iio, sum_filter, neg_add_eq_sub]; /-> ⊢ ‖x 1 - x 0‖⁻¹ + (‖x 2 - x 0‖⁻¹ + ‖x 2 - x 1‖⁻¹) + (‖x 3 - x 0‖⁻¹ + ‖x 3 - x 1‖⁻¹ + ‖x 3 - x 2‖⁻¹) - (22 / ‖x 0‖ + 22 / ‖x 1‖ + 22 / ‖x 2‖ + 22 / ‖x 3‖) = ‖x 1 - x 0‖⁻¹ - 22 * (‖x 0‖⁻¹ + ‖x 1‖⁻¹ + ‖x 2‖⁻¹ + ‖x 3‖⁻¹) + ‖x 2 - x 0‖⁻¹ + ‖x 2 - x 1‖⁻¹ + ‖x 3 - x 0‖⁻¹ + ‖x 3 - x 1‖⁻¹ + ‖x 3 - x 2‖⁻¹ -/ ring
def loc (a : M4) (x : Cf) : ℝ := ∑ i, (3*a⁻¹ i i-2*‖combo (a⁻¹ i) x‖^2) + Mol.potential x
def nn (a : M4) : ℝ := π^3*√a.det^3
def RR (a : M4) (c d : ℝ) (x : Cf) : ℝ := (c*loc a x+d)*gauss a⁻¹ 0 x/nn a
@[fun_prop] theorem loc_w (a) : Weight₂ (loc a) := by unfold loc; /-> ⊢ Weight₂ fun x => ∑ i, (3 * a⁻¹ i i - 2 * ‖combo (a⁻¹ i) x‖ ^ 2) + Mol.potential x -/ fun_prop
variable {n : ℕ} {a b C : M4} {S : Matrix (Fin n) (Fin n) ℝ} {l r : Fin 4 → Fin n} {t : ℝ}
theorem RR_dec (h : a.PosDef) (c d) : Decays₂ (RR a c d) :=
  (Weight₂.mul_rapid (by fun_prop) (rapid_gauss h.inv 0)).div_const _
theorem RR_01 (a) : RR a 0 1 = fun x => (nn a)⁻¹*gauss a⁻¹ 0 x := by ext x; simp only [RR]; /-> x : Cf  ⊢ (0 * loc a x + 1) * gauss a⁻¹ 0 x / nn a = (nn a)⁻¹ * gauss a⁻¹ 0 x -/ ring
theorem RR_trial (h : a.PosDef) : Trial (RR a 0 1) := by have := trial_gauss h.inv 0; rw [RR_01]; /-> this : Trial (gauss a⁻¹ 0)  ⊢ Trial fun x => (nn a)⁻¹ * gauss a⁻¹ 0 x -/ fun_prop
theorem combo_z (u : Fin n → ℝ) : combo u 0 = 0 := by simp [combo]
theorem RR_green (h : a.PosDef) {f} (hf : Trial f) : form Mol (RR a 0 1) f = ∫ x, RR a 1 0 x*f x := by
  rw [RR_01, form_const_mul, green (h := fun x => loc a x*gauss a⁻¹ 0 x) [] molW (trial_gauss h.inv 0) hf
    ((loc_w a).mul_rapid (rapid_gauss h.inv 0)).weight (fun _ _ => (contDiff_gauss _ _).contDiffAt), ← integral_const_mul]
  --> ⊢ ∫ (a_1 : Config 4), (nn a)⁻¹ * (loc a a_1 * gauss a⁻¹ 0 a_1 * f a_1) = ∫ (x : Cf), RR a 1 0 x * f x
  · congr 1; ext x; unfold RR; /-> x : Config 4  ⊢ (nn a)⁻¹ * (loc a x * gauss a⁻¹ 0 x * f x) = (1 * loc a x + 0) * gauss a⁻¹ 0 x / nn a * f x -/ ring
  --> ⊢ ∀ (x : Config 4), Apart [] x → -∑ i, lapOf i (gauss a⁻¹ 0) x / (2 * Mol.mass i) + Mol.potential x * gauss a⁻¹ 0 x = loc a x * gauss a⁻¹ 0 x
  · intro x _; simp only [lapOf_gauss h.inv, loc, combo_z, sub_zero, Fin.sum_univ_four, show ∀ i, Mol.mass i = 1 from fun _ => rfl]; /-> x : Config 4;  a✝ : Apart [] x  ⊢ (long) -/ ring
theorem RR_perm (a c d) (σ : Equiv.Perm (Fin 4)) (x : Cf) : RR a c d (x ∘ σ.symm) = RR (a.submatrix σ σ) c d x := by
  have : loc a (x ∘ σ.symm) = loc (a.submatrix σ σ) x := by
    rw [loc, loc, molecule_potential_comp, inv_submatrix_equiv, ← Equiv.sum_comp σ]; congr 2; ext i
    --> i : Fin 4
    --> ⊢ 3 * a⁻¹ (σ i) (σ i) - 2 * ‖combo (a⁻¹ (σ i)) (x ∘ ⇑(Equiv.symm σ))‖ ^ 2 = 3 * a⁻¹.submatrix (⇑σ) (⇑σ) i i - 2 * ‖combo (a⁻¹.submatrix (⇑σ) (⇑σ) i) x‖ ^ 2
    rw [combo, ← Equiv.sum_comp σ]; /-> ⊢ 3 * a⁻¹ (σ i) (σ i) - 2 * ‖∑ i_1, a⁻¹ (σ i) (σ i_1) • (x ∘ ⇑(Equiv.symm σ)) (σ i_1)‖ ^ 2 = … -/ simp [combo]
  simp only [RR, this, gauss_comp_perm, nn, inv_submatrix_equiv, det_submatrix_equiv_self]; /-> ⊢ (c * loc (submatrix a ⇑σ ⇑σ) x + d) * gauss (a⁻¹.submatrix ⇑σ ⇑σ) (0 ∘ ⇑σ) x / (π ^ 3 * √(det a) ^ 3) = (c * loc (submatrix a ⇑σ ⇑σ) x + d) * gauss (a⁻¹.submatrix ⇑σ ⇑σ) 0 x / (π ^ 3 * √(det a) ^ 3) -/ rfl
def lf (l : Fin 4 → Fin n) (u : V4) : Fin n → ℝ := ∑ i, Pi.single (l i) (u i)
theorem combo_lf (u : V4) (x : Config n) : combo u (x ∘ l) = combo (lf l u) x := by
  simp only [combo, lf, Finset.sum_apply, sum_smul]; rw [sum_comm]; /-> ⊢ ∑ i, u i • (x ∘ l) i = ∑ y, ∑ x_1, Pi.single (l y) (u y) x_1 • x x_1 -/ simp [Pi.single_apply]
theorem cov_lf (u v : V4) : cov S (lf l u) (lf r v) = u ⬝ᵥ S.submatrix l r *ᵥ v := by
  rw [cov_eq, lf, sum_dotProduct]; simp only [single_dotProduct, mulVec, lf, dotProduct_sum, dotProduct_single]; /-> ⊢ ∑ i, u i * ∑ x, S (l i) (r x) * v x = u ⬝ᵥ S.submatrix l r *ᵥ v -/ rfl
theorem lf_ne (h : l.Injective) {u} (hu : u < 10) : lf l (ch u) ≠ 0 := fun e => ch_ne hu <| funext fun i => by
  --> ⊢ ch u i = 0 i
  simpa [lf, Pi.single_apply, h.eq_iff] using congrFun e (l i)
structure Jt (S : Matrix (Fin n) (Fin n) ℝ) (l r : Fin 4 → Fin n) (a b C : M4) : Prop where
  pS : S.PosDef
  pa : a.PosDef
  pb : b.PosDef
  pC : C.PosDef
  il : l.Injective
  ir : r.Injective
  ll : S.submatrix l l = a-a*C⁻¹*a
  rr : S.submatrix r r = b-b*C⁻¹*b
  lr : S.submatrix l r = a*C⁻¹*b
theorem Jt.sym (h : Jt S l r a b C) : Jt S r l b a C := ⟨h.pS, h.pb, h.pa, h.pC, h.ir, h.il, h.rr, h.ll, by
  --> ⊢ S.submatrix r l = b * C⁻¹ * a
  simpa only [transpose_submatrix, transpose_mul, symm_of_posDef h.pS, symm_of_posDef h.pa, symm_of_posDef h.pb, symm_of_posDef h.pC.inv, mul_assoc] using congrArg transpose h.lr⟩
theorem sand (ha : a.PosDef) (hC : C.PosDef) (u v : V4) : u ⬝ᵥ (a*C⁻¹*b) *ᵥ v = cK C (a *ᵥ u) (b *ᵥ v) := by
  rw [(chol hC).1, ← mulVec_mulVec, ← mulVec_mulVec, dotProduct_mulVec u, ← mulVec_transpose, symm_of_posDef ha]
theorem row_inv (ha : a.PosDef) (i) : a *ᵥ a⁻¹ i = ev i := by
  rw [← vecMul_transpose, symm_of_posDef ha]; ext j
  --> j : Fin 4  ⊢ (a⁻¹ i ᵥ* a) j = ev i j
  exact congr($(nonsing_inv_mul a ha.det_pos.ne'.isUnit) i j).trans (by simp [ev, one_apply, Pi.single_apply, eq_comm])
theorem Jt.clr (h : Jt S l r a b C) (u v) : cov S (lf l u) (lf r v) = cK C (a *ᵥ u) (b *ᵥ v) := by rw [cov_lf, h.lr, sand h.pa h.pC]
theorem Jt.cll (h : Jt S l r a b C) (u) : cov S (lf l u) (lf l u) = u ⬝ᵥ a *ᵥ u - cK C (a *ᵥ u) (a *ᵥ u) := by
  rw [cov_lf, h.ll, sub_mulVec, dotProduct_sub, sand h.pa h.pC]
theorem Jt.cii (h : Jt S l r a b C) (i) : cov S (lf l (a⁻¹ i)) (lf l (a⁻¹ i)) = a⁻¹ i i-kk C i i := by
  rw [h.cll, row_inv h.pa]; /-> ⊢ a⁻¹ i ⬝ᵥ ev i - cK C (ev i) (ev i) = a⁻¹ i i - kk C i i -/ simp [kk, ev]
theorem Jt.cuu (h : Jt S l r a b C) {u} (hu : u < 10) : 0 < sl C a u ∧ cov S (lf l (ch u)) (lf l (ch u)) = (sl C a u)⁻¹^2 := by
  have p := cov_pos h.pS (lf_ne h.il hu)
  --> p : 0 < cov S (lf l (ch u)) (lf l (ch u))
  rw [h.cll] at p ⊢; unfold sl ss al; /-> p : 0 < ch u ⬝ᵥ a *ᵥ ch u - cK C (a *ᵥ ch u) (a *ᵥ ch u)  ⊢ 0 < (√(ch u ⬝ᵥ a *ᵥ ch u - cK C (a *ᵥ ch u) (a *ᵥ ch u)))⁻¹ ∧ ch u ⬝ᵥ a *ᵥ ch u - cK C (a *ᵥ ch u) (a *ᵥ ch u) = (√(ch u ⬝ᵥ a *ᵥ ch u - cK C (a *ᵥ ch u) (a *ᵥ ch u)))⁻¹⁻¹ ^ 2 -/ exact ⟨by positivity, by rw [inv_inv, sq_sqrt p.le]⟩
theorem Jt.le (h : Jt S l r a b C) {u v} (hu : u < 10) (hv : v < 10) : |sc C a b u v| ≤ 1 := by
  have P (x y : ℝ) (u v) : 0 ≤ x^2*cov S u u+2*x*y*cov S u v+y^2*cov S v v := by
    have := h.pS.posSemidef.dotProduct_mulVec_nonneg (x • u+y • v)
    --> this : 0 ≤ star (x • u + y • v) ⬝ᵥ S *ᵥ (x • u + y • v)
    simp only [star_trivial, mulVec_add, mulVec_smul, add_dotProduct, dotProduct_add, smul_dotProduct, dotProduct_smul, ← cov_eq, cov_comm h.pS v u, smul_eq_mul] at this
    --> this : 0 ≤ x * (x * cov S u u + y * cov S u v) + y * (x * cov S u v + y * cov S v v)
    linarith
  obtain ⟨p, e⟩ := h.cuu hu; obtain ⟨q, f⟩ := h.sym.cuu hv
  --> p : 0 < sl C a u;  e : cov S (lf l (ch u)) (lf l (ch u)) = (sl C a u)⁻¹ ^ 2;  q : 0 < sl C b v
  --> f : cov S (lf r (ch v)) (lf r (ch v)) = (sl C b v)⁻¹ ^ 2
  have k (s : ℝ) : 0 ≤ 1+2*s*sc C a b u v+s^2 := (P (sl C a u) (s*sl C b v) (lf l (ch u)) (lf r (ch v))).trans_eq (by rw [e, f, h.clr, sc, al, al]; /-> s : ℝ  ⊢ sl C a u ^ 2 * (sl C a u)⁻¹ ^ 2 + 2 * sl C a u * (s * sl C b v) * cK C (a *ᵥ ch u) (b *ᵥ ch v) + (s * sl C b v) ^ 2 * (sl C b v)⁻¹ ^ 2 = 1 + 2 * s * (cK C (a *ᵥ ch u) (b *ᵥ ch v) * (sl C a u * sl C b v)) + s ^ 2 -/ field_simp)
  rw [abs_le]; /-> ⊢ -1 ≤ sc C a b u v ∧ sc C a b u v ≤ 1 -/ constructor <;> linarith [k 1, k (-1)]
def Av (S : Matrix (Fin n) (Fin n) ℝ) (F : Config n → ℝ) (v : ℝ) := S.PosDef → Weight F ∧ avg S 0 F = v
section
variable {F G : Config n → ℝ} {v w : ℝ}
theorem Av.add (h : Av S F v) (g : Av S G w) : Av S (fun x => F x+G x) (v+w) := fun p => ⟨(h p).1.add (g p).1, by rw [avg_add p _ (h p).1 (g p).1, (h p).2, (g p).2]⟩
theorem Av.mul (h : Av S F v) (c : ℝ) : Av S (fun x => c*F x) (c*v) := fun p => ⟨(h p).1.const_mul c, by rw [avg_const_mul, (h p).2]⟩
theorem Av.c (c : ℝ) : Av S (fun _ => c) c := fun p => ⟨by fun_prop, avg_const p _ _⟩
theorem Av.sum {ι} (s : Finset ι) {F : ι → Config n → ℝ} {v : ι → ℝ} (h : ∀ i ∈ s, Av S (F i) (v i)) : Av S (fun x => ∑ i ∈ s, F i x) (∑ i ∈ s, v i) :=
  fun p => ⟨Weight.sum _ fun i hi => (h i hi p).1, by rw [avg_sum p _ fun i hi => (h i hi p).1]; /-> ⊢ ∑ i ∈ s, avg S 0 (F i) = ∑ i ∈ s, v i -/ exact sum_congr rfl fun i hi => (h i hi p).2⟩
theorem Av.to (h : Av S F v) (e : ∀ x, F x = G x) (f : v = w) : Av S G w := funext e ▸ f ▸ h
end
def k1 (a : M4) (l : Fin 4 → Fin n) (i : Fin 4) (x : Config n) := 3*a⁻¹ i i-2*‖combo (lf l (a⁻¹ i)) x‖^2
def v1 (l : Fin 4 → Fin n) (u : ℕ) (x : Config n) := 1/‖combo (lf l (ch u)) x‖
theorem loc_lf (a) (x : Config n) : loc a (x ∘ l) = ∑ i, k1 a l i x+∑ u ∈ range 10, qq u*v1 l u x := by simp only [loc, pot_eq, combo_lf, k1, v1]
theorem v1_w (u : ℕ) : Weight₂ (v1 l u) := by unfold v1; /-> ⊢ Weight₂ fun x => 1 / ‖combo (lf l (ch u)) x‖ -/ fun_prop
theorem av_sq (u) : Av S (fun x => ‖combo u x‖^2) (3/2*cov S u u) := fun p => ⟨by fun_prop, by simpa [combo_z] using avg_sq p 0 u 0⟩
theorem by0 (n) : boys n 0 = 1/(2*n+1) := by simp [boys]
theorem Jt.v (h : Jt S l r a b C) {u} (hu : u < 10) : Av S (v1 l u) (kap*sl C a u) := fun p => ⟨(v1_w u).weight, by
  --> ⊢ avg S 0 (v1 l u) = kap * sl C a u
  have := avg_inv p (lf_ne h.il hu) 0 0
  --> this : (avg S 0 fun x => 1 / ‖combo (lf l (ch u)) x - 0‖) = qm_avg_inv (cov S (lf l (ch u)) (lf l (ch u))) (‖combo (lf l (ch u)) 0 - 0‖ ^ 2)
  simp only [sub_zero] at this
  --> this : (avg S 0 fun x => 1 / ‖combo (lf l (ch u)) x‖) = qm_avg_inv (cov S (lf l (ch u)) (lf l (ch u))) (‖combo (lf l (ch u)) 0‖ ^ 2)
  obtain ⟨q, e⟩ := h.cuu hu
  --> q : 0 < sl C a u;  e : cov S (lf l (ch u)) (lf l (ch u)) = (sl C a u)⁻¹ ^ 2
  refine this.trans ?_
  --> ⊢ qm_avg_inv (cov S (lf l (ch u)) (lf l (ch u))) (‖combo (lf l (ch u)) 0‖ ^ 2) = kap * sl C a u
  rw [qm_avg_inv, e, sqrt_mul pi_pos.le, sqrt_sq (by positivity)]; simp [combo_z, by0, kap]; /-> ⊢ 2 / (√π * (sl C a u)⁻¹) = 2 / √π * sl C a u -/ field_simp⟩
theorem Jt.h (h : Jt S l r a b C) : Av S (fun x => loc a (x ∘ l)) (sT C+sV C a) :=
  ((Av.sum univ fun i _ => (Av.c (3*a⁻¹ i i)).add ((av_sq (lf l (a⁻¹ i))).mul (-2))).add (Av.sum (range 10) fun u hu => (h.v (mem_range.1 hu)).mul (qq u))).to
    (fun x => by simp only [loc_lf, k1, Fin.sum_univ_four]; ring) (by simp only [h.cii, sT, sV, sum10, Fin.sum_univ_four]; ring)
theorem Jt.kk (h : Jt S l r a b C) : Av S (fun x => (∑ i, k1 a l i x)*∑ i, k1 b r i x) (sT C^2+6*sKK C) := by
  have s (u v) : Av S (fun x => ‖combo u x‖^2*‖combo v x‖^2) (3/2*cov S u u*(3/2*cov S v v)+3/2*cov S u v^2) :=
    fun p => ⟨by fun_prop, by simpa [combo_z] using avg_sq_mul_sq p 0 u v 0 0⟩
  have e (i j) : Av S (fun x => k1 a l i x*k1 b r j x) (9*Ti.kk C i i*Ti.kk C j j+6*Ti.kk C i j^2) :=
    ((((Av.c (9*a⁻¹ i i*b⁻¹ j j)).add ((av_sq (lf l (a⁻¹ i))).mul (-6*b⁻¹ j j))).add ((av_sq (lf r (b⁻¹ j))).mul (-6*a⁻¹ i i))).add ((s (lf l (a⁻¹ i)) (lf r (b⁻¹ j))).mul 4)).to
      (fun x => by unfold k1; ring) (by rw [h.cii, h.sym.cii, h.clr, row_inv h.pa, row_inv h.pb]; unfold Ti.kk; /-> i j : Fin 4  ⊢ 9 * a⁻¹ i i * b⁻¹ j j + -6 * b⁻¹ j j * (3 / 2 * (a⁻¹ i i - cK C (ev i) (ev i))) + -6 * a⁻¹ i i * (3 / 2 * (b⁻¹ j j - cK C (ev j) (ev j))) + 4 * (3 / 2 * (a⁻¹ i i - cK C (ev i) (ev i)) * (3 / 2 * (b⁻¹ j j - cK C (ev j) (ev j))) + 3 / 2 * cK C (ev i) (ev j) ^ 2) = 9 * cK C (ev i) (ev i) * cK C (ev j) (ev j) + 6 * cK C (ev i) (ev j) ^ 2 -/ ring)
  have c (i j) : Ti.kk C i j = Ti.kk C j i := by unfold Ti.kk cK; /-> ⊢ fs0 C (ev i) * fs0 C (ev j) + fs1 C (ev i) * fs1 C (ev j) + fs2 C (ev i) * fs2 C (ev j) + fs3 C (ev i) * fs3 C (ev j) = fs0 C (ev j) * fs0 C (ev i) + fs1 C (ev j) * fs1 C (ev i) + fs2 C (ev j) * fs2 C (ev i) + fs3 C (ev j) * fs3 C (ev i) -/ ring
  exact (Av.sum univ fun i _ => Av.sum univ fun j _ => e i j).to (fun x => (sum_mul_sum ..).symm)
    (by simp only [Fin.sum_univ_four, sT, sKK, c 0 1, c 0 2, c 0 3, c 1 2, c 1 3, c 2 3]; ring)
theorem Jt.kv (h : Jt S l r a b C) : Av S (fun x => (∑ i, k1 a l i x)*∑ u ∈ range 10, qq u*v1 r u x) (sT C*sV C b+sD C b) := by
  have e (i) {u} (hu : u < 10) : Av S (fun x => k1 a l i x*v1 r u x) (kap*sl C b u*(3*Ti.kk C i i+sz C b u i^2)) := by
    have s : Av S (fun x => ‖combo (lf l (a⁻¹ i)) x-0‖^2/‖combo (lf r (ch u)) x-0‖) _ := fun p => ⟨by fun_prop, avg_sq_div_norm p (lf_ne h.ir hu) 0 _ 0 0⟩
    --> s : Av S (fun x => ‖combo (lf l (a⁻¹ i)) x - 0‖ ^ 2 / ‖combo (lf r (ch u)) x - 0‖) (qm_avg_sq_div (cov S (lf r (ch u)) (lf r (ch u))) (cov S (lf l (a⁻¹ i)) (lf r (ch u))) (cov S (lf l (a⁻¹ i)) (lf l (a⁻¹ i))) (‖combo (lf r (ch u)) 0 - 0‖ ^ 2) (inner ℝ (combo (lf l (a⁻¹ i)) 0 - 0) (combo (lf r (ch u)) 0 - 0)) (‖combo (lf l (a⁻¹ i)) 0 - 0‖ ^ 2))
    refine (((h.sym.v hu).mul (3*a⁻¹ i i)).add (s.mul (-2))).to (fun x => by simp only [k1, v1, sub_zero]; ring) ?_
    --> ⊢ 3 * a⁻¹ i i * (kap * sl C b u) + -2 * qm_avg_sq_div (cov S (lf r (ch u)) (lf r (ch u))) (cov S (lf l (a⁻¹ i)) (lf r (ch u))) (cov S (lf l (a⁻¹ i)) (lf l (a⁻¹ i))) (‖combo (lf r (ch u)) 0 - 0‖ ^ 2) (inner ℝ (combo (lf l (a⁻¹ i)) 0 - 0) (combo (lf r (ch u)) 0 - 0)) (‖combo (lf l (a⁻¹ i)) 0 - 0‖ ^ 2) = kap * sl C b u * (3 * Ti.kk C i i + sz C b u i ^ 2)
    obtain ⟨q, e⟩ := h.sym.cuu hu
    --> q : 0 < sl C b u;  e : cov S (lf r (ch u)) (lf r (ch u)) = (sl C b u)⁻¹ ^ 2
    rw [qm_avg_sq_div, e, sqrt_mul pi_pos.le, sqrt_sq (by positivity), h.cii, h.clr, row_inv h.pa]; simp [combo_z, by0, kap, sz, al]; field_simp; /-> ⊢ 3 * (a⁻¹ i i * (2 + 1) + -((a⁻¹ i i - Ti.kk C i i) * (2 + 1) - sl C b u ^ 2 * cK C (ev i) (b *ᵥ ch u) ^ 2)) = (2 + 1) * (3 * Ti.kk C i i + sl C b u ^ 2 * cK C (ev i) (b *ᵥ ch u) ^ 2) -/ ring
  exact (Av.sum (range 10) fun u hu => (Av.sum univ fun i _ => e i (mem_range.1 hu)).mul (qq u)).to (fun x => by simp only [← sum_mul, sum10]; /-> x : Config n  ⊢ (long) -/ ring)
    (by simp only [sV, sD, sum10]; simp only [Fin.sum_univ_four, sT, szz]; ring)
theorem Jt.vv (h : Jt S l r a b C) : Av S (fun x => (∑ u ∈ range 10, qq u*v1 l u x)*∑ u ∈ range 10, qq u*v1 r u x) (sVV C a b) := by
  have e {u v} (hu : u < 10) (hv : v < 10) : Av S (fun x => v1 l u x*v1 r v x) (kap*kap*(sl C a u*(sl C b v*fA (sc C a b u v)))) := fun p => ⟨(v1_w u).mul (v1_w v), by
    --> u v : ℕ;  hu : u < 10;  hv : v < 10;  p : S.PosDef
    --> ⊢ (avg S 0 fun x => v1 l u x * v1 r v x) = kap * kap * (sl C a u * (sl C b v * fA (sc C a b u v)))
    obtain ⟨q, e⟩ := h.cuu hu; obtain ⟨q', f⟩ := h.sym.cuu hv
    --> q : 0 < sl C a u;  e : cov S (lf l (ch u)) (lf l (ch u)) = (sl C a u)⁻¹ ^ 2;  q' : 0 < sl C b v
    --> f : cov S (lf r (ch v)) (lf r (ch v)) = (sl C b v)⁻¹ ^ 2
    simp only [v1, mul_one_div]
    --> ⊢ (avg S 0 fun x => 1 / ‖combo (lf l (ch u)) x‖ / ‖combo (lf r (ch v)) x‖) = …
    rw [avg_inv_inv_centred p (lf_ne h.ir hv) (lf_ne h.il hu), e, f, h.clr, qm_avg_inv_inv, ← mul_pow, sqrt_sq (by positivity), kap, div_mul_div_comm, mul_self_sqrt pi_pos.le]
    --> ⊢ (if cK C (a *ᵥ ch u) (b *ᵥ ch v) = 0 then 4 / (π * ((sl C b v)⁻¹ * (sl C a u)⁻¹)) else 4 / (π * cK C (a *ᵥ ch u) (b *ᵥ ch v)) * arcsin (cK C (a *ᵥ ch u) (b *ᵥ ch v) / ((sl C b v)⁻¹ * (sl C a u)⁻¹))) = 2 * 2 / π * …
    simp only [fA, sc, al, mul_eq_zero, q.ne', q'.ne', or_false]
    --> ⊢ … = 2 * 2 / π * (sl C a u * (sl C b v * if cK C (a *ᵥ ch u) (b *ᵥ ch v) = 0 then 1 else arcsin (cK C (a *ᵥ ch u) (b *ᵥ ch v) * (sl C a u * sl C b v)) / (cK C (a *ᵥ ch u) (b *ᵥ ch v) * (sl C a u * sl C b v))))
    split_ifs <;> field_simp <;> ring_nf⟩
  refine (Av.sum (range 10) fun u hu => (Av.sum (range 10) fun v hv => (e (mem_range.1 hu) (mem_range.1 hv)).mul (qq v)).mul (qq u)).to (fun x => ?_) ?_
  --> x : Config n  ⊢ ∑ i ∈ range 10, qq i * ∑ i_1 ∈ range 10, qq i_1 * (v1 l i x * v1 r i_1 x) = …
  · simp only [sum10]; ring
  --> ⊢ ∑ i ∈ range 10, qq i * ∑ i_1 ∈ range 10, qq i_1 * (kap * kap * (sl C a i * (sl C b i_1 * fA (sc C a b i i_1)))) = sVV C a b
  · simp only [sVV, sR, sum10]; ring
def El (a b C : M4) (p q r s : ℝ) := (p*sHH C a b+q*(sT C+sV C a)+r*(sT C+sV C b)+s)*sS C
theorem Jt.all (h : Jt S l r a b C) (c d c' d' : ℝ) :
    avg S 0 (fun x => (c*loc a (x ∘ l)+d)*(c'*loc b (x ∘ r)+d'))*sS C = El a b C (c*c') (c*d') (d*c') (d*d') := by
  unfold El; congr 1
  --> ⊢ … = c * c' * sHH C a b + c * d' * (sT C + sV C a) + d * c' * (sT C + sV C b) + d * d'
  exact ((((((((h.kk.add h.kv).add h.sym.kv).add h.vv).mul (c*c')).add (h.h.mul (c*d'))).add (h.sym.h.mul (d*c'))).add (Av.c (d*d'))).to
    (fun x => by simp only [loc_lf]; ring) (by unfold sHH; ring) h.pS).2
theorem inv_l (h : a.PosDef) : a⁻¹*a = 1 := nonsing_inv_mul a h.det_pos.ne'.isUnit
theorem inv_r (h : a.PosDef) : a*a⁻¹ = 1 := mul_nonsing_inv a h.det_pos.ne'.isUnit
theorem jt0 (ha : a.PosDef) (hb : b.PosDef) : Jt (a⁻¹+b⁻¹)⁻¹ id id a b (a+b) := by
  have k {a b : M4} (ha : a.PosDef) (hb : b.PosDef) : (a⁻¹+b⁻¹)⁻¹ = a*(a+b)⁻¹*b ∧ a*(a+b)⁻¹*b = a-a*(a+b)⁻¹*a := by
    constructor
    --> ⊢ (a⁻¹ + b⁻¹)⁻¹ = a * (a + b)⁻¹ * b
    · apply inv_eq_right_inv
      --> ⊢ (a⁻¹ + b⁻¹) * (a * (a + b)⁻¹ * b) = 1
      rw [← mul_assoc, ← mul_assoc, show (a⁻¹+b⁻¹)*a = b⁻¹*(a+b) by rw [add_mul, mul_add, inv_l ha, inv_l hb, add_comm], mul_assoc b⁻¹, inv_r (ha.add hb), mul_one, inv_l hb]
    --> ⊢ a * (a + b)⁻¹ * b = a - a * (a + b)⁻¹ * a
    · rw [eq_sub_iff_add_eq', ← mul_add, mul_assoc, inv_l (ha.add hb), mul_one]
  exact ⟨(ha.inv.add hb.inv).inv, ha, hb, ha.add hb, fun _ _ => id, fun _ _ => id, (k ha hb).1.trans (k ha hb).2,
    by rw [add_comm a, add_comm a⁻¹]; exact (k hb ha).1.trans (k hb ha).2, (k ha hb).1⟩
theorem int_avg (h : S.PosDef) (F : Config n → ℝ) : ∫ x, F x*gauss S 0 x = √(π^n/S.det)^3*avg S⁻¹ 0 F := by
  have := h.det_pos
  rw [avg, nonsing_inv_nonsing_inv _ this.ne'.isUnit, det_nonsing_inv, Ring.inverse_eq_inv, ← div_eq_mul_inv]; field_simp
theorem nrm {s d : ℝ} (ha : a.PosDef) (hb : b.PosDef) (hC : C.PosDef) (hs : 0 < s) (e : d*(a.det*b.det)*s^2 = C.det) :
    √(π^4/d)^3 = s^3*nn a*nn b*sS C := by
  have p := ha.det_pos; have q := hb.det_pos; have r := hC.det_pos
  --> p : 0 < det a;  q : 0 < det b;  r : 0 < det C
  have d0 : d ≠ 0 := by rintro rfl; /-> e : 0 * (det a * det b) * s ^ 2 = det C  ⊢ False -/ linarith
  rw [show π^4/d = (π^2*s*√a.det*√b.det/√C.det)^2 by simp only [div_pow, mul_pow, sq_sqrt p.le, sq_sqrt q.le, sq_sqrt r.le]; rw [← e]; /-> ⊢ π ^ 4 / d = (π ^ 2) ^ 2 * s ^ 2 * det a * det b / (d * (det a * det b) * s ^ 2) -/ field_simp,
    sqrt_sq (by positivity), (chol hC).2, nn, nn]; /-> ⊢ (π ^ 2 * s * √(det a) * √(det b) / √(det C)) ^ 3 = s ^ 3 * (π ^ 3 * √(det a) ^ 3) * (π ^ 3 * √(det b) ^ 3) * (√(det C))⁻¹ ^ 3 -/ ring
theorem nn_pos (ha : a.PosDef) : 0 < nn a := by have := ha.det_pos; unfold nn; /-> this : 0 < det a  ⊢ 0 < π ^ 3 * √(det a) ^ 3 -/ positivity
theorem joint (ha : a.PosDef) (hb : b.PosDef) (ht : 0 ≤ t) : ∃ (n : ℕ) (S : Matrix (Fin n) (Fin n) ℝ) (l r : _), Jt S l r a b (a+b+t • 1) ∧
    ∀ F G : Cf → ℝ, hk t (fun x => F x*gauss a⁻¹ 0 x/nn a) (fun x => G x*gauss b⁻¹ 0 x/nn b) = avg S 0 (fun x => F (x ∘ l)*G (x ∘ r))*sS (a+b+t • 1) := by
  have na := nn_pos ha; have nb := nn_pos hb
  --> na : 0 < nn a;  nb : 0 < nn b
  rcases ht.eq_or_lt with rfl | ht
  --> ht : 0 ≤ 0
  --> ⊢ ∃ n S l r, Jt S l r a b (a + b + 0 • 1) ∧ ∀ (F G : Cf → ℝ), (hk 0 … fun x => G x * gauss b⁻¹ 0 x / nn b) = … * sS (a + b + 0 • 1)
  · rw [zero_smul, add_zero]; refine ⟨_, _, _, _, jt0 ha hb, fun F G => ?_⟩
    --> F G : Cf → ℝ  ⊢ … = (avg (a⁻¹ + b⁻¹)⁻¹ 0 fun x => F (x ∘ id) * G (x ∘ id)) * sS (a + b)
    have := int_avg (ha.inv.add hb.inv) fun x => F x*G x
    --> this : ∫ (x : Config 4), F x * G x * gauss (a⁻¹ + b⁻¹) 0 x = √(π ^ 4 / (a⁻¹ + b⁻¹).det) ^ 3 * avg (a⁻¹ + b⁻¹)⁻¹ 0 fun x => F x * G x
    rw [nrm (s := 1) ha hb (ha.add hb) one_pos (by
      --> ⊢ (a⁻¹ + b⁻¹).det * (det a * det b) * 1 ^ 2 = (a + b).det
      rw [show a+b = a*(a⁻¹+b⁻¹)*b by rw [mul_add, add_mul, inv_r ha, mul_assoc, inv_l hb]; simp [add_comm], det_mul, det_mul]; ring)] at this
    --> this : … = 1 ^ 3 * nn a * nn b * sS (a + b) * …
    rw [hk, if_pos rfl]; trans (∫ x, F x*G x*gauss (a⁻¹+b⁻¹) 0 x)/(nn a*nn b)
    --> ⊢ ∫ (x : Cf), F x * gauss a⁻¹ 0 x / nn a * (G x * gauss b⁻¹ 0 x / nn b) = (∫ (x : Cf), F x * G x * gauss (a⁻¹ + b⁻¹) 0 x) / (nn a * nn b)
    · rw [← integral_div]; congr 1; ext x; simp only [gauss_eq, add_bil, neg_add, exp_add]; /-> x : Cf  ⊢ F x * rexp (-bil a⁻¹ (x - 0) (x - 0)) / nn a * (G x * rexp (-bil b⁻¹ (x - 0) (x - 0)) / nn b) = F x * G x * (rexp (-bil a⁻¹ (x - 0) (x - 0)) * rexp (-bil b⁻¹ (x - 0) (x - 0))) / (nn a * nn b) -/ ring
    --> ⊢ (∫ (x : Cf), F x * G x * gauss (a⁻¹ + b⁻¹) 0 x) / (nn a * nn b) = …
    · rw [this]; simp only [Function.comp_id]; /-> ⊢ (1 ^ 3 * nn a * nn b * sS (a + b) * avg (a⁻¹ + b⁻¹)⁻¹ 0 fun x => F x * G x) / (nn a * nn b) = (avg (a⁻¹ + b⁻¹)⁻¹ 0 fun x => F x * G x) * sS (a + b) -/ field_simp
  --> ht : 0 < t
  have hC : (a+b+t • 1).PosDef := (ha.add hb).add (PosDef.one.smul ht)
  obtain ⟨C, eC⟩ : ∃ C, C = a+b+t • 1 := ⟨_, rfl⟩
  rw [← eC] at hC ⊢
  --> hC : PosDef C  ⊢ ∃ n S l r, Jt S l r a b C ∧ ∀ (F G : Cf → ℝ), … = … * sS C
  let s := t⁻¹
  have st : s*t = 1 := inv_mul_cancel₀ ht.ne'
  let L : Matrix (Fin 4 ⊕ Fin 4) (Fin 4 ⊕ Fin 4) ℝ := fromBlocks (a⁻¹+s • 1) (-s • 1) (-s • 1) (b⁻¹+s • 1)
  have pL : L.PosDef := by
    refine .of_dotProduct_mulVec_pos (by simp [L, IsHermitian, fromBlocks_transpose, symm_of_posDef ha.inv, symm_of_posDef hb.inv]) fun x hx => ?_
    --> x : Fin 4 ⊕ Fin 4 → ℝ;  hx : x ≠ 0  ⊢ 0 < star x ⬝ᵥ L *ᵥ x
    obtain ⟨u, v, rfl⟩ : ∃ u v, x = Sum.elim u v := ⟨_, _, (Sum.elim_comp_inl_inr x).symm⟩
    --> ⊢ 0 < star (u ⊕ᵥ v) ⬝ᵥ L *ᵥ (u ⊕ᵥ v)
    have q : 0 ≤ s*((u-v) ⬝ᵥ (u-v)) := mul_nonneg (by positivity) (dotProduct_self_star_nonneg (u-v))
    have p1 := ha.inv.posSemidef.dotProduct_mulVec_nonneg u; have p2 := hb.inv.posSemidef.dotProduct_mulVec_nonneg v
    --> p1 : 0 ≤ star u ⬝ᵥ a⁻¹ *ᵥ u;  p2 : 0 ≤ star v ⬝ᵥ b⁻¹ *ᵥ v
    have p : 0 < star u ⬝ᵥ a⁻¹ *ᵥ u+star v ⬝ᵥ b⁻¹ *ᵥ v := by
      by_cases e : u = 0
      --> e : u = 0
      · exact add_pos_of_nonneg_of_pos p1 (hb.inv.dotProduct_mulVec_pos fun f => hx (by simp [e, f]))
      --> e : ¬u = 0
      · exact add_pos_of_pos_of_nonneg (ha.inv.dotProduct_mulVec_pos e) p2
    simp [L, fromBlocks_mulVec, add_mulVec, smul_mulVec, neg_mulVec] at p q ⊢; /-> p : 0 < u ⬝ᵥ a⁻¹ *ᵥ u + v ⬝ᵥ b⁻¹ *ᵥ v;  q : 0 ≤ s * (u ⬝ᵥ u - v ⬝ᵥ u - (u ⬝ᵥ v - v ⬝ᵥ v))  ⊢ 0 < u ⬝ᵥ a⁻¹ *ᵥ u + s * u ⬝ᵥ u + -(s * u ⬝ᵥ v) + (-(s * v ⬝ᵥ u) + (v ⬝ᵥ b⁻¹ *ᵥ v + s * v ⬝ᵥ v)) -/ linarith
  have k (x : M4) : s • (a*(C⁻¹*x))+s • (b*(C⁻¹*x))+C⁻¹*x = s • x := by
    have : (a+b+t • 1)*(C⁻¹*x) = x := by rw [← eC, ← mul_assoc, inv_r hC, one_mul]
    conv_rhs => rw [← this]
    --> ⊢ s • (a * (C⁻¹ * x)) + s • (b * (C⁻¹ * x)) + C⁻¹ * x = s • ((a + b + t • 1) * (C⁻¹ * x))
    simp [add_mul, smul_smul, st]
  have iL : L⁻¹ = fromBlocks (a-a*C⁻¹*a) (a*C⁻¹*b) (b*C⁻¹*a) (b-b*C⁻¹*b) := by
    apply inv_eq_right_inv; rw [← fromBlocks_one]; simp only [L, fromBlocks_multiply]
    --> ⊢ fromBlocks ((a⁻¹ + s • 1) * (a - a * C⁻¹ * a) + -s • 1 * (b * C⁻¹ * a)) ((a⁻¹ + s • 1) * (a * C⁻¹ * b) + -s • 1 * (b - b * C⁻¹ * b)) (-s • 1 * (a - a * C⁻¹ * a) + (b⁻¹ + s • 1) * (b * C⁻¹ * a)) (-s • 1 * (a * C⁻¹ * b) + (b⁻¹ + s • 1) * (b - b * C⁻¹ * b)) = fromBlocks 1 0 0 1
    congr 1 <;> simp only [add_mul, mul_sub, mul_assoc, smul_mul_assoc, one_mul, inv_l ha, inv_l hb, ← mul_assoc a⁻¹, ← mul_assoc b⁻¹]
    --> ⊢ 1 + s • a - (C⁻¹ * a + s • (a * (C⁻¹ * a))) + -s • (b * (C⁻¹ * a)) = 1
    · linear_combination (norm := module) -k a
    --> ⊢ C⁻¹ * b + s • (a * (C⁻¹ * b)) + (-s • b - -s • (b * (C⁻¹ * b))) = 0
    · linear_combination (norm := module) k b
    --> ⊢ -s • a - -s • (a * (C⁻¹ * a)) + (C⁻¹ * a + s • (b * (C⁻¹ * a))) = 0
    · linear_combination (norm := module) k a
    --> ⊢ -s • (a * (C⁻¹ * b)) + (1 + s • b - (C⁻¹ * b + s • (b * (C⁻¹ * b)))) = 1
    · linear_combination (norm := module) -k b
  have dL : L.det*(a.det*b.det) = s^4*C.det := by
    have : fromBlocks 1 0 1 1*L*fromBlocks a 0 0 b = fromBlocks (1+s • a) (-s • b) 1 (1:M4) := by simp [L, fromBlocks_multiply, add_mul, inv_l ha, inv_l hb]
    have := congrArg det this
    --> this : (fromBlocks 1 0 1 1 * L * fromBlocks a 0 0 b).det = (fromBlocks (1 + s • a) (-s • b) 1 1).det
    rw [det_mul, det_mul, det_fromBlocks_zero₁₂, det_fromBlocks_zero₁₂, det_fromBlocks_one₂₂, show 1+s • a- -s • b*1 = s • C by simp [eC, smul_smul, st]; abel] at this
    --> this : det 1 * det 1 * L.det * (det a * det b) = det (s • C)
    simpa using this
  let e : Fin 4 ⊕ Fin 4 ≃ Fin (4+4) := finSumFinEquiv
  clear_value e
  have pM := pL.submatrix e.symm.injective
  --> pM : (L.submatrix ⇑e.symm ⇑e.symm).PosDef
  refine ⟨_, _, e ∘ Sum.inl, e ∘ Sum.inr, ⟨pM.inv, ha, hb, hC, e.injective.comp Sum.inl_injective, e.injective.comp Sum.inr_injective, ?_, ?_, ?_⟩, fun F G => ?_⟩
  --> ⊢ (L.submatrix ⇑e.symm ⇑e.symm)⁻¹.submatrix (⇑e ∘ Sum.inl) (⇑e ∘ Sum.inl) = a - a * C⁻¹ * a
  iterate 3 (rw [inv_submatrix_equiv, iL]; ext i j; simp)
  --> F G : Cf → ℝ
  --> ⊢ … = (avg (L.submatrix ⇑e.symm ⇑e.symm)⁻¹ 0 fun x => F (x ∘ ⇑e ∘ Sum.inl) * G (x ∘ ⇑e ∘ Sum.inr)) * sS C
  have := int_avg pM fun x => F (x ∘ e ∘ Sum.inl)*G (x ∘ e ∘ Sum.inr)
  --> this : ∫ (x : Config (4 + 4)), F (x ∘ ⇑e ∘ Sum.inl) * G (x ∘ ⇑e ∘ Sum.inr) * gauss (L.submatrix ⇑e.symm ⇑e.symm) 0 x = √(π ^ (4 + 4) / (L.submatrix ⇑e.symm ⇑e.symm).det) ^ 3 * avg (L.submatrix ⇑e.symm ⇑e.symm)⁻¹ 0 fun x => F (x ∘ ⇑e ∘ Sum.inl) * G (x ∘ ⇑e ∘ Sum.inr)
  rw [det_submatrix_equiv_self, show π^(4+4)/L.det = π^4/(L.det/π^4) by field_simp, nrm (s := (π*t)^2) ha hb hC (by positivity) (by rw [div_mul_eq_mul_div, dL]; simp only [s]; field_simp)] at this
  --> this : … = ((π * t) ^ 2) ^ 3 * nn a * nn b * sS C * …
  rw [hk, if_neg ht.ne', ← (volume_measurePreserving_sumPiEquivProdPi fun _ : Fin 4 ⊕ Fin 4 => Space).integral_comp',
    ← (volume_measurePreserving_piCongrLeft (fun _ => Space) e).symm.integral_comp']
  trans ((π*t)^6)⁻¹*((∫ x : Config (4+4), F (x ∘ e ∘ Sum.inl)*G (x ∘ e ∘ Sum.inr)*gauss (L.submatrix e.symm e.symm) 0 x)/(nn a*nn b))
  swap; /-> ⊢ ((π * t) ^ 6)⁻¹ * ((∫ (x : Config (4 + 4)), … * gauss (L.submatrix ⇑e.symm ⇑e.symm) 0 x) / (nn a * nn b)) = (avg (L.submatrix ⇑e.symm ⇑e.symm)⁻¹ 0 fun x => F (x ∘ ⇑e ∘ Sum.inl) * G (x ∘ ⇑e ∘ Sum.inr)) * sS C -/ (rw [this]; /-> ⊢ ((π * t) ^ 6)⁻¹ * ((((π * t) ^ 2) ^ 3 * nn a * nn b * sS C * avg (L.submatrix ⇑e.symm ⇑e.symm)⁻¹ 0 …) / (nn a * nn b)) = (avg (L.submatrix ⇑e.symm ⇑e.symm)⁻¹ 0 fun x => F (x ∘ ⇑e ∘ Sum.inl) * G (x ∘ ⇑e ∘ Sum.inr)) * sS C -/ field_simp)
  rw [← integral_div]; congr 2; ext x
  --> x : Fin (4 + 4) → Space  ⊢ (long)
  have : gauss (L.submatrix e.symm e.symm) 0 x = gauss a⁻¹ 0 (x ∘ e ∘ Sum.inl)*gauss b⁻¹ 0 (x ∘ e ∘ Sum.inr)*exp (-(∑ i, ‖x (e (.inl i))-x (e (.inr i))‖^2)/t) := by
    simp only [gauss, ← exp_add, ← real_inner_self_eq_norm_sq, Pi.zero_apply, sub_zero, inner_sub_left, inner_sub_right]; congr 1
    simp only [← e.sum_comp, submatrix_apply, e.symm_apply_apply]
    simp [L, s, add_mul, sum_add_distrib, one_apply, ← mul_sum]; ring
  rw [this]
  change F (x ∘ e ∘ Sum.inl)*gauss a⁻¹ 0 (x ∘ e ∘ Sum.inl)/nn a*(G (x ∘ e ∘ Sum.inr)*gauss b⁻¹ 0 (x ∘ e ∘ Sum.inr)/nn b)*exp (-(∑ i, ‖x (e (.inl i))-x (e (.inr i))‖^2)/t) = _
  --> ⊢ F (x ∘ ⇑e ∘ Sum.inl) * gauss a⁻¹ 0 (x ∘ ⇑e ∘ Sum.inl) / nn a * (G (x ∘ ⇑e ∘ Sum.inr) * gauss b⁻¹ 0 (x ∘ ⇑e ∘ Sum.inr) / nn b) * rexp ((-∑ i, ‖x (e (Sum.inl i)) - x (e (Sum.inr i))‖ ^ 2) / t) = … * (gauss a⁻¹ 0 (x ∘ ⇑e ∘ Sum.inl) * gauss b⁻¹ 0 (x ∘ ⇑e ∘ Sum.inr) * rexp ((-∑ i, ‖x (e (Sum.inl i)) - x (e (Sum.inr i))‖ ^ 2) / t)) / (nn a * nn b)
  ring
theorem hk_RR (ha : a.PosDef) (hb : b.PosDef) (ht : 0 ≤ t) (c d c' d') : hk t (RR a c d) (RR b c' d') = El a b (a+b+t • 1) (c*c') (c*d') (d*c') (d*d') := by
  obtain ⟨n, S, l, r, h, e⟩ := joint ha hb ht
  --> n : ℕ;  S : Matrix (Fin n) (Fin n) ℝ;  l r : Fin 4 → Fin n;  h : Jt S l r a b (a + b + t • 1)
  --> e : ∀ (F G : Cf → ℝ), (hk t (fun x => F x * gauss a⁻¹ 0 x / nn a) fun x => G x * gauss b⁻¹ 0 x / nn b) = (avg S 0 fun x => F (x ∘ l) * G (x ∘ r)) * sS (a + b + t • 1)
  exact (e _ _).trans (h.all ..)
theorem kh (F : Ball.Facts) {I J : ℕ} (ha : a.PosDef) (hb : b.PosDef) (gi : Good I a) (gj : Good J b) (t : ℕ) :
    KH I J t a b (a+b+((t:ℝ)/2^60) • 1) (t/2^60) := by
  obtain ⟨n, S, l, r, h, -⟩ := joint ha hb (t := t/2^60) (by positivity)
  --> n : ℕ;  S : Matrix (Fin n) (Fin n) ℝ;  l r : Fin 4 → Fin n
  --> h : Jt S l r a b (a + b + (↑t / 2 ^ 60) • 1)
  refine ⟨F, gi, gj, ms_ex.2 (by rw [dec_two]; ring), rfl, fun u hu v hv => h.le hu hv, ?_⟩
  --> ⊢ t = 0 → ∀ u < 10, sc (a + b + (↑t / 2 ^ 60) • 1) a b u u = 1
  rintro rfl u hu
  --> h : Jt S l r a b (a + b + (↑0 / 2 ^ 60) • 1);  u : ℕ;  hu : u < 10
  --> ⊢ sc (a + b + (↑0 / 2 ^ 60) • 1) a b u u = 1
  rw [Nat.cast_zero, zero_div, zero_smul, add_zero]
  --> ⊢ sc (a + b) a b u u = 1
  have h := jt0 ha hb
  --> h : Jt (a⁻¹ + b⁻¹)⁻¹ id id a b (a + b)
  obtain ⟨p, e⟩ := h.cuu hu; obtain ⟨q, f⟩ := h.sym.cuu hu
  --> p : 0 < sl (a + b) a u;  e : cov (a⁻¹ + b⁻¹)⁻¹ (lf id (ch u)) (lf id (ch u)) = (sl (a + b) a u)⁻¹ ^ 2
  --> q : 0 < sl (a + b) b u;  f : cov (a⁻¹ + b⁻¹)⁻¹ (lf id (ch u)) (lf id (ch u)) = (sl (a + b) b u)⁻¹ ^ 2
  have : sl (a+b) a u = sl (a+b) b u := inv_injective ((sq_eq_sq₀ (by positivity) (by positivity)).1 (e.symm.trans f))
  rw [sc, al, al, ← h.clr, f, this]; /-> ⊢ (sl (a + b) b u)⁻¹ ^ 2 * (sl (a + b) b u * sl (a + b) b u) = 1 -/ field_simp
theorem hk_symm (f g) : hk t f g = hk t g f := by
  unfold hk; split_ifs; /-> h✝ : t = 0  ⊢ ∫ (x : Cf), f x * g x = ∫ (x : Cf), g x * f x -/ simp only [mul_comm]
  --> h✝ : ¬t = 0
  --> ⊢ ((π * t) ^ 6)⁻¹ * ∫ (z : Cf × Cf), f z.1 * g z.2 * rexp ((-∑ i, ‖z.1 i - z.2 i‖ ^ 2) / t) = ((π * t) ^ 6)⁻¹ * ∫ (z : Cf × Cf), g z.1 * f z.2 * rexp ((-∑ i, ‖z.1 i - z.2 i‖ ^ 2) / t)
  congr 1; refine (integral_prod_swap _).symm.trans ?_
  --> ⊢ ∫ (z : Cf × Cf), f z.swap.1 * g z.swap.2 * rexp ((-∑ i, ‖z.swap.1 i - z.swap.2 i‖ ^ 2) / t) ∂volume.prod volume = …
  congr 1; ext z; simp only [Prod.fst_swap, Prod.snd_swap, norm_sub_rev (z.2 _)]; /-> z : Cf × Cf  ⊢ f z.2 * g z.1 * rexp ((-∑ x, ‖z.1 x - z.2 x‖ ^ 2) / t) = … -/ ring
theorem hk_perm (σ : Equiv.Perm (Fin 4)) (f g : Cf → ℝ) : hk t (fun x => f (x ∘ σ)) (fun x => g (x ∘ σ)) = hk t f g := by
  unfold hk; split_ifs; /-> h✝ : t = 0  ⊢ ∫ (x : Cf), (fun x => f (x ∘ ⇑σ)) x * (fun x => g (x ∘ ⇑σ)) x = ∫ (x : Cf), f x * g x -/ exact integral_relabel σ fun x => f x*g x
  --> h✝ : ¬t = 0
  --> ⊢ ((π * t) ^ 6)⁻¹ * ∫ (z : Cf × Cf), (fun x => f (x ∘ ⇑σ)) z.1 * (fun x => g (x ∘ ⇑σ)) z.2 * rexp ((-∑ i, ‖z.1 i - z.2 i‖ ^ 2) / t) = ((π * t) ^ 6)⁻¹ * ∫ (z : Cf × Cf), f z.1 * g z.2 * rexp ((-∑ i, ‖z.1 i - z.2 i‖ ^ 2) / t)
  have m := (volume_measurePreserving_piCongrLeft (fun _ => Space) σ).symm
  --> m : MeasurePreserving (⇑(MeasurableEquiv.piCongrLeft (fun x => Space) σ).symm) volume volume
  have e := (MeasurableEquiv.piCongrLeft (fun _ => Space) σ).symm.measurableEmbedding
  --> e : MeasurableEmbedding ⇑(MeasurableEquiv.piCongrLeft (fun x => Space) σ).symm
  congr 1; refine Eq.trans ?_ ((m.prod m).integral_comp (e.prodMap e) _)
  congr 1; ext z; rw [← Equiv.sum_comp σ]; /-> z : Cf × Cf  ⊢ (long) -/ rfl
theorem hk_sum {ι} (ht : 0 ≤ t) (s : Finset ι) (c : ι → ℝ) {f : ι → Cf → ℝ} {g} (hf : ∀ i ∈ s, Decays₂ (f i)) (hg : Decays₂ g) :
    hk t (fun x => ∑ i ∈ s, c i*f i x) g = ∑ i ∈ s, c i*hk t (f i) g := by
  unfold hk; split_ifs
  --> h✝ : t = 0
  --> ⊢ ∫ (x : Cf), (fun x => ∑ i ∈ s, c i * f i x) x * g x = ∑ x ∈ s, c x * ∫ (x_1 : Cf), f x x_1 * g x_1
  · simp only [sum_mul, mul_assoc, ← integral_const_mul]; /-> ⊢ ∫ (x : Cf), ∑ x_1 ∈ s, c x_1 * (f x_1 x * g x) = ∑ x ∈ s, ∫ (a : Cf), c x * (f x a * g a) -/ exact integral_finsetSum _ fun i hi => by have := hf i hi; /-> i : ι;  hi : i ∈ s;  this : Decays₂ (f i)  ⊢ Integrable (fun x => c i * (f i x * g x)) volume -/ fun_prop
  --> h✝ : ¬t = 0
  --> ⊢ ((π * t) ^ 6)⁻¹ * ∫ (z : Cf × Cf), (fun x => ∑ i ∈ s, c i * f i x) z.1 * g z.2 * rexp ((-∑ i, ‖z.1 i - z.2 i‖ ^ 2) / t) = ∑ x ∈ s, c x * (((π * t) ^ 6)⁻¹ * ∫ (z : Cf × Cf), f x z.1 * g z.2 * rexp ((-∑ i, ‖z.1 i - z.2 i‖ ^ 2) / t))
  simp only [mul_left_comm (c _), ← mul_sum]; congr 1
  --> ⊢ ∫ (z : Cf × Cf), (∑ i ∈ s, c i * f i z.1) * g z.2 * … = ∑ i ∈ s, c i * ∫ (z : Cf × Cf), f i z.1 * g z.2 * …
  simp only [← integral_const_mul]; rw [← integral_finsetSum]
  --> ⊢ … = ∫ (a : Cf × Cf), ∑ i ∈ s, c i * (f i a.1 * g a.2 * rexp ((-∑ i, ‖a.1 i - a.2 i‖ ^ 2) / t))
  · simp only [sum_mul, mul_assoc]
  --> ⊢ ∀ i ∈ s, Integrable (fun a => c i * (f i a.1 * g a.2 * rexp ((-∑ i, ‖a.1 i - a.2 i‖ ^ 2) / t))) volume
  intro i hi
  --> i : ι;  hi : i ∈ s
  refine (((hf i hi).integrable.mul_prod hg.integrable).mul_bdd (c := 1) (Continuous.aestronglyMeasurable (by fun_prop)) (.of_forall fun z => ?_)).const_mul _
  --> z : Cf × Cf  ⊢ ‖rexp ((-∑ i, ‖z.1 i - z.2 i‖ ^ 2) / t)‖ ≤ 1
  simp [neg_div]; /-> ⊢ 0 ≤ (∑ i, ‖z.1 i - z.2 i‖ ^ 2) / t -/ positivity
theorem hk_sums {ι} (ht : 0 ≤ t) (s : Finset ι) (c d : ι → ℝ) {f g : ι → Cf → ℝ} (hf : ∀ i ∈ s, Decays₂ (f i)) (hg : ∀ i ∈ s, Decays₂ (g i)) :
    hk t (fun x => ∑ i ∈ s, c i*f i x) (fun x => ∑ i ∈ s, d i*g i x) = ∑ i ∈ s, ∑ j ∈ s, c i*d j*hk t (f i) (g j) := by
  rw [hk_sum ht s c hf (.sum _ fun i hi => (hg i hi).const_mul _)]; refine sum_congr rfl fun i hi => ?_
  --> i : ι;  hi : i ∈ s
  --> ⊢ (c i * hk t (f i) fun x => ∑ i ∈ s, d i * g i x) = ∑ j ∈ s, c i * d j * hk t (f i) (g j)
  rw [hk_symm, hk_sum ht s d hg (hf i hi), mul_sum]; /-> ⊢ ∑ i_1 ∈ s, c i * (d i_1 * hk t (g i_1) (f i)) = ∑ j ∈ s, c i * d j * hk t (f i) (g j) -/ simp only [hk_symm _ (f i), mul_assoc]
end Ti
end
end

-- Module Gap
def Gap.Facts : Prop :=
  (∀ «c» : ℕ, «c» < (3 : ℕ) → (((0 : ℝ) ≤ (Numerics.«glam» «c»)) ∧ (((0 : ℝ) ≤ (Numerics.«gg» «c» (0 : ℕ))) ∧ (((0 : ℝ) ≤ (Numerics.«gg» «c» (1 : ℕ))) ∧ (((Numerics.«grho» «c») ≤ ((((((4 : ℝ) * ((1 : ℝ) - (Numerics.«gal» «c»))) * ((Numerics.«ges» «c») - (Numerics.«gep» … (the rest restates the numerics in Lean)
section
noncomputable section
open Finset QM Numerics
namespace Ti
abbrev T2 := ℕ → ℕ → ℝ
abbrev T4 := ℕ → ℕ → ℕ → ℕ → ℝ
def p2 (X G : T2) := ∑ p ∈ range gM, ∑ r ∈ range gM, X p r*G p r
def p4 (X G : T4) := ∑ p ∈ range gM, ∑ q ∈ range gM, ∑ r ∈ range gM, ∑ s ∈ range gM, X p q r s*G p q r s
theorem p2_add (X Y G : T2) : p2 (fun p r => X p r+Y p r) G = p2 X G+p2 Y G := by simp only [p2, add_mul, sum_add_distrib]
theorem p2_sub (X Y G : T2) : p2 (fun p r => X p r-Y p r) G = p2 X G-p2 Y G := by simp only [p2, sub_mul, sum_sub_distrib]
theorem p2_mul (c : ℝ) (X G : T2) : p2 (fun p r => c*X p r) G = c*p2 X G := by simp only [p2, mul_sum, mul_assoc]
theorem p4_add (X Y G : T4) : p4 (fun p q r s => X p q r s+Y p q r s) G = p4 X G+p4 Y G := by simp only [p4, add_mul, sum_add_distrib]
theorem p4_sub (X Y G : T4) : p4 (fun p q r s => X p q r s-Y p q r s) G = p4 X G-p4 Y G := by simp only [p4, sub_mul, sum_sub_distrib]
theorem p4_mul (c : ℝ) (X G : T4) : p4 (fun p q r s => c*X p q r s) G = c*p4 X G := by simp only [p4, mul_sum, mul_assoc]
theorem p2_c (X G) : p2 X G = p2 G X := by simp only [p2, mul_comm]
theorem p4_c (X G) : p4 X G = p4 G X := by simp only [p4, mul_comm]
theorem p4_1 (X G : T4) : p4 X G = p4 (fun p q r s => X q p r s) fun p q r s => G q p r s := sum_comm
theorem p4_2 (X G : T4) : p4 X G = p4 (fun p q r s => X p r q s) fun p q r s => G p r q s := sum_congr rfl fun _ _ => sum_comm
theorem p4_3 (X G : T4) : p4 X G = p4 (fun p q r s => X p q s r) fun p q r s => G p q s r := sum_congr rfl fun _ _ => sum_congr rfl fun _ _ => sum_comm
theorem gd_sum {q} (h : q ∈ range gM) (f : ℕ → ℝ) : ∑ s ∈ range gM, gd q s*f s = f q := by simp [gd, mem_range.1 h]
theorem p4_d (X : T2) (G : T4) : p4 (fun p q r s => gd q s*X p r) G = p2 X fun p r => ∑ q ∈ range gM, G p q r q := by
  simp only [p4, p2, mul_sum, mul_assoc]; congr! 1; rw [sum_comm]; congr! 2; /-> x✝² : ℕ;  a✝² : x✝² ∈ range gM;  x✝¹ : ℕ;  a✝¹ : x✝¹ ∈ range gM;  x✝ : ℕ;  a✝ : x✝ ∈ range gM  ⊢ ∑ x ∈ range gM, gd x✝ x * (X x✝² x✝¹ * G x✝² x✝ x✝¹ x) = X x✝² x✝¹ * G x✝² x✝ x✝¹ x✝ -/ exact gd_sum ‹_› _
theorem p2_d (G : T2) : p2 gd G = ∑ p ∈ range gM, G p p := sum_congr rfl fun _ h => gd_sum h _
theorem flat (X G : T4) : ∑ i ∈ range (gM*gM), ∑ j ∈ range (gM*gM), X (i/gM) (i%gM) (j/gM) (j%gM)*G (i/gM) (i%gM) (j/gM) (j%gM) = p4 X G :=
  (sum_range_div_mod gM gM fun p q => ∑ j ∈ range (gM*gM), X p q (j/gM) (j%gM)*G p q (j/gM) (j%gM)).trans
    (sum_congr rfl fun p _ => sum_congr rfl fun q _ => sum_range_div_mod gM gM fun r s => X p q r s*G p q r s)
def Ps (X : T4) := psd (gM*gM) fun i j => X (i/gM) (i%gM) (j/gM) (j%gM)
theorem Ps.pos {X G : T4} (h : Ps X) (u v : ℕ → ℕ → Fock) (e : ∀ p q r s, G p q r s = inner ℝ (u p q) (u r s)+inner ℝ (v p q) (v r s)) : 0 ≤ p4 X G := by
  rw [← flat]; simp only [e, mul_add, sum_add_distrib]; /-> ⊢ 0 ≤ ∑ x ∈ range (gM * gM), ∑ x_1 ∈ range (gM * gM), X (x / gM) (x % gM) (x_1 / gM) (x_1 % gM) * inner ℝ (u (x / gM) (x % gM)) (u (x_1 / gM) (x_1 % gM)) + ∑ x ∈ range (gM * gM), ∑ x_1 ∈ range (gM * gM), X (x / gM) (x % gM) (x_1 / gM) (x_1 % gM) * inner ℝ (v (x / gM) (x % gM)) (v (x_1 / gM) (x_1 % gM)) -/ exact add_nonneg (Fock.sum_inner_nonneg h _) (Fock.sum_inner_nonneg h _)
section
variable (m : SpinOrbitals (·%2) (spinCount 4 2))
def md (s p : ℕ) := 2*p+s
def ga (s p r) := m.γ (md s p) (md s r)
def Ga (a b p q r s) := m.Γ (md a p) (md b q) (md a r) (md b s)
def dg : T2 := fun p r => ga m 0 p r+ga m 1 p r
def dA : T4 := fun p q r s => Ga m 0 0 p q r s+Ga m 1 1 p q r s
def dB : T4 := fun p q r s => Ga m 0 1 p q r s+Ga m 1 0 p q r s
theorem sdp (F : Gap.Facts) {c} (hc : c < 3) (h0 : 0 < gM) :
    gg c 0*(∑ p ∈ range gM, ∑ q ∈ range gM, dA m p q p q)+gg c 1*(∑ p ∈ range gM, ∑ q ∈ range gM, dB m p q p q) ≤
    (1-gal c)*p2 (gh c) (dg m)+(p4 (gV4 c) (dA m)+p4 (gV4 c) (dB m))/2+(2*gg c 0+4*gg c 1)*(∑ p ∈ range gM, dg m p p)+4*glam c*dg m 0 0+
    glam c/2*∑ p ∈ range gM, gin c p*∑ q ∈ range gM, gin c q*dB m p q p q := by
  obtain ⟨-, -, -, -, hY, hX, h1, hA, hB⟩ := F.1 c hc
  --> hY : ∀ k < 3, psd (gM * gM) fun i j => gY c k i j;  hX : ∀ k < 2, psd gM fun i j => gX c k i j
  --> h1 : psd gM fun i j => gSg c i j
  --> hA : psd (gM * gM) fun i j => gTA c (i / gM) (i % gM) (j / gM) (j % gM)
  --> hB : psd (gM * gM) fun i j => gSB c (i / gM) (i % gM) (j / gM) (j % gM) + gSB c (i % gM) (i / gM) (j % gM) (j / gM)
  have Y (k) (h : k < 3) : Ps (gY4 c k) := by simpa only [Ps, gY4, Nat.div_add_mod'] using hY k h
  have d (a p q) : SpinOrbitals.δ (md a p) (md a q) = gd p q := by simp [SpinOrbitals.δ, md, gd]
  have d1 (p q) : SpinOrbitals.δ (md 0 p) (md 1 q) = 0 := if_neg (by unfold md; /-> p q : ℕ  ⊢ ¬2 * p + 0 = 2 * q + 1 -/ omega)
  have d2 (p q) : SpinOrbitals.δ (md 1 p) (md 0 q) = 0 := if_neg (by unfold md; /-> p q : ℕ  ⊢ ¬2 * p + 1 = 2 * q + 0 -/ omega)
  let E (a b p q) := m.c (md b q) (m.a (md a p) m.Ψ)
  have sw (p q r s) : dB m p q r s = -m.Γ (md 0 p) (md 1 q) (md 1 s) (md 0 r)-m.Γ (md 1 p) (md 0 q) (md 0 s) (md 1 r) := by
    rw [m.Γ_swap_right (md 0 p), m.Γ_swap_right (md 1 p)]; /-> ⊢ dB m p q r s = - -m.Γ (md 0 p) (md 1 q) (md 0 r) (md 1 s) - -m.Γ (md 1 p) (md 0 q) (md 1 r) (md 0 s) -/ simp [dB, Ga]
  have g0 := (Y 0 (by omega)).pos (G := fun p q r s => gd q s*dg m p r-dA m p s r q+dB m p s q r) (fun p q => E 0 0 p q+E 1 1 p q) (fun _ _ => 0)
    fun p q r s => by simp only [inner_add_left, inner_add_right, inner_zero_left, E, m.G, d, d1, d2, sw, dA, Ga, dg, ga]; /-> p q r s : ℕ  ⊢ (long) -/ ring
  --> g0 : 0 ≤ p4 (gY4 c 0) fun p q r s => gd q s * dg m p r - dA m p s r q + dB m p s q r
  have g1 := (Y 1 (by omega)).pos (G := fun p q r s => gd q s*dg m p r-dA m p s r q-dB m p s q r) (fun p q => E 0 0 p q-E 1 1 p q) (fun _ _ => 0)
    fun p q r s => by simp only [inner_sub_left, inner_sub_right, inner_zero_left, E, m.G, d, d1, d2, sw, dA, Ga, dg, ga]; ring
  --> g1 : 0 ≤ p4 (gY4 c 1) fun p q r s => gd q s * dg m p r - dA m p s r q - dB m p s q r
  have g2 := (Y 2 (by omega)).pos (G := fun p q r s => gd q s*dg m p r-dB m p s r q) (E 0 1) (E 1 0)
    fun p q r s => by simp only [E, m.G, d, dB, Ga, dg, ga]; /-> p q r s : ℕ  ⊢ gd q s * (m.γ (md 0 p) (md 0 r) + m.γ (md 1 p) (md 1 r)) - (m.Γ (md 0 p) (md 1 s) (md 0 r) (md 1 q) + m.Γ (md 1 p) (md 0 s) (md 1 r) (md 0 q)) = gd q s * m.γ (md 0 p) (md 0 r) - m.Γ (md 0 p) (md 1 s) (md 0 r) (md 1 q) + (gd q s * m.γ (md 1 p) (md 1 r) - m.Γ (md 1 p) (md 0 s) (md 1 r) (md 0 q)) -/ ring
  --> g2 : 0 ≤ p4 (gY4 c 2) fun p q r s => gd q s * dg m p r - dB m p s r q
  have t1 (G X : T4) : p4 (fun p q r s => G p s r q) X = p4 (fun p q r s => X p s r q) G := by rw [p4_3, p4_2, p4_3, p4_c]
  have t2 (G X : T4) : p4 (fun p q r s => G p s q r) X = p4 (fun p q r s => X p r s q) G := by rw [p4_3, p4_2, p4_c]
  rw [p4_c] at g0 g1 g2
  --> g0 : 0 ≤ p4 (fun p q r s => gd q s * dg m p r - dA m p s r q + dB m p s q r) (gY4 c 0)
  --> g1 : 0 ≤ p4 (fun p q r s => gd q s * dg m p r - dA m p s r q - dB m p s q r) (gY4 c 1)
  --> g2 : 0 ≤ p4 (fun p q r s => gd q s * dg m p r - dB m p s r q) (gY4 c 2)
  simp only [p4_add, p4_sub, p4_d, t1 (dA m), t1 (dB m), t2 (dB m), p2_c (dg m)] at g0 g1 g2
  --> g0 : 0 ≤ p2 (fun p r => ∑ q ∈ range gM, gY4 c 0 p q r q) (dg m) - p4 (fun p q r s => gY4 c 0 p s r q) (dA m) + p4 (fun p q r s => gY4 c 0 p r s q) (dB m)
  --> g1 : 0 ≤ p2 (fun p r => ∑ q ∈ range gM, gY4 c 1 p q r q) (dg m) - p4 (fun p q r s => gY4 c 1 p s r q) (dA m) - p4 (fun p q r s => gY4 c 1 p r s q) (dB m)
  --> g2 : 0 ≤ p2 (fun p r => ∑ q ∈ range gM, gY4 c 2 p q r q) (dg m) - p4 (fun p q r s => gY4 c 2 p s r q) (dB m)
  let D (a b p q) := m.a (md b q) (m.a (md a p) m.Ψ)
  have a := Ps.pos (X := gTA c) (G := dA m) hA (D 0 0) (D 1 1) fun _ _ _ _ => rfl
  --> a : 0 ≤ p4 (gTA c) (dA m)
  have b : 0 ≤ p4 (gSB c) (dB m) := by
    have b := Ps.pos (X := fun p q r s => gSB c p q r s+gSB c q p s r) (G := dB m) hB (D 0 1) (D 1 0) fun _ _ _ _ => rfl
    --> b : 0 ≤ p4 (fun p q r s => gSB c p q r s + gSB c q p s r) (dB m)
    have e (a b p q r s) : Ga m a b q p s r = Ga m b a p q r s := by rw [Ga, m.Γ_swap_left, m.Γ_swap_right, neg_neg, Ga]
    have : p4 (fun p q r s => gSB c q p s r) (dB m) = p4 (gSB c) (dB m) := by
      rw [p4_1, p4_3]; congr 1; ext p q r s; /-> p q r s : ℕ  ⊢ dB m q p s r = dB m p q r s -/ rw [dB, dB, e 0 1, e 1 0 p, add_comm]
    rw [p4_add, this] at b; /-> b : 0 ≤ p4 (gSB c) (dB m) + p4 (gSB c) (dB m) -/ linarith only [b]
  have g : 0 ≤ p2 (gSg c) (dg m) := by simp only [p2, dg, mul_add, sum_add_distrib]; /-> ⊢ 0 ≤ ∑ x ∈ range gM, ∑ x_1 ∈ range gM, gSg c x x_1 * ga m 0 x x_1 + ∑ x ∈ range gM, ∑ x_1 ∈ range gM, gSg c x x_1 * ga m 1 x x_1 -/ exact add_nonneg (Fock.sum_inner_nonneg h1 _) (Fock.sum_inner_nonneg h1 _)
  have s1 (X : T4) : p4 (fun p q r s => X q p r s) (dA m) = -p4 X (dA m) := by
    rw [p4_1]; simp only [p4, ← sum_neg_distrib]; congr! 4 with p _ q; simp only [dA, Ga, m.Γ_swap_left (md _ q) (md _ p)]; /-> p : ℕ;  a✝³ : p ∈ range gM;  q : ℕ;  a✝² : q ∈ range gM;  a✝¹ : x✝¹ ∈ range gM;  a✝ : x✝ ∈ range gM  ⊢ X p q x✝¹ x✝ * (-m.Γ (md 0 p) (md 0 q) (md 0 x✝¹) (md 0 x✝) + -m.Γ (md 1 p) (md 1 q) (md 1 x✝¹) (md 1 x✝)) = -(X p q x✝¹ x✝ * (m.Γ (md 0 p) (md 0 q) (md 0 x✝¹) (md 0 x✝) + m.Γ (md 1 p) (md 1 q) (md 1 x✝¹) (md 1 x✝))) -/ ring
  have s2 (X : T4) : p4 (fun p q r s => X p q s r) (dA m) = -p4 X (dA m) := by
    rw [p4_3]; simp only [p4, ← sum_neg_distrib]; congr! 4 with p _ q _ r _ s; simp only [dA, Ga, m.Γ_swap_right _ _ (md _ s) (md _ r)]; /-> p : ℕ;  a✝³ : p ∈ range gM;  q : ℕ;  a✝² : q ∈ range gM;  r : ℕ;  a✝¹ : r ∈ range gM;  s : ℕ;  a✝ : s ∈ range gM  ⊢ X p q r s * (-m.Γ (md 0 p) (md 0 q) (md 0 r) (md 0 s) + -m.Γ (md 1 p) (md 1 q) (md 1 r) (md 1 s)) = -(X p q r s * (m.Γ (md 0 p) (md 0 q) (md 0 r) (md 0 s) + m.Γ (md 1 p) (md 1 q) (md 1 r) (md 1 s))) -/ ring
  have a : 0 ≤ p4 (gSA c) (dA m) := by
    unfold gTA at a; simp only [p4_add, p4_sub] at a
    --> a : 0 ≤ p4 (gSA c) (dA m) - p4 (fun p q => gSA c q p) (dA m) - p4 (fun p q r s => gSA c p q s r) (dA m) + p4 (fun p q r s => gSA c q p s r) (dA m) + (p4 (fun p q r s => gd q s * gd p r) (dA m) + p4 (fun p q r s => gd p s * gd q r) (dA m))
    linarith only [a, s1 (gSA c), s2 (gSA c), s1 fun p q r s => gSA c p q s r, s1 fun p q r s => gd q s*gd p r]
  have C (k a b) (hk : k < 2) (ha : a < 2) (hb : b < 2) : p2 (gX c k) (fun p r => ∑ q ∈ range gM, Ga m a b p q r q) ≤ (2-gd a b)*p2 (gX c k) (ga m a) := by
    have z := m.psd_contraction (s := b) (I := (range gM).image (md b)) (by simp [md]; omega) gM (md a)
    --> z : psd gM fun i j => (↑(spinCount 4 2 b) - SpinOrbitals.δ (md a j % 2) b) * m.γ (md a i) (md a j) - ∑ r ∈ image (md b) (range gM), m.Γ (md a i) r (md a j) r
    have := psd_trace (hX k hk) (B := fun p r => (2-gd a b)*ga m a p r-∑ q ∈ range gM, Ga m a b p q r q) (psd_congr z fun i _ j _ => by
      --> i : ℕ;  x✝¹ : i < gM;  j : ℕ;  x✝ : j < gM
      --> ⊢ (↑(spinCount 4 2 b) - SpinOrbitals.δ (md a j % 2) b) * m.γ (md a i) (md a j) - ∑ r ∈ image (md b) (range gM), m.Γ (md a i) r (md a j) r = (2 - gd a b) * ga m a i j - ∑ q ∈ range gM, Ga m a b i q j q
      rw [sum_image (by intro _ _ _ _; simp [md])]; /-> ⊢ … - ∑ x ∈ range gM, m.Γ (md a i) (md b x) (md a j) (md b x) = … -/ interval_cases a <;> interval_cases b <;> simp [md, spinCount, SpinOrbitals.δ, gd, ga, Ga])
      fun i _ j _ => by simp only [ga, Ga, m.γ_comm (md a i), m.Γ_comm (md a i)]
    --> this : 0 ≤ ∑ i ∈ range gM, ∑ j ∈ range gM, gX c k i j * ((2 - gd a b) * ga m a i j - ∑ q ∈ range gM, Ga m a b i q j q)
    change 0 ≤ p2 _ _ at this
    --> this : 0 ≤ p2 (gX c k) fun p r => (2 - gd a b) * ga m a p r - ∑ q ∈ range gM, Ga m a b p q r q
    rw [p2_c, p2_sub, p2_mul] at this; simp only [p2_c (gX c k)]; /-> this : 0 ≤ (2 - gd a b) * p2 (ga m a) (gX c k) - p2 (fun p r => ∑ q ∈ range gM, Ga m a b p q r q) (gX c k)  ⊢ p2 (fun p r => ∑ q ∈ range gM, Ga m a b p q r q) (gX c k) ≤ (2 - gd a b) * p2 (ga m a) (gX c k) -/ linarith only [this]
  have ad (X G H : T2) : p2 X (fun p r => G p r+H p r) = p2 X G+p2 X H := by simp only [p2_c X, p2_add]
  have c0 : p2 (gX c 0) (fun p r => ∑ q ∈ range gM, dA m p q r q) ≤ p2 (gX c 0) (dg m) := by
    have := add_le_add (C 0 0 0 two_pos two_pos two_pos) (C 0 1 1 two_pos one_lt_two one_lt_two)
    --> this : ((p2 (gX c 0) fun p r => ∑ q ∈ range gM, Ga m 0 0 p q r q) + p2 (gX c 0) fun p r => ∑ q ∈ range gM, Ga m 1 1 p q r q) ≤ (2 - gd 0 0) * p2 (gX c 0) (ga m 0) + (2 - gd 1 1) * p2 (gX c 0) (ga m 1)
    unfold dg; simp only [dA, sum_add_distrib, ad]; norm_num [gd] at this; /-> this : … ≤ p2 (gX c 0) (ga m 0) + p2 (gX c 0) (ga m 1)  ⊢ ((p2 (gX c 0) fun p r => ∑ x ∈ range gM, Ga m 0 0 p x r x) + p2 (gX c 0) fun p r => ∑ x ∈ range gM, Ga m 1 1 p x r x) ≤ p2 (gX c 0) (ga m 0) + p2 (gX c 0) (ga m 1) -/ exact this
  have c1 : p2 (gX c 1) (fun p r => ∑ q ∈ range gM, dB m p q r q) ≤ 2*p2 (gX c 1) (dg m) := by
    have := add_le_add (C 1 0 1 one_lt_two two_pos one_lt_two) (C 1 1 0 one_lt_two one_lt_two two_pos)
    --> this : ((p2 (gX c 1) fun p r => ∑ q ∈ range gM, Ga m 0 1 p q r q) + p2 (gX c 1) fun p r => ∑ q ∈ range gM, Ga m 1 0 p q r q) ≤ (2 - gd 0 1) * p2 (gX c 1) (ga m 0) + (2 - gd 1 0) * p2 (gX c 1) (ga m 1)
    unfold dg; simp only [dB, sum_add_distrib, ad]; norm_num [gd] at this; /-> this : … ≤ 2 * p2 (gX c 1) (ga m 0) + 2 * p2 (gX c 1) (ga m 1)  ⊢ ((p2 (gX c 1) fun p r => ∑ x ∈ range gM, Ga m 0 1 p x r x) + p2 (gX c 1) fun p r => ∑ x ∈ range gM, Ga m 1 0 p x r x) ≤ 2 * (p2 (gX c 1) (ga m 0) + p2 (gX c 1) (ga m 1)) -/ linarith only [this]
  have e1 : p2 (fun p r => gd p r*gd p 0) (dg m) = dg m 0 0 := by
    simp only [p2, mul_assoc]; rw [sum_congr rfl fun _ h => gd_sum h _]; /-> ⊢ ∑ x ∈ range gM, gd x 0 * dg m x x = dg m 0 0 -/ simp [gd, h0]
  have e2 : p4 (fun p q r s => gd q s*(gd p r*(gin c p*gin c q))) (dB m) = ∑ p ∈ range gM, gin c p*∑ q ∈ range gM, gin c q*dB m p q p q := by
    simp only [p4, mul_assoc, mul_sum]; congr! 2 with p h q g; /-> p : ℕ;  h : p ∈ range gM;  q : ℕ;  g : q ∈ range gM  ⊢ ∑ x ∈ range gM, ∑ x_1 ∈ range gM, gd q x_1 * (gd p x * (gin c p * (gin c q * dB m p q x x_1))) = gin c p * (gin c q * dB m p q p q) -/ simp only [gd_sum g, gd_sum h]
  unfold gSA at a; unfold gSB at b; unfold gSg at g
  --> b : 0 ≤ p4 (fun p q r s => 1 / 2 * gV4 c p q r s - gY4 c 0 p r s q + gY4 c 1 p r s q + gY4 c 2 p s r q + gd q s * gX c 1 p r - gg c 1 * (gd q s * gd p r) + glam c / 2 * (gd q s * (gd p r * (gin c p * gin c q)))) (dB m)
  --> g : 0 ≤ p2 (fun p r => have Y := fun k => ∑ q ∈ range gM, gY4 c k p q r q; (1 - gal c) * gh c p r - Y 0 - Y 1 - Y 2 - gX c 0 p r - 2 * gX c 1 p r + (2 * gg c 0 + 4 * gg c 1) * gd p r + 4 * glam c * (gd p r * gd p 0)) (dg m)
  --> a : 0 ≤ p4 (fun p q r s => 1 / 2 * gV4 c p q r s + gY4 c 0 p s r q + gY4 c 1 p s r q + gd q s * gX c 0 p r - gg c 0 * (gd q s * gd p r)) (dA m)
  simp only [p4_add, p4_sub, p4_mul, p4_d, p2_add, p2_sub, p2_mul, e1, e2, p2_d] at a b g
  --> a : 0 ≤ (1 / 2 * p4 (gV4 c) (dA m) + p4 (fun p q r s => gY4 c 0 p s r q) (dA m) + p4 (fun p q r s => gY4 c 1 p s r q) (dA m) + p2 (gX c 0) fun p r => ∑ q ∈ range gM, dA m p q r q) - gg c 0 * ∑ p ∈ range gM, ∑ q ∈ range gM, dA m p q p q
  --> b : 0 ≤ (1 / 2 * p4 (gV4 c) (dB m) - p4 (fun p q r s => gY4 c 0 p r s q) (dB m) + p4 (fun p q r s => gY4 c 1 p r s q) (dB m) + p4 (fun p q r s => gY4 c 2 p s r q) (dB m) + p2 (gX c 1) fun p r => ∑ q ∈ range gM, dB m p q r q) - gg c 1 * ∑ p ∈ range gM, ∑ q ∈ range gM, dB m p q p q + glam c / 2 * ∑ p ∈ range gM, gin c p * ∑ q ∈ range gM, gin c q * dB m p q p q
  --> g : 0 ≤ (1 - gal c) * p2 (gh c) (dg m) - p2 (fun p r => ∑ q ∈ range gM, gY4 c 0 p q r q) (dg m) - p2 (fun p r => ∑ q ∈ range gM, gY4 c 1 p q r q) (dg m) - p2 (fun p r => ∑ q ∈ range gM, gY4 c 2 p q r q) (dg m) - p2 (gX c 0) (dg m) - 2 * p2 (gX c 1) (dg m) + (2 * gg c 0 + 4 * gg c 1) * ∑ p ∈ range gM, dg m p p + 4 * glam c * dg m 0 0
  linarith only [a, b, g, g0, g1, g2, c0, c1]
end
def Dab (b p q : ℕ) := D4 (orb b 0) (orb b p) (orb b 0) (orb b q)
def Pen (c : ℕ) (f : Cf → ℝ) := ∑ a ∈ Icc 1 (gnv c), ∑ b ∈ Icc 1 (gnv c), (∫ x, Dab (min c 1) a b x*f x)^2
variable (I : GInt.Facts) (F : Gap.Facts) {c : ℕ} {ψ : Cf → ℝ}
include I in
theorem Dab_tr (b p q) : Trial (Dab b p q) := D4_tr (orb_tr I _ _) (orb_tr I _ _) (orb_tr I _ _) (orb_tr I _ _)
theorem pot2 (x : Cf) : Mol.potential x = ∑ i, ∑ j ∈ Iio i, 1/‖x i-x j‖-22*∑ i, 1/‖x i‖ := …  -- left out, as it's much like another proof
theorem en_eq (h : Trial ψ) : form Mol ψ ψ = Tk ψ+∫ x, Mol.potential x*ψ x^2 := by
  rw [form_self, energy_eq molW h, Tk, sum_div]; /-> ⊢ ∑ i, (∫ (x : Config 4), gradSqOf i ψ x) / (2 * Mol.mass i) + … = ∑ i, (∫ (x : Config 4), gradSqOf i ψ x) / 2 + ∫ (x : Fin 4 → Space), Mol.potential x * ψ x ^ 2 -/ simp [molecule]
include I F
theorem gap_state (hc : c < 3) (T : Test ψ) (P : Pauli 2 ψ) (N : ∫ x, ψ x^2 = 1) : grho c+gal c*Tk ψ ≤ form Mol ψ ψ+4*glam c*Pen c ψ := by
  have O := orb_on I (b := min c 1) (by omega)
  --> O : Orbitals gM (orb (min c 1))
  have M := I.2.2.1.1
  --> M : 14 ≤ gM
  have R (a) := (orb_tr I (min c 1) a).rapid
  --> R : ∀ (a : ℕ), Rapid (orb (min c 1) a)
  have v4 : gnv c ≤ 4 := by unfold gnv; /-> ⊢ (if c = 0 then 1 else 4) ≤ 4 -/ split_ifs <;> omega
  have pe : _ ≤ _+Pen c ψ := penalty R O T.rapid (v := gnv c) (by omega)
  --> pe : r2 (orb (min c 1)) ψ (Icc 1 (gnv c)) 1 3 + ∑ i, r1 (orb (min c 1)) ψ {0} i ≤ (2 * ∫ (x : Config 4), ψ x * ψ x) + r2 (orb (min c 1)) ψ {0} 0 1 + r2 (orb (min c 1)) ψ {0} 2 3 + Pen c ψ
  have ob := @one_body I c hc; have tb := @two_body I (min c 1)
  --> ob : ∀ {f : Space → ℝ}, Test f → (ges c - gep c) * ∫ (y : Space), f y ^ 2 ≤ form₁ (fun x => -gZ c / ‖x‖) f f + ∑ a ∈ range gM, ∑ b ∈ range gM, -gh c a b * ((∫ (y : Space), orb (min c 1) a y * f y) * ∫ (y : Space), orb (min c 1) b y * f y)
  --> tb : ∀ {u : Config 2 → ℝ}, Test u → ∑ i ∈ range (gM * gM), ∑ j ∈ range (gM * gM), gV (min c 1) i j * ((∫ (y : Config 2), orb (min c 1) (i / gM) (y 0) * orb (min c 1) (i % gM) (y 1) * u y) * ∫ (y : Config 2), orb (min c 1) (j / gM) (y 0) * orb (min c 1) (j % gM) (y 1) * u y) ≤ ∫ (y : Config 2), 1 / ‖y 0 - y 1‖ * u y ^ 2
  generalize orb (min c 1) = o at *
  --> o : ℕ → Orbital;  O : Orbitals gM o;  R : ∀ (a : ℕ), Rapid (o a)
  --> pe : r2 o ψ (Icc 1 (gnv c)) 1 3 + ∑ i, r1 o ψ {0} i ≤ (2 * ∫ (x : Config 4), ψ x * ψ x) + r2 o ψ {0} 0 1 + r2 o ψ {0} 2 3 + Pen c ψ
  --> ob : ∀ {f : Space → ℝ}, Test f → … ≤ form₁ (fun x => -gZ c / ‖x‖) f f + ∑ a ∈ range gM, ∑ b ∈ range gM, -gh c a b * ((∫ (y : Space), o a y * f y) * ∫ (y : Space), o b y * f y)
  --> tb : ∀ {u : Config 2 → ℝ}, Test u → ∑ i ∈ range (gM * gM), ∑ j ∈ range (gM * gM), gV (min c 1) i j * ((∫ (y : Config 2), o (i / gM) (y 0) * o (i % gM) (y 1) * u y) * ∫ (y : Config 2), o (j / gM) (y 0) * o (j % gM) (y 1) * u y) ≤ …
  obtain ⟨m, m1, m2⟩ := exists_spinOrbitals (n := 2*gM) (·%2) (f := fun p => o (p/2)) (by omega : 2 ≤ 4) P T.rapid N (fun _ _ => R _)
    (psd_congr (A := fun _ _ => 0) (fun _ => by simp) fun i _ j _ => by
      --> i : ℕ;  x✝¹ : i < 2 * gM;  j : ℕ;  x✝ : j < 2 * gM
      --> ⊢ 0 = SpinOrbitals.δ i j - SpinOrbitals.δ (i % 2) (j % 2) * ∫ (y : Space), o (i / 2) y * o (j / 2) y
      rw [O.overlap _ (by omega) _ (by omega)]; unfold SpinOrbitals.δ; /-> ⊢ 0 = (if i = j then 1 else 0) - (if i % 2 = j % 2 then 1 else 0) * if i / 2 = j / 2 then 1 else 0 -/ split_ifs <;> first | (exfalso; omega) | simp)
  --> m : SpinOrbitals (fun x => x % 2) (spinCount 4 2)
  --> m1 : ∀ p < 2 * gM, ∀ q < 2 * gM, p % 2 = q % 2 → m.γ p q = spinRdm₁ 2 ψ (p % 2) (o (p / 2)) (o (q / 2))
  --> m2 : ∀ p < 2 * gM, ∀ q < 2 * gM, ∀ r < 2 * gM, ∀ s < 2 * gM, p % 2 = r % 2 → q % 2 = s % 2 → m.Γ p q r s = spinRdm₂ 2 ψ (p % 2) (q % 2) (o (p / 2)) (o (q / 2)) (o (r / 2)) (o (s / 2))
  have k {s} (h : s < 2) (p) : md s p/2 = p ∧ md s p%2 = s := by unfold md; /-> ⊢ (2 * p + s) / 2 = p ∧ (2 * p + s) % 2 = s -/ omega
  have l {s p} (h : s < 2) (g : p ∈ range gM) : md s p < 2*gM := by simp at g; unfold md; /-> g : p < gM  ⊢ 2 * p + s < 2 * gM -/ omega
  have n1 {s p r} (h : s < 2) (hp : p ∈ range gM) (hr : r ∈ range gM) : ga m s p r = spinRdm₁ 2 ψ s (o p) (o r) := by
    simpa only [k h, forall_const, ga] using m1 _ (l h hp) _ (l h hr)
  have n2 {a b p q r s} (ha : a < 2) (hb : b < 2) (hp : p ∈ range gM) (hq : q ∈ range gM) (hr : r ∈ range gM) (hs : s ∈ range gM) :
      Ga m a b p q r s = spinRdm₂ 2 ψ a b (o p) (o q) (o r) (o s) := by
    simpa only [k ha, k hb, forall_const, Ga] using m2 _ (l ha hp) _ (l hb hq) _ (l ha hr) _ (l hb hs)
  have G1 {p r} (hp : p ∈ range gM) (hr : r ∈ range gM) : dg m p r = ∑ i, rdm₁ ψ i (o p) (o r) := by
    rw [sum_by_spin 2, dg, n1 two_pos hp hr, n1 one_lt_two hp hr]; /-> ⊢ spinRdm₁ 2 ψ 0 (o p) (o r) + spinRdm₁ 2 ψ 1 (o p) (o r) = ∑ s ∈ range 2, ∑ i with spin 2 i = s, rdm₁ ψ i (o p) (o r) -/ simp [sum_range_succ, spinRdm₁]
  have GT {t} (h : t ⊆ range gM) : (∑ p ∈ t, ∑ q ∈ t, dA m p q p q = r2 o ψ t 0 1+r2 o ψ t 1 0+(r2 o ψ t 2 3+r2 o ψ t 3 2)) ∧
      ∑ p ∈ t, ∑ q ∈ t, dB m p q p q = r2 o ψ t 0 2+r2 o ψ t 0 3+(r2 o ψ t 1 2+r2 o ψ t 1 3)+(r2 o ψ t 2 0+r2 o ψ t 2 1+(r2 o ψ t 3 0+r2 o ψ t 3 1)) := by
    constructor <;> simp only [r2, ← sum_add_distrib] <;> congr! 2 with p hp q hq <;> simp only [dA, dB] <;>
      rw [n2 (by omega) (by omega) (h hp) (h hq) (h hp) (h hq), n2 (by omega) (by omega) (h hp) (h hq) (h hp) (h hq)] <;> simp [spinRdm₂, sum_filter, Fin.sum_univ_four, spin]
  have S := sdp m F hc (by omega)
  --> S : gg c 0 * ∑ p ∈ range gM, ∑ q ∈ range gM, dA m p q p q + gg c 1 * ∑ p ∈ range gM, ∑ q ∈ range gM, dB m p q p q ≤ (1 - gal c) * p2 (gh c) (dg m) + (p4 (gV4 c) (dA m) + p4 (gV4 c) (dB m)) / 2 + (2 * gg c 0 + 4 * gg c 1) * ∑ p ∈ range gM, dg m p p + 4 * glam c * dg m 0 0 + glam c / 2 * ∑ p ∈ range gM, gin c p * ∑ q ∈ range gM, gin c q * dB m p q p q
  have z0 : 0 ∈ range gM := by simp; /-> ⊢ 0 < gM -/ omega
  have sb : Icc 1 (gnv c) ⊆ range gM := fun a h => by simp at *; omega
  have gi (f : ℕ → ℝ) : ∑ p ∈ range gM, gin c p*f p = ∑ p ∈ Icc 1 (gnv c), f p := by
    rw [← inter_eq_right.2 sb, ← sum_ite_mem]; /-> ⊢ ∑ p ∈ range gM, gin c p * f p = ∑ i ∈ range gM, if i ∈ Icc 1 (gnv c) then f i else 0 -/ simp [gin]
  simp only [gi] at S
  --> S : … ≤ … + glam c / 2 * ∑ p ∈ Icc 1 (gnv c), ∑ p_1 ∈ Icc 1 (gnv c), dB m p p_1 p p_1
  have N' : ∫ x, ψ x*ψ x = 1 := by simpa only [sq] using N
  have ou (i j : Fin 4) (n : i ≠ j := by decide) := outside R O T.rapid i j n
  --> ou : ∀ (i j : Fin 4), autoParam (i ≠ j) gap_state._auto_1_30 → r1 o ψ (range gM) i + r1 o ψ (range gM) j ≤ (∫ (x : Config 4), ψ x * ψ x) + r2 o ψ (range gM) i j
  rw [N'] at pe; simp only [N'] at ou
  --> pe : r2 o ψ (Icc 1 (gnv c)) 1 3 + ∑ i, r1 o ψ {0} i ≤ 2 * 1 + r2 o ψ {0} 0 1 + r2 o ψ {0} 2 3 + Pen c ψ
  --> ou : ∀ (i j : Fin 4), … → … ≤ 1 + r2 o ψ (range gM) i j
  have tr : ∑ p ∈ range gM, dg m p p = ∑ i, r1 o ψ (range gM) i := (sum_congr rfl fun p h => G1 h h).trans sum_comm
  rw [Fin.sum_univ_four] at tr
  --> tr : ∑ p ∈ range gM, dg m p p = r1 o ψ (range gM) 0 + r1 o ψ (range gM) 1 + r1 o ψ (range gM) 2 + r1 o ψ (range gM) 3
  have oA : 2*∑ p ∈ range gM, dg m p p ≤ 4+∑ p ∈ range gM, ∑ q ∈ range gM, dA m p q p q := by
    linarith only [tr, (GT subset_rfl).1, ou 0 1, ou 1 0, ou 2 3, ou 3 2]
  have oB : 4*∑ p ∈ range gM, dg m p p ≤ 8+∑ p ∈ range gM, ∑ q ∈ range gM, dB m p q p q := by
    linarith only [tr, (GT subset_rfl).2, ou 0 2, ou 0 3, ou 1 2, ou 1 3, ou 2 0, ou 2 1, ou 3 0, ou 3 1]
  have oP : (∑ p ∈ Icc 1 (gnv c), ∑ q ∈ Icc 1 (gnv c), dB m p q p q)/8+dg m 0 0 ≤ 2+Pen c ψ := by
    have a := (GT (t := {0}) (by simpa using z0)).1
    --> a : ∑ p ∈ {0}, ∑ q ∈ {0}, dA m p q p q = r2 o ψ {0} 0 1 + r2 o ψ {0} 1 0 + (r2 o ψ {0} 2 3 + r2 o ψ {0} 3 2)
    have z : dA m 0 0 0 0 = 0 := by unfold dA Ga; /-> ⊢ m.Γ (md 0 0) (md 0 0) (md 0 0) (md 0 0) + m.Γ (md 1 0) (md 1 0) (md 1 0) (md 1 0) = 0 -/ linarith only [m.Γ_swap_left (md 0 0) (md 0 0) (md 0 0) (md 0 0), m.Γ_swap_left (md 1 0) (md 1 0) (md 1 0) (md 1 0)]
    simp only [sum_singleton, z, r1] at a pe
    --> a : 0 = r2 o ψ {0} 0 1 + r2 o ψ {0} 1 0 + (r2 o ψ {0} 2 3 + r2 o ψ {0} 3 2)
    --> pe : r2 o ψ (Icc 1 (gnv c)) 1 3 + ∑ i, rdm₁ ψ i (o 0) (o 0) ≤ 2 * 1 + r2 o ψ {0} 0 1 + r2 o ψ {0} 2 3 + Pen c ψ
    have ex (a b i j : Fin 4) (h : a.1 < 2 ↔ b.1 < 2) := show r2 o ψ (Icc 1 (gnv c)) (Equiv.swap a b i) (Equiv.swap a b j) = r2 o ψ (Icc 1 (gnv c)) i j by
      simp only [r2, ((Exchanges.of_pauli P h).rdm_eq i j).2]
    --> ex : ∀ (a b i j : Fin 4), (↑a < 2 ↔ ↑b < 2) → r2 o ψ (Icc 1 (gnv c)) ((Equiv.swap a b) i) ((Equiv.swap a b) j) = r2 o ψ (Icc 1 (gnv c)) i j
    have e1 : r2 o ψ _ 0 3 = _ := ex 0 1 1 3 (by decide)
    --> e1 : r2 o ψ (Icc 1 (gnv c)) 0 3 = r2 o ψ (Icc 1 (gnv c)) 1 3
    have e2 : r2 o ψ _ 1 2 = _ := ex 2 3 1 3 (by decide)
    --> e2 : r2 o ψ (Icc 1 (gnv c)) 1 2 = r2 o ψ (Icc 1 (gnv c)) 1 3
    have e3 : r2 o ψ _ 0 2 = _ := ex 0 1 1 2 (by decide)
    --> e3 : r2 o ψ (Icc 1 (gnv c)) 0 2 = r2 o ψ (Icc 1 (gnv c)) 1 2
    have cm (t i j) (n : i ≠ j := by decide) := r2_comm R T.rapid t n
    --> cm : ∀ (t : Finset ℕ) (i j : Fin 4), autoParam (i ≠ j) gap_state._auto_1_33 → r2 o ψ t i j = r2 o ψ t j i
    rw [(GT sb).2, G1 z0 z0, cm _ 2 0, cm _ 2 1, cm _ 3 0, cm _ 3 1]; rw [cm _ 1 0, cm _ 3 2] at a
    --> a : 0 = r2 o ψ {0} 0 1 + r2 o ψ {0} 0 1 + (r2 o ψ {0} 2 3 + r2 o ψ {0} 2 3)
    --> ⊢ (r2 o ψ (Icc 1 (gnv c)) 0 2 + r2 o ψ (Icc 1 (gnv c)) 0 3 + (r2 o ψ (Icc 1 (gnv c)) 1 2 + r2 o ψ (Icc 1 (gnv c)) 1 3) + (r2 o ψ (Icc 1 (gnv c)) 0 2 + r2 o ψ (Icc 1 (gnv c)) 1 2 + (r2 o ψ (Icc 1 (gnv c)) 0 3 + r2 o ψ (Icc 1 (gnv c)) 1 3))) / 8 + ∑ i, rdm₁ ψ i (o 0) (o 0) ≤ 2 + Pen c ψ
    linarith only [a, pe, e1, e2, e3]
  have al := sub_pos.2 (I.2.2.1.2 c hc).1
  --> al : 0 < 1 - gal c
  have B1 : 4*(ges c-gep c)+p2 (gh c) (dg m) ≤ Tk ψ-gZ c*∑ i, ∫ x, 1/‖x i‖*ψ x^2 := by
    have e : p2 (gh c) (dg m) = ∑ i, ∑ p ∈ range gM, ∑ r ∈ range gM, gh c p r*rdm₁ ψ i (o p) (o r) := by
      rw [sum_comm, p2]; congr! 1 with p h; rw [sum_comm]; congr! 1 with r g; /-> p : ℕ;  h : p ∈ range gM;  r : ℕ;  g : r ∈ range gM  ⊢ gh c p r * dg m p r = ∑ x, gh c p r * rdm₁ ψ x (o p) (o r) -/ rw [G1 h g, mul_sum]
    have L (i) := lift₁ T i (by fun_prop) (fun a _ => (R a).weight) fun _ => ob
    --> L : ∀ (i : Fin 4), (ges c - gep c) * ∫ (x : Config 4), ψ x ^ 2 ≤ ((∫ (x : Config 4), gradSqOf i ψ x) / 2 + ∫ (x : Config 4), -gZ c / ‖x i‖ * ψ x ^ 2) + ∑ a ∈ range gM, ∑ b ∈ range gM, -gh c a b * rdm₁ ψ i (o a) (o b)
    simp only [N, neg_mul, sum_neg_distrib, div_eq_mul_one_div (-gZ c), mul_assoc, integral_neg, integral_const_mul] at L
    --> L : ∀ (i : Fin 4), (ges c - gep c) * 1 ≤ … + -(gZ c * ∫ (a : Config 4), 1 / ‖a i‖ * ψ a ^ 2) + -∑ x ∈ range gM, ∑ x_1 ∈ range gM, gh c x x_1 * rdm₁ ψ i (o x) (o x_1)
    simp only [e, Tk, Fin.sum_univ_four]; linarith only [L 0, L 1, L 2, L 3]
  have B2 (a b) (ha : a < 2) (hb : b < 2) : p4 (Ga m a b) (gV4 c) ≤ ∑ i with spin 2 i = a, ∑ j with spin 2 j = b ∧ j ≠ i, ∫ x, 1/‖x i-x j‖*ψ x^2 := by
    refine le_trans (le_of_eq ?_) (lift_pairs a b P T (by fun_prop) (fun _ _ => ⟨R _, R _⟩) fun u hu _ => tb hu)
    --> ⊢ p4 (Ga m a b) (gV4 c) = ∑ a_1 ∈ range (gM * gM), ∑ b_1 ∈ range (gM * gM), gV (min c 1) a_1 b_1 * spinRdm₂ 2 ψ a b (o (a_1 / gM)) (o (a_1 % gM)) (o (b_1 / gM)) (o (b_1 % gM))
    have q {i} (h : i ∈ range (gM*gM)) : i/gM ∈ range gM ∧ i%gM ∈ range gM := ⟨mem_range.2 (Nat.div_lt_of_lt_mul (mem_range.1 h)), mem_range.2 (Nat.mod_lt _ (by omega))⟩
    rw [p4_c, ← flat]; congr! 2 with i h j g; rw [n2 ha hb (q h).1 (q h).2 (q g).1 (q g).2]; /-> i : ℕ;  h : i ∈ range (gM * gM);  j : ℕ;  g : j ∈ range (gM * gM)  ⊢ gV4 c (i / gM) (i % gM) (j / gM) (j % gM) * spinRdm₂ 2 ψ a b (o (i / gM)) (o (i % gM)) (o (j / gM)) (o (j % gM)) = gV (min c 1) i j * spinRdm₂ 2 ψ a b (o (i / gM)) (o (i % gM)) (o (j / gM)) (o (j % gM)) -/ simp only [gV4, Nat.div_add_mod']
  have B2 : p4 (gV4 c) (dA m)+p4 (gV4 c) (dB m) ≤ 2*∑ i, ∑ j ∈ Iio i, ∫ x, 1/‖x i-x j‖*ψ x^2 := by
    have e := sum_pairs_by_spin 2 fun i j => ∫ x, 1/‖x i-x j‖*ψ x^2
    --> e : ∑ i, ∑ j < i, ((∫ (x : Cf), 1 / ‖x i - x j‖ * ψ x ^ 2) + ∫ (x : Cf), 1 / ‖x j - x i‖ * ψ x ^ 2) = ∑ s ∈ range 2, ∑ t ∈ range 2, ∑ i with spin 2 i = s, ∑ j with spin 2 j = t ∧ j ≠ i, ∫ (x : Cf), 1 / ‖x i - x j‖ * ψ x ^ 2
    have s (i j) : (∫ x, 1/‖x i-x j‖*ψ x^2)+∫ x, 1/‖x j-x i‖*ψ x^2 = 2*∫ x, 1/‖x i-x j‖*ψ x^2 := by rw [two_mul]; congr! 3; /-> x✝ : Cf  ⊢ 1 / ‖x✝ j - x✝ i‖ * ψ x✝ ^ 2 = 1 / ‖x✝ i - x✝ j‖ * ψ x✝ ^ 2 -/ rw [norm_sub_rev]
    simp only [s, ← mul_sum, sum_range_succ, sum_range_zero, zero_add] at e
    --> e : 2 * ∑ i, ∑ i_1 < i, ∫ (x : Cf), 1 / ‖x i - x i_1‖ * ψ x ^ 2 = ((∑ i with spin 2 i = 0, ∑ j with spin 2 j = 0 ∧ j ≠ i, …) + ∑ i with spin 2 i = 0, ∑ j with spin 2 j = 1 ∧ j ≠ i, ∫ (x : Cf), 1 / ‖x i - x j‖ * ψ x ^ 2) + ((∑ i with spin 2 i = 1, ∑ j with spin 2 j = 0 ∧ j ≠ i, ∫ (x : Cf), 1 / ‖x i - x j‖ * ψ x ^ 2) + ∑ i with spin 2 i = 1, ∑ j with spin 2 j = 1 ∧ j ≠ i, ∫ (x : Cf), 1 / ‖x i - x j‖ * ψ x ^ 2)
    unfold dA dB; simp only [p4_c (gV4 c), p4_add]
    --> ⊢ p4 (Ga m 0 0) (gV4 c) + p4 (Ga m 1 1) (gV4 c) + (p4 (Ga m 0 1) (gV4 c) + p4 (Ga m 1 0) (gV4 c)) ≤ …
    linarith only [e, B2 0 0 two_pos two_pos, B2 0 1 two_pos one_lt_two, B2 1 0 one_lt_two two_pos, B2 1 1 one_lt_two one_lt_two]
  rw [en_eq T.trial]; simp only [pot2, sub_mul, mul_assoc (22:ℝ), sum_mul]
  --> ⊢ grho c + gal c * Tk ψ ≤ (Tk ψ + ∫ (x : Fin 4 → Space), ∑ x_1, ∑ i < x_1, 1 / ‖x x_1 - x i‖ * ψ x ^ 2 - 22 * ∑ i, 1 / ‖x i‖ * ψ x ^ 2) + 4 * glam c * Pen c ψ
  have i1 (i j : Fin 4) : Integrable fun x : Cf => 1/‖x i-x j‖*ψ x^2 := by clear * - T; fun_prop
  have i2 (i : Fin 4) : Integrable fun x : Cf => 1/‖x i‖*ψ x^2 := by clear * - T; fun_prop
  have i3 (i : Fin 4) := integrable_finsetSum (Iio i) fun j _ => i1 i j
  --> i3 : ∀ (i : Fin 4), Integrable (fun a => ∑ i_1 < i, 1 / ‖a i - a i_1‖ * ψ a ^ 2) volume
  rw [integral_sub (integrable_finsetSum _ fun i _ => i3 i) ((integrable_finsetSum _ fun i _ => i2 i).const_mul _), integral_const_mul, integral_finsetSum _ fun i _ => i3 i, integral_finsetSum _ fun i _ => i2 i]
  --> ⊢ grho c + gal c * Tk ψ ≤ Tk ψ + ((∑ i, ∫ (a : Cf), ∑ i_1 < i, 1 / ‖a i - a i_1‖ * ψ a ^ 2) - 22 * ∑ i, ∫ (a : Cf), 1 / ‖a i‖ * ψ a ^ 2) + 4 * glam c * Pen c ψ
  simp only [integral_finsetSum _ fun j _ => i1 _ j]
  --> ⊢ grho c + gal c * Tk ψ ≤ Tk ψ + ((∑ x, ∑ i < x, ∫ (a : Cf), 1 / ‖a x - a i‖ * ψ a ^ 2) - …) + 4 * glam c * Pen c ψ
  obtain ⟨l0, g0, g1, rh, -⟩ := F.1 c hc
  --> l0 : 0 ≤ glam c;  g0 : 0 ≤ gg c 0;  g1 : 0 ≤ gg c 1
  --> rh : grho c ≤ 4 * (1 - gal c) * (ges c - gep c) - 8 * glam c - 4 * gg c 0 - 8 * gg c 1
  have B1 := mul_le_mul_of_nonneg_left B1 al.le
  --> B1 : (1 - gal c) * (4 * (ges c - gep c) + p2 (gh c) (dg m)) ≤ (1 - gal c) * (Tk ψ - …)
  rw [mul_sub _ (Tk ψ), ← mul_assoc, gZ, mul_div_cancel₀ _ al.ne'] at B1
  --> B1 : … ≤ (1 - gal c) * Tk ψ - 22 * …
  linarith only [S, B1, B2, rh, mul_le_mul_of_nonneg_left oA g0, mul_le_mul_of_nonneg_left oB g1, mul_le_mul_of_nonneg_left oP l0]
theorem gap (hc : c < 3) (h : Admits (Pauli 2) ψ) : grho c*(∫ x, ψ x^2)+gal c*Tk ψ ≤ form Mol ψ ψ+4*glam c*Pen c ψ := by
  obtain ⟨Ψ, h, P⟩ := h
  --> Ψ : ℕ → Config 4 → ℝ;  h : Approximates Ψ ψ;  P : ∀ (n : ℕ), Pauli 2 (Ψ n)
  refine le_of_tendsto_of_tendsto' ((h.value.sq.integral.const_mul _).add ((Tk_lim h).const_mul _)) ((h.tendsto_form h molW).add
    ((tendsto_finset_sum _ fun a _ => tendsto_finset_sum _ fun b _ => (h.value.integral_mul (Dab_tr I _ a b).weight).pow 2).const_mul _)) fun n => ?_
  --> n : ℕ
  --> ⊢ (grho c * ∫ (x : Config 4), Ψ n x ^ 2) + gal c * Tk (Ψ n) ≤ form Mol (Ψ n) (Ψ n) + 4 * glam c * ∑ c_1 ∈ Icc 1 (gnv c), ∑ c_2 ∈ Icc 1 (gnv c), (∫ (x : Config 4), Dab (min c 1) c_1 c_2 x * Ψ n x) ^ 2
  have T := h.test n; have P := P n; generalize Ψ n = f at T P
  --> f : Config 4 → ℝ;  T : Test f;  P : Pauli 2 f
  --> ⊢ (grho c * ∫ (x : Config 4), f x ^ 2) + gal c * Tk f ≤ form Mol f f + 4 * glam c * ∑ c_1 ∈ Icc 1 (gnv c), ∑ c_2 ∈ Icc 1 (gnv c), (∫ (x : Config 4), Dab (min c 1) c_1 c_2 x * f x) ^ 2
  rcases (by positivity : 0 ≤ ∫ x, f x^2).eq_or_lt with z | z
  --> z : 0 = ∫ (x : Config 4), f x ^ 2
  · have : f = fun _ => 0 := (Continuous.ae_eq_iff_eq volume T.1.continuous continuous_const).1
      (((integral_eq_zero_iff_of_nonneg (fun x => sq_nonneg (f x)) (by fun_prop)).1 z.symm).mono fun x h => by simpa using h)
    --> this : f = fun x => 0
    subst this; /-> T : Test fun x => 0;  P : Pauli 2 fun x => 0;  z : 0 = ∫ (x : Config 4), (fun x => 0) x ^ 2  ⊢ ((grho c * ∫ (x : Config 4), (fun x => 0) x ^ 2) + gal c * Tk fun x => 0) ≤ (form Mol (fun x => 0) fun x => 0) + 4 * glam c * ∑ c_1 ∈ Icc 1 (gnv c), ∑ c_2 ∈ Icc 1 (gnv c), (∫ (x : Config 4), Dab (min c 1) c_1 c_2 x * (fun x => 0) x) ^ 2 -/ simp [Tk, form, gradSqOf, pd]
  --> z : 0 < ∫ (x : Config 4), f x ^ 2
  obtain ⟨s, hs⟩ : ∃ s : ℝ, s^2*∫ x, f x^2 = 1 := ⟨(√(∫ x, f x^2))⁻¹, by rw [inv_pow, Real.sq_sqrt z.le, inv_mul_cancel₀ z.ne']⟩
  have := gap_state I F hc (ψ := fun x => s*f x) (by fun_prop) (fun i j a b x => by simp [P i j a b x]) (by simpa only [mul_pow, integral_const_mul])
  --> this : (grho c + gal c * Tk fun x => s * f x) ≤ (form Mol (fun x => s * f x) fun x => s * f x) + 4 * glam c * Pen c fun x => s * f x
  rw [form_const_mul, form_comm, form_const_mul] at this
  --> this : (grho c + gal c * Tk fun x => s * f x) ≤ s * (s * form Mol f f) + 4 * glam c * Pen c fun x => s * f x
  have e : Tk (fun x => s*f x) = s^2*Tk f := by simp only [Tk, gradSqOf, pd_const_mul, mul_pow, ← mul_sum, integral_const_mul]; /-> ⊢ (s ^ 2 * ∑ i, ∫ (a : Config 4), ∑ i_1, pd (unitOf i i_1) f a ^ 2) / 2 = s ^ 2 * ((∑ i, ∫ (x : Config 4), ∑ k, pd (unitOf i k) f x ^ 2) / 2) -/ ring
  simp only [e, Pen, mul_left_comm (Dab _ _ _ _), integral_const_mul, mul_pow, ← mul_sum] at this
  --> this : grho c + gal c * (s ^ 2 * Tk f) ≤ s * (s * form Mol f f) + 4 * glam c * (s ^ 2 * ∑ i ∈ Icc 1 (gnv c), ∑ i_1 ∈ Icc 1 (gnv c), (∫ (a : Config 4), Dab (min c 1) i i_1 a * f a) ^ 2)
  apply le_of_mul_le_mul_left _ (pos_of_mul_pos_left (hs ▸ one_pos) z.le)
  --> ⊢ s ^ 2 * (… + gal c * Tk f) ≤ s ^ 2 * (form Mol f f + …)
  linear_combination this+grho c*hs
abbrev Iso := Space ≃ₗᵢ[ℝ] Space
omit I in
theorem orb_s {b a} (hb : b < 2) (ha : a < 2) (R : Iso) (x) : orb b a (R x) = orb b a x := by
  unfold orb combine; refine sum_congr rfl fun p h => ?_
  --> p : ℕ;  h : p ∈ range gP  ⊢ gU b a p * pg p (R x) = gU b a p * pg p x
  rcases F.2.1 b hb a ha p (mem_range.1 h) with e | e
  --> e : gU b a p = 0
  · simp [e]
  --> e : gl p 0 + gl p 1 + gl p 2 = 0
  simp at e; /-> e : (gl p 0 = 0 ∧ gl p 1 = 0) ∧ gl p 2 = 0 -/ simp [pg, gto0, e]
theorem orb_p : ∃ (r : ℝ → ℝ) (k : Fin 3 → ℝ), k 0 ≠ 0 ∧ ∀ (a : Fin 3) x, orb 1 (a+2) x = k a*(x a*r ‖x‖) := by
  refine ⟨fun t => ∑ k ∈ range 10, gRr 1 k*Real.exp (-gze k*t^2), fun a => (√(gW 1 (a+2) (a+2)))⁻¹, ?_, fun a x => ?_⟩
  --> ⊢ (fun a => (√(gW 1 (↑a + 2) (↑a + 2)))⁻¹) 0 ≠ 0
  · exact inv_ne_zero (Real.sqrt_pos.2 (I.2.1 1 one_lt_two 2 (by have := I.2.2.1.1; omega))).ne'
  --> a : Fin 3;  x : Space
  --> ⊢ orb 1 (↑a + 2) x = (fun a => (√(gW 1 (↑a + 2) (↑a + 2)))⁻¹) a * (x.ofLp a * (fun t => ∑ k ∈ range 10, gRr 1 k * Real.exp (-gze k * t ^ 2)) ‖x‖)
  obtain ⟨w, l, s⟩ := F.2.2.1 a a.2
  --> w : ∀ k < ↑a + 2, gW 1 k (↑a + 2) = 0
  --> l : ∀ p < gP, gk p < 10 ∧ (gC 1 (↑a + 2) p = 0 ∨ ∀ k < 3, gl p k = if k = ↑a then 1 else 0)
  --> s : ∀ k < 10, (∑ p ∈ range gP, if gk p = k then gC 1 (↑a + 2) p else 0) = gRr 1 k
  have z : ∑ k ∈ range 10, gRr 1 k*Real.exp (-gze k*‖x‖^2) = ∑ k ∈ range 10, ∑ p ∈ range gP, (if gk p = k then gC 1 (a+2) p else 0)*Real.exp (-gze k*‖x‖^2) :=
    sum_congr rfl fun k h => by rw [← s k (mem_range.1 h), sum_mul]
  dsimp only; rw [z, sum_comm, mul_sum, mul_sum]; unfold orb combine
  --> ⊢ ∑ p ∈ range gP, gU 1 (↑a + 2) p * pg p x = ∑ i ∈ range gP, (√(gW 1 (↑a + 2) (↑a + 2)))⁻¹ * (x.ofLp a * ∑ x_1 ∈ range 10, (if gk i = x_1 then gC 1 (↑a + 2) i else 0) * Real.exp (-gze x_1 * ‖x‖ ^ 2))
  refine sum_congr rfl fun p h => ?_
  --> p : ℕ;  h : p ∈ range gP
  --> ⊢ gU 1 (↑a + 2) p * pg p x = (√(gW 1 (↑a + 2) (↑a + 2)))⁻¹ * (x.ofLp a * ∑ x_1 ∈ range 10, (if gk p = x_1 then gC 1 (↑a + 2) p else 0) * Real.exp (-gze x_1 * ‖x‖ ^ 2))
  rw [gU, sum_eq_zero fun k h => by simp [w k (mem_range.1 h)]]
  --> ⊢ (gC 1 (↑a + 2) p - 0) / √(gW 1 (↑a + 2) (↑a + 2)) * pg p x = …
  obtain ⟨k, e | e⟩ := l p (mem_range.1 h); /-> k : gk p < 10;  e : gC 1 (↑a + 2) p = 0 -/ simp [e]
  --> k : gk p < 10;  e : ∀ k < 3, gl p k = if k = ↑a then 1 else 0
  fin_cases a <;> simp [pg, gto0, e 0, e 1, e 2, k, gz] <;> ring
theorem cobound {a b : ℕ} (ha : a ∈ Icc 1 4) (hb : b ∈ Icc 1 4) : ∃ (R : Iso) (p q r : ℝ), ∀ x, Dab 1 a b x = p*Dab 1 1 1 x+q*Dab 1 2 2 x+r*(Dab 1 a b x-Dab 1 a b (R ∘ x)) := by
  obtain ⟨r, k, k0, e⟩ := orb_p I F
  --> r : ℝ → ℝ;  k : Fin 3 → ℝ;  k0 : k 0 ≠ 0
  --> e : ∀ (a : Fin 3) (x : Space), orb 1 (↑a + 2) x = k a * (x.ofLp a * r ‖x‖)
  have s0 := orb_s F one_lt_two two_pos; have s1 := orb_s F one_lt_two one_lt_two
  --> s0 : ∀ (R : Iso) (x : Space), orb 1 0 (R x) = orb 1 0 x
  --> s1 : ∀ (R : Iso) (x : Space), orb 1 1 (R x) = orb 1 1 x
  have rf (i : Fin 3) : ∃ R : Iso, ∀ x j, R x j = if j = i then -x j else x j :=
    ⟨LinearIsometryEquiv.piLpCongrRight 2 fun j => if j = i then .neg ℝ else .refl ℝ ℝ, fun x j => by by_cases h : j = i <;> simp [h]⟩
  have cs {a : ℕ} (h : a ∈ Icc 1 4) : a = 1 ∨ ∃ i : Fin 3, a = i.1+2 := by clear * - h; revert a; /-> ⊢ ∀ {a : ℕ}, a ∈ Icc 1 4 → a = 1 ∨ ∃ i, a = ↑i + 2 -/ decide
  rcases cs ha with rfl | ⟨i, rfl⟩ <;> rcases cs hb with rfl | ⟨j, rfl⟩
  --> ha hb : 1 ∈ Icc 1 4
  --> ⊢ ∃ R p q r, ∀ (x : Config 4), Dab 1 1 1 x = p * Dab 1 1 1 x + q * Dab 1 2 2 x + r * (Dab 1 1 1 x - Dab 1 1 1 (⇑R ∘ x))
  · exact ⟨.refl _ _, 1, 0, 0, by simp⟩
  --> ha : 1 ∈ Icc 1 4;  j : Fin 3;  hb : ↑j + 2 ∈ Icc 1 4
  --> ⊢ ∃ R p q r, ∀ (x : Config 4), Dab 1 1 (↑j + 2) x = p * Dab 1 1 1 x + q * Dab 1 2 2 x + r * (Dab 1 1 (↑j + 2) x - Dab 1 1 (↑j + 2) (⇑R ∘ x))
  · obtain ⟨R, h⟩ := rf j; /-> R : Iso;  h : ∀ (x : Space) (j_1 : Fin 3), (R x).ofLp j_1 = if j_1 = j then -x.ofLp j_1 else x.ofLp j_1 -/ exact ⟨R, 0, 0, 1/2, fun x => by simp [Dab, D4, s0, s1, e, h]; /-> x : Config 4  ⊢ orb 1 0 (x 0) * orb 1 1 (x 1) * orb 1 0 (x 2) * (k j * ((x 3).ofLp j * r ‖x 3‖)) = 2⁻¹ * (orb 1 0 (x 0) * orb 1 1 (x 1) * orb 1 0 (x 2) * (k j * ((x 3).ofLp j * r ‖x 3‖)) + orb 1 0 (x 0) * orb 1 1 (x 1) * orb 1 0 (x 2) * (k j * ((x 3).ofLp j * r ‖x 3‖))) -/ ring⟩
  --> i : Fin 3;  ha : ↑i + 2 ∈ Icc 1 4;  hb : 1 ∈ Icc 1 4
  --> ⊢ ∃ R p q r, ∀ (x : Config 4), Dab 1 (↑i + 2) 1 x = p * Dab 1 1 1 x + q * Dab 1 2 2 x + r * (Dab 1 (↑i + 2) 1 x - Dab 1 (↑i + 2) 1 (⇑R ∘ x))
  · obtain ⟨R, h⟩ := rf i; /-> R : Iso;  h : ∀ (x : Space) (j : Fin 3), (R x).ofLp j = if j = i then -x.ofLp j else x.ofLp j -/ exact ⟨R, 0, 0, 1/2, fun x => by simp [Dab, D4, s0, s1, e, h]; /-> x : Config 4  ⊢ orb 1 0 (x 0) * (k i * ((x 1).ofLp i * r ‖x 1‖)) * orb 1 0 (x 2) * orb 1 1 (x 3) = 2⁻¹ * (orb 1 0 (x 0) * (k i * ((x 1).ofLp i * r ‖x 1‖)) * orb 1 0 (x 2) * orb 1 1 (x 3) + orb 1 0 (x 0) * (k i * ((x 1).ofLp i * r ‖x 1‖)) * orb 1 0 (x 2) * orb 1 1 (x 3)) -/ ring⟩
  --> i : Fin 3;  ha : ↑i + 2 ∈ Icc 1 4;  j : Fin 3;  hb : ↑j + 2 ∈ Icc 1 4
  --> ⊢ ∃ R p q r, ∀ (x : Config 4), Dab 1 (↑i + 2) (↑j + 2) x = p * Dab 1 1 1 x + q * Dab 1 2 2 x + r * (Dab 1 (↑i + 2) (↑j + 2) x - Dab 1 (↑i + 2) (↑j + 2) (⇑R ∘ x))
  by_cases n : j = i
  --> n : j = i
  · subst n
    --> ha : ↑j + 2 ∈ Icc 1 4
    --> ⊢ ∃ R p q r, ∀ (x : Config 4), Dab 1 (↑j + 2) (↑j + 2) x = p * Dab 1 1 1 x + q * Dab 1 2 2 x + r * (Dab 1 (↑j + 2) (↑j + 2) x - Dab 1 (↑j + 2) (↑j + 2) (⇑R ∘ x))
    have e0 : ∀ x, orb 1 2 x = _ := e 0
    --> e0 : ∀ (x : Space), orb 1 2 x = k 0 * (x.ofLp 0 * r ‖x‖)
    obtain ⟨R, h⟩ : ∃ R : Iso, ∀ x, R x j = x 0 := ⟨LinearIsometryEquiv.piLpCongrLeft 2 ℝ ℝ (Equiv.swap 0 j), fun x => by simp⟩
    exact ⟨R, 0, (k j/k 0)^2, 1, fun x => by simp [Dab, D4, s0, e, e0, h]; field_simp; /-> x : Config 4  ⊢ orb 1 0 (x 0) * k j ^ 2 * (x 1).ofLp j * r ‖x 1‖ * orb 1 0 (x 2) * (x 3).ofLp j * r ‖x 3‖ = orb 1 0 (x 0) * k j ^ 2 * r ‖x 1‖ * orb 1 0 (x 2) * r ‖x 3‖ * ((x 1).ofLp 0 * (x 3).ofLp 0 + ((x 1).ofLp j * (x 3).ofLp j - (x 1).ofLp 0 * (x 3).ofLp 0)) -/ ring⟩
  --> n : ¬j = i
  · obtain ⟨R, h⟩ := rf i; exact ⟨R, 0, 0, 1/2, fun x => by simp [Dab, D4, s0, e, h, n]; ring⟩
end Ti
end
end

-- Module Sym
section
noncomputable section
open Finset QM Numerics Filter Topology
namespace Ti
abbrev Ad := Admits (N := 4) (Pauli 2)
theorem reg : Regular Mol := regular_molecule _ _ _
theorem LF : IsL2Form Ad (form Mol) := reg.isL2Form
theorem int_iso (R : Iso) (f : Cf → ℝ) : ∫ x : Cf, f (R ∘ x) = ∫ x, f x := by simpa [Function.comp_def] using (similarity R 0 one_pos f).1
theorem tr_iso (R : Iso) {f : Cf → ℝ} (h : Trial f) : MemLp (fun x : Cf => f (R ∘ x)) 2 :=
  h.memLp.comp_measurePreserving (volume_preserving_pi fun _ => R.measurePreserving)
theorem ex2 {D : (Cf → ℝ) → Prop} {Q} (h : IsForm D Q) {f g} (a : D f) (b : D g) (t : ℝ) : Q (t • f+g) (t • f+g) = t^2*Q f f+2*t*Q f g+Q g g := by
  have c := h.closed t _ _ a b
  --> c : D (t • f + g)
  rw [h.linear _ c _ _ _ a b, h.symm _ _ c a, h.symm _ _ c b, h.linear _ a _ _ _ a b, h.linear _ b _ _ _ a b, h.symm _ _ b a]; /-> ⊢ t * (t * Q f f + Q f g) + (t * Q f g + Q g g) = t ^ 2 * Q f f + 2 * t * Q f g + Q g g -/ ring
theorem ng_state : ∀ᶠ ψ in nearGround Mol, Mol.IsState ψ := eventually_nearGround.2 ⟨1, one_pos, fun _ h _ => h⟩
theorem cob_int (R : Iso) {D f : Cf → ℝ} (a : Trial D) (b : Trial f) : ∫ x, (D x-D (R ∘ x))*f x = ∫ x, D (R ∘ x)*(f (R ∘ x)-f x) := by
  simp only [sub_mul, mul_sub]
  --> ⊢ ∫ (x : Cf), D x * f x - D (⇑R ∘ x) * f x = ∫ (x : Fin 4 → Space), D (⇑R ∘ x) * f (⇑R ∘ x) - D (⇑R ∘ x) * f x
  rw [integral_sub (by fun_prop) (by exact (tr_iso R a).integrable_mul b.memLp), integral_sub (by exact (tr_iso R a).integrable_mul (tr_iso R b)) (by exact (tr_iso R a).integrable_mul b.memLp), int_iso R fun x => D x*f x]
variable (I : GInt.Facts) (F : Gap.Facts) (g0 : gal 0 = 0) (hE : Mol.groundEnergy < grho 0)
include I F g0 hE
theorem near_sym (R : Iso) {D} (hD : MemLp D 2) : Tendsto (fun f : Cf → ℝ => (∫ x, D x*(f (R ∘ x)-f x))^2) (nearGround Mol) (𝓝 0) := by
  have := (((reg.tendsto_energy.sub_const Mol.groundEnergy).const_mul 4).div_const (grho 0-Mol.groundEnergy)).const_mul (∫ x, D x^2)
  --> this : Tendsto (fun x => (∫ (x : Fin 4 → Space), D x ^ 2) * (4 * (Mol.energy x - Mol.groundEnergy) / (grho 0 - Mol.groundEnergy))) (nearGround Mol) (𝓝 ((∫ (x : Fin 4 → Space), D x ^ 2) * (4 * (Mol.groundEnergy - Mol.groundEnergy) / (grho 0 - Mol.groundEnergy))))
  simp only [sub_self, mul_zero, zero_div] at this
  --> this : Tendsto … (nearGround Mol) (𝓝 0)
  refine squeeze_zero' (.of_forall fun _ => sq_nonneg _) (ng_state.mono fun f ⟨a, b, P, N⟩ => ?_) this
  --> f : (Fin 4 → Space) → ℝ;  x✝ : Mol.IsState f;  a : ContDiff ℝ (↑⊤) f;  b : HasCompactSupport f
  --> P : Mol.Allowed f;  N : ∫ (x : Fin 4 → Space), f x ^ 2 = 1
  --> ⊢ … ≤ (∫ (x : Fin 4 → Space), D x ^ 2) * (4 * (Mol.energy f - Mol.groundEnergy) / (grho 0 - Mol.groundEnergy))
  have T : Test f := ⟨a, b⟩
  refine (cauchy_schwarz hD ((tr_iso R T.trial).sub T.memLp)).trans (mul_le_mul_of_nonneg_left ?_ (by positivity))
  --> ⊢ ∫ (x : Fin 4 → Space), ((fun x => f (⇑R ∘ x)) - f) x ^ 2 ≤ … / (grho 0 - Mol.groundEnergy)
  obtain ⟨-, t, k⟩ := similarity R 0 one_pos f
  --> t : Test f → Test fun x => f fun i => 1 • R (x i) + 0
  --> k : ∀ (j : Fin 4) (x : Config 4), gradSqOf j (fun x => f fun i => 1 • R (x i) + 0) x = 1 ^ 2 * gradSqOf j f fun i => 1 • R (x i) + 0
  simp only [one_smul, add_zero, one_pow, one_mul] at t k
  --> t : Test f → Test fun x => f fun i => R (x i)
  --> k : ∀ (j : Fin 4) (x : Config 4), gradSqOf j (fun x => f fun i => R (x i)) x = gradSqOf j f fun i => R (x i)
  let g (x : Cf) := f (R ∘ x)
  have af : Ad f := T.admits P
  have ag : Ad g := (t T).admits fun i j a b x => P i j a b (R ∘ x)
  have e : form Mol g g = form Mol f f := by
    rw [en_eq ag.trial, en_eq af.trial, ← int_iso R fun x => Mol.potential x*f x^2]; congr 1
    --> ⊢ Tk g = Tk f
    · unfold Tk; congr! 2 with i; rw [← int_iso R (gradSqOf i f)]; /-> i : Fin 4;  a✝ : i ∈ univ  ⊢ ∫ (x : Config 4), gradSqOf i g x = ∫ (x : Cf), gradSqOf i f (⇑R ∘ x) -/ exact congrArg _ (funext (k i))
    --> ⊢ ∫ (x : Fin 4 → Space), Mol.potential x * g x ^ 2 = ∫ (x : Cf), Mol.potential (⇑R ∘ x) * f (⇑R ∘ x) ^ 2
    · simp [pot2, g, ← map_sub]
  have n : ∫ x, g x^2 = 1 := (int_iso R fun x => f x^2).trans N
  have l := (reg.le_groundEnergy_iff.1 le_rfl).admits molW (LF.closed 1 _ _ af ag)
  --> l : Mol.groundEnergy * ∫ (x : Config 4), (1 • f + g) x ^ 2 ≤ Mol.energy (1 • f + g)
  have m := gap I F (c := 0) (by omega) (LF.closed (-1) _ _ af ag)
  --> m : (grho 0 * ∫ (x : Cf), (-1 • f + g) x ^ 2) + gal 0 * Tk (-1 • f + g) ≤ form Mol (-1 • f + g) (-1 • f + g) + 4 * glam 0 * Pen 0 (-1 • f + g)
  have z : Pen 0 ((-1:ℝ) • f+g) = 0 := by
    have := cob_int R (Dab_tr I 0 1 1) T.trial
    --> this : ∫ (x : Cf), (Dab 0 1 1 x - Dab 0 1 1 (⇑R ∘ x)) * f x = ∫ (x : Fin 4 → Space), Dab 0 1 1 (⇑R ∘ x) * (f (⇑R ∘ x) - f x)
    have s (x : Cf) : Dab 0 1 1 (R ∘ x) = Dab 0 1 1 x := by simp [Dab, D4, orb_s F]
    simpa [s, Pen, gnv, g, neg_add_eq_sub] using this.symm
  have e1 := ex2 (LF.shift Mol.groundEnergy) af ag 1; have e2 := ex2 (LF.shift Mol.groundEnergy) af ag (-1)
  --> e1 : form Mol (1 • f + g) (1 • f + g) - Mol.groundEnergy * ∫ (x : Config 4), (1 • f + g) x * (1 • f + g) x = 1 ^ 2 * (form Mol f f - Mol.groundEnergy * ∫ (x : Config 4), f x * f x) + 2 * 1 * (form Mol f g - Mol.groundEnergy * ∫ (x : Config 4), f x * g x) + (form Mol g g - Mol.groundEnergy * ∫ (x : Config 4), g x * g x)
  --> e2 : form Mol (-1 • f + g) (-1 • f + g) - Mol.groundEnergy * ∫ (x : Config 4), (-1 • f + g) x * (-1 • f + g) x = (-1) ^ 2 * (form Mol f f - Mol.groundEnergy * ∫ (x : Config 4), f x * f x) + 2 * -1 * (form Mol f g - Mol.groundEnergy * ∫ (x : Config 4), f x * g x) + (form Mol g g - Mol.groundEnergy * ∫ (x : Config 4), g x * g x)
  simp only [← sq, e, n, N] at e1 e2
  --> e1 : form Mol (1 • f + g) (1 • f + g) - Mol.groundEnergy * ∫ (x : Config 4), (1 • f + g) x ^ 2 = 1 ^ 2 * (form Mol f f - Mol.groundEnergy * 1) + … + (form Mol f f - Mol.groundEnergy * 1)
  --> e2 : form Mol (-1 • f + g) (-1 • f + g) - Mol.groundEnergy * ∫ (x : Config 4), (-1 • f + g) x ^ 2 = (-1) ^ 2 * (form Mol f f - Mol.groundEnergy * 1) + … + (form Mol f f - Mol.groundEnergy * 1)
  rw [z, g0] at m; rw [← form_self] at l ⊢
  --> l : Mol.groundEnergy * ∫ (x : Config 4), (1 • f + g) x ^ 2 ≤ form Mol (1 • f + g) (1 • f + g)
  --> m : … + 0 * Tk (-1 • f + g) ≤ form Mol (-1 • f + g) (-1 • f + g) + 4 * glam 0 * 0
  --> ⊢ … ≤ 4 * (form Mol f f - Mol.groundEnergy) / (grho 0 - Mol.groundEnergy)
  rw [le_div_iff₀ (sub_pos.2 hE), show (fun x : Cf => f (R ∘ x))-f = (-1:ℝ) • f+g by ext x; simp [g]; /-> x : Cf  ⊢ f (⇑R ∘ x) - f x = -f x + f (⇑R ∘ x) -/ ring]
  --> ⊢ (∫ (x : Fin 4 → Space), (-1 • f + g) x ^ 2) * (grho 0 - Mol.groundEnergy) ≤ …
  linarith only [e1, e2, l, m]
theorem pen_small : ∃ Z : (Cf → ℝ) → ℝ, Tendsto Z (nearGround Mol) (𝓝 0) ∧ Z 0 = 0 ∧ ∀ ψ e : Cf → ℝ, Trial e → (∀ (R : Iso) x, e (R ∘ x)-e x = ψ (R ∘ x)-ψ x) →
    ∫ x, Dab 1 1 1 x*e x = 0 → ∫ x, Dab 1 2 2 x*e x = 0 → Pen 1 e = Z ψ := by
  choose! R p q r h using fun a b => @cobound I F a b
  --> R : ℕ → ℕ → Iso;  p q r : ℕ → ℕ → ℝ
  --> h : ∀ (a b : ℕ), a ∈ Icc 1 4 → b ∈ Icc 1 4 → ∀ (x : Config 4), Dab 1 a b x = p a b * Dab 1 1 1 x + q a b * Dab 1 2 2 x + r a b * (Dab 1 a b x - Dab 1 a b (⇑(R a b) ∘ x))
  have T := Dab_tr I 1
  --> T : ∀ (p q : ℕ), Trial (Dab 1 p q)
  refine ⟨fun f => ∑ a ∈ Icc 1 4, ∑ b ∈ Icc 1 4, r a b^2*(∫ x : Cf, Dab 1 a b (R a b ∘ x)*(f (R a b ∘ x)-f x))^2, ?_, by simp, fun ψ e t s z1 z2 => ?_⟩
  --> ⊢ Tendsto (fun f => ∑ a ∈ Icc 1 4, ∑ b ∈ Icc 1 4, r a b ^ 2 * (∫ (x : Cf), Dab 1 a b (⇑(R a b) ∘ x) * (f (⇑(R a b) ∘ x) - f x)) ^ 2) (nearGround Mol) (𝓝 0)
  · simpa only [mul_zero, sum_const_zero] using tendsto_finset_sum (Icc 1 4) fun a _ => tendsto_finset_sum (Icc 1 4) fun b _ =>
      (near_sym I F g0 hE (R a b) (tr_iso (R a b) (T a b))).const_mul (r a b^2)
  --> ψ e : Cf → ℝ;  t : Trial e;  s : ∀ (R : Iso) (x : Fin 4 → Space), e (⇑R ∘ x) - e x = ψ (⇑R ∘ x) - ψ x
  --> z1 : ∫ (x : Config 4), Dab 1 1 1 x * e x = 0;  z2 : ∫ (x : Config 4), Dab 1 2 2 x * e x = 0
  --> ⊢ Pen 1 e = (fun f => ∑ a ∈ Icc 1 4, ∑ b ∈ Icc 1 4, r a b ^ 2 * (∫ (x : Cf), Dab 1 a b (⇑(R a b) ∘ x) * (f (⇑(R a b) ∘ x) - f x)) ^ 2) ψ
  refine sum_congr rfl fun a ha => sum_congr rfl fun b hb => ?_
  --> a : ℕ;  ha : a ∈ Icc 1 4;  b : ℕ;  hb : b ∈ Icc 1 4
  --> ⊢ (∫ (x : Config 4), Dab (min 1 1) a b x * e x) ^ 2 = r a b ^ 2 * (∫ (x : Cf), Dab 1 a b (⇑(R a b) ∘ x) * (ψ (⇑(R a b) ∘ x) - ψ x)) ^ 2
  simp only [← s, min_self]; rw [← cob_int _ (T a b) t, ← mul_pow]; congr 1
  --> ⊢ ∫ (x : Config 4), Dab 1 a b x * e x = r a b * ∫ (x : Cf), (Dab 1 a b x - Dab 1 a b (⇑(R a b) ∘ x)) * e x
  conv_lhs => enter [2, x]; rw [h a b ha hb x]
  --> ⊢ ∫ (x : Config 4), (p a b * Dab 1 1 1 x + q a b * Dab 1 2 2 x + r a b * …) * e x = r a b * ∫ (x : Cf), (Dab 1 a b x - Dab 1 a b (⇑(R a b) ∘ x)) * e x
  have i (a b) (c : ℝ) : Integrable fun x => c*(Dab 1 a b x*e x) := ((T a b).memLp.integrable_mul t.memLp).const_mul c
  simp only [add_mul, mul_assoc]
  --> ⊢ ∫ (x : Config 4), p a b * (Dab 1 1 1 x * e x) + q a b * (Dab 1 2 2 x * e x) + r a b * (… * e x) = …
  rw [integral_add ((i ..).fun_add (i ..)) (by exact (((T a b).memLp.sub (tr_iso _ (T a b))).integrable_mul t.memLp).const_mul _), integral_add (i ..) (i ..)]
  --> ⊢ ((∫ (a_1 : Config 4), p a b * (Dab 1 1 1 a_1 * e a_1)) + ∫ (a_1 : Config 4), q a b * (Dab 1 2 2 a_1 * e a_1)) + ∫ (a_1 : Config 4), r a b * ((Dab 1 a b a_1 - Dab 1 a b (⇑(R a b) ∘ a_1)) * e a_1) = …
  simp only [integral_const_mul, z1, z2]; /-> ⊢ p a b * 0 + q a b * 0 + r a b * ∫ (a_1 : Config 4), … * e a_1 = … -/ ring
theorem decomp {φ χ} (hφ : Ad φ) (hχ : Ad χ) (sφ : ∀ (R : Iso) x, φ (R ∘ x) = φ x) (sχ : ∀ (R : Iso) x, χ (R ∘ x) = χ x) (g2 : gal 2 = 0)
    (neg : ∀ a b : ℝ, grho 2*(∫ x, (a • φ+(b • χ+0)) x^2) ≤ form Mol (a • φ+(b • χ+0)) (a • φ+(b • χ+0)) → a = 0 ∧ b = 0) {δ : ℝ} (hδ : 0 < δ) :
    ∀ᶠ ψ in nearGround Mol, ∃ (a b : ℝ) (e : Cf → ℝ), e = a • φ+(b • χ+ψ) ∧ ∀ c, c = 1 ∨ c = 2 → grho c*(∫ x, e x^2)+gal c*Tk e ≤ form Mol e e+δ := by
  obtain ⟨Z, lim, Z0, h⟩ := pen_small I F g0 hE
  --> Z : (Cf → ℝ) → ℝ;  lim : Tendsto Z (nearGround Mol) (𝓝 0);  Z0 : Z 0 = 0
  --> h : ∀ (ψ e : Cf → ℝ), Trial e → (∀ (R : Iso) (x : Fin 4 → Space), e (⇑R ∘ x) - e x = ψ (⇑R ∘ x) - ψ x) → ∫ (x : Config 4), Dab 1 1 1 x * e x = 0 → ∫ (x : Config 4), Dab 1 2 2 x * e x = 0 → Pen 1 e = Z ψ
  let o (f : Cf → ℝ) : ℝ × ℝ := (∫ x, Dab 1 1 1 x*f x, ∫ x, Dab 1 2 2 x*f x)
  let L : ℝ × ℝ →ₗ[ℝ] ℝ × ℝ := (LinearMap.fst ℝ ℝ ℝ).smulRight (o φ)+(LinearMap.snd ℝ ℝ ℝ).smulRight (o χ)
  have K {ψ} (hψ : Ad ψ) (a b : ℝ) (z : L (a,b)+o ψ = 0) (c) (hc : c = 1 ∨ c = 2) : let e := a • φ+(b • χ+ψ); grho c*(∫ x, e x^2)+gal c*Tk e ≤ form Mol e e+4*glam c*Z ψ := by
    have d := LF.closed b _ _ hχ hψ; have d' := LF.closed a _ _ hφ d
    --> d : Ad (b • χ + ψ);  d' : Ad (a • φ + (b • χ + ψ))
    have l (t : ℝ) {f g} (a : Ad f) (b : Ad g) : o (t • f+g) = t • o f+o g := by
      have l (k) := linearOn_overlap (D := Ad) (χ := Dab 1 k k) (fun f h => (Dab_tr I 1 k k).memLp.integrable_mul (LF.memLp f h)) t f g a b
      --> l : ∀ (k : ℕ), (fun f => ∫ (x : Config 4), Dab 1 k k x * f x) (t • f + g) = t * (fun f => ∫ (x : Config 4), Dab 1 k k x * f x) f + (fun f => ∫ (x : Config 4), Dab 1 k k x * f x) g
      exact Prod.ext (l 1) (l 2)
    have z : o (a • φ+(b • χ+ψ)) = 0 := by rw [l a hφ d, l b hχ hψ, ← add_assoc]; /-> ⊢ a • o φ + b • o χ + o ψ = 0 -/ exact z
    rw [← h ψ _ (Admits.trial d') (fun R x => by simp [sφ, sχ]) (congrArg Prod.fst z) (congrArg Prod.snd z)]
    --> ⊢ let e := a • φ + (b • χ + ψ); … ≤ form Mol e e + 4 * glam c * Pen 1 (a • φ + (b • χ + ψ))
    rcases hc with rfl | rfl; /-> ⊢ let e := a • φ + (b • χ + ψ); (grho 1 * ∫ (x : Config 4), e x ^ 2) + gal 1 * Tk e ≤ form Mol e e + 4 * glam 1 * Pen 1 (a • φ + (b • χ + ψ)) -/ exacts [gap I F (c := 1) (by omega) d', gap I F (c := 2) (by omega) d']
  have inj : Function.Injective L := (injective_iff_map_eq_zero _).2 fun ⟨a, b⟩ z => by
    --> x✝ : ℝ × ℝ;  a b : ℝ;  z : L (a, b) = 0  ⊢ (a, b) = 0
    have := K LF.zero a b (by rw [z]; simp [o]) 2 (.inr rfl)
    --> this : let e := a • φ + (b • χ + 0); (grho 2 * ∫ (x : Config 4), e x ^ 2) + gal 2 * Tk e ≤ form Mol e e + 4 * glam 2 * Z 0
    dsimp only at this; rw [Z0, g2] at this
    --> this : (grho 2 * ∫ (x : Config 4), (a • φ + (b • χ + 0)) x ^ 2) + 0 * Tk (a • φ + (b • χ + 0)) ≤ form Mol (a • φ + (b • χ + 0)) (a • φ + (b • χ + 0)) + 4 * glam 2 * 0
    exact Prod.ext_iff.2 (neg a b (by linarith only [this]))
  have s (c) := (lim.const_mul (4*glam c)).eventually_lt_const (u := δ) (by simpa)
  --> s : ∀ (c : ℕ), ∀ᶠ (a : Cf → ℝ) in nearGround Mol, 4 * glam c * Z a < δ
  filter_upwards [ng_state, s 1, s 2] with ψ st s1 s2
  --> ψ : Config 4 → ℝ;  st : Mol.IsState ψ;  s1 : 4 * glam 1 * Z ψ < δ;  s2 : 4 * glam 2 * Z ψ < δ
  obtain ⟨⟨a, b⟩, e⟩ := LinearMap.surjective_of_injective inj (-o ψ)
  --> a b : ℝ;  e : L (a, b) = -o ψ
  refine ⟨a, b, _, rfl, fun c hc => (K (Test.admits ⟨st.1, st.2.1⟩ st.2.2.1) a b (by simp [e]) c hc).trans ?_⟩
  --> c : ℕ;  hc : c = 1 ∨ c = 2
  --> ⊢ form Mol (a • φ + (b • χ + ψ)) (a • φ + (b • χ + ψ)) + 4 * glam c * Z ψ ≤ form Mol (a • φ + (b • χ + ψ)) (a • φ + (b • χ + ψ)) + δ
  rcases hc with rfl | rfl <;> linarith only [s1, s2]
end Ti
end
end

-- Module Ker
section
noncomputable section
open Numerics Finset
namespace Ti
section
attribute [local irreducible] kd1 kd2 kd3 kd4 kr1 kr2 kr3 kr4 kad ksb kup kbd klg krs kre kM kft kom ken MS One VS
set_option maxHeartbeats 2000000
set_option maxRecDepth 10000
theorem ker0s3_ok {a b C : M4} {T : ℝ} {I J tau m sd x12 x18 x21 x22 x40 x62 x66 x67 x92 x131 x135 x136 x168 x224 x228 x229 : ℕ} {Wd : ℝ} (hk : KH I J tau a b C T) (hwsd : 0 ≤ sg sd*Wd) (h23 : RS x21 x22 x18 (x12:ℝ) (cl0 C)) (h68 : RS x66 x67 x62 (x40:ℝ) (cl1 C)) (h137 : RS x135 x136 x131 (x92:ℝ) (cl2 C)) (h230 : RS x228 x229 x224 (x168:ℝ) (cl3 C)) :
  Res (2^60*(Wd*(1*sS C))) (ker0s3 I J tau m sd Wd x12 x18 x21 x22 x40 x62 x66 x67 x92 x131 x135 x136 x168 x224 x228 x229) := by
  unfold ker0s3
  extract_lets -merge x231 x232 x234 x235 x237 x238 x240 x243 x244 x246 x247
  --> x231 x232 x234 x235 x237 x238 x240 x243 x244 x246 x247 : ℕ
  --> ⊢ Res (2 ^ 60 * (Wd * (1 * sS C))) (↑x240 ^ 3 * (Wd * kdec (kbd x246 x247 sd)))
  have h233 : MS x231 x232 (((x18:ℝ)*(x12:ℝ))⁻¹*((x62:ℝ)*(x40:ℝ))⁻¹) ((cl0 C)*(cl1 C)) := dot1 h23.1 h68.1
  have h236 : MS x234 x235 (((x131:ℝ)*(x92:ℝ))⁻¹*((x224:ℝ)*(x168:ℝ))⁻¹) ((cl2 C)*(cl3 C)) := dot1 h137.1 h230.1
  have h239 : MS x237 x238 ((((x18:ℝ)*(x12:ℝ))⁻¹*((x62:ℝ)*(x40:ℝ))⁻¹)*(((x131:ℝ)*(x92:ℝ))⁻¹*((x224:ℝ)*(x168:ℝ))⁻¹)) (((cl0 C)*(cl1 C))*((cl2 C)*(cl3 C))) := dot1 h233 h236
  have h241 : (x240:ℝ)≠0 := by simp only [x240, Nat.cast_mul]; /-> ⊢ ↑x18 * ↑x12 * (↑x62 * ↑x40) * (↑x131 * ↑x92) * (↑x224 * ↑x168) ≠ 0 -/ exact mul_ne_zero (mul_ne_zero (mul_ne_zero h23.2 h68.2) h137.2) h230.2
  have h242 : MS x237 x238 (x240:ℝ)⁻¹ (cl0 C*cl1 C*cl2 C*cl3 C) := MS.cast h239 (by simp only [x240, Nat.cast_mul, mul_inv]; /-> ⊢ (↑x18)⁻¹ * (↑x12)⁻¹ * ((↑x62)⁻¹ * (↑x40)⁻¹) * ((↑x131)⁻¹ * (↑x92)⁻¹ * ((↑x224)⁻¹ * (↑x168)⁻¹)) * (cl0 C * cl1 C * (cl2 C * cl3 C)) = (↑x18)⁻¹ * (↑x12)⁻¹ * ((↑x62)⁻¹ * (↑x40)⁻¹) * ((↑x131)⁻¹ * (↑x92)⁻¹) * ((↑x224)⁻¹ * (↑x168)⁻¹) * (cl0 C * cl1 C * cl2 C * cl3 C) -/ ring)
  have h245 : MS x243 x244 ((x240:ℝ)⁻¹*(x240:ℝ)⁻¹) ((cl0 C*cl1 C*cl2 C*cl3 C)*(cl0 C*cl1 C*cl2 C*cl3 C)) := dot1 h242 h242
  have h248 : MS x246 x247 ((x240:ℝ)⁻¹*((x240:ℝ)⁻¹*(x240:ℝ)⁻¹)) ((cl0 C*cl1 C*cl2 C*cl3 C)*((cl0 C*cl1 C*cl2 C*cl3 C)*(cl0 C*cl1 C*cl2 C*cl3 C))) := dot1 h242 h245
  have h249 : MS x246 x247 ((x240:ℝ)^3)⁻¹ (sS C) := MS.cast h248 (by unfold sS; /-> ⊢ (↑x240)⁻¹ * ((↑x240)⁻¹ * (↑x240)⁻¹) * (cl0 C * cl1 C * cl2 C * cl3 C * (cl0 C * cl1 C * cl2 C * cl3 C * (cl0 C * cl1 C * cl2 C * cl3 C))) = (↑x240 ^ 3)⁻¹ * (cl0 C * cl1 C * cl2 C * cl3 C) ^ 3 -/ ring)
  have h250 : MS x246 x247 (1*((x240:ℝ)^3)⁻¹) (sS C) := MS.cast h249 (by ring)
  refine Or.inr ?_; /-> ⊢ 2 ^ 60 * (Wd * (1 * sS C)) ≤ ↑x240 ^ 3 * (Wd * kdec (kbd x246 x247 sd)) -/ linear_combination (MS.bd h250 sd).wt hwsd h241
theorem ker0s2_ok {a b C : M4} {T : ℝ} {I J tau m sd x1 x12 x18 x21 x22 x40 x48 x49 x62 x66 x67 x92 x100 x101 x117 x118 x131 x135 x136 : ℕ} {Wd : ℝ} (hk : KH I J tau a b C T) (hwsd : 0 ≤ sg sd*Wd) (h2 : MS x1 0 1 T) (h23 : RS x21 x22 x18 (x12:ℝ) (cl0 C)) (h50 : MS x48 x49 (x40:ℝ) (cL10 C)) (h68 : RS x66 x67 x62 (x40:ℝ) (cl1 C)) (h102 : MS x100 x101 (x92:ℝ) (cL20 C)) (h119 : MS x117 x118 (x92:ℝ) (cL21 C)) (h137 : RS x135 x136 x131 (x92:ℝ) (cl2 C)) :
  Res (2^60*(Wd*(1*sS C))) (ker0s2 I J tau m sd Wd x1 x12 x18 x21 x22 x40 x48 x49 x62 x66 x67 x92 x100 x101 x117 x118 x131 x135 x136) := by
  unfold ker0s2
  extract_lets -merge x138 x140 x142 x145 x147 x149 x152 x154 x156 x159 x161 x163 x165 x168 x169 x171 x174 x176 x177 x179 x181 x184 x185 x187 x188 x190 x191 x193 x194 x196 x198 x201 x202 x204 x205 x207 x208 x210 x211 x213 x215 x218 x219 x221 x222 x224 x225 x226 x228 x229
  --> x138 x140 x142 x145 x147 x149 x152 x154 x156 x159 x161 x163 x165 x168 x169 x171 x174 x176 x177 x179 x181 x184 x185 x187 x188 x190 x191 x193 x194 x196 x198 x201 x202 x204 x205 x207 x208 x210 x211 x213 x215 x218 x219 x221 x222 x224 x225 x226 x228 x229 : ℕ
  --> ⊢ Res (2 ^ 60 * (Wd * (1 * sS C))) (if x229 < 288230376151711744 then ker0s3 I J tau m sd Wd x12 x18 x21 x22 x40 x62 x66 x67 x92 x131 x135 x136 x168 x224 x228 x229 else kBIG)
  refine Res.ite fun ok => ?_
  --> ok : x229 < 288230376151711744
  --> ⊢ Res (2 ^ 60 * (Wd * (1 * sS C))) (ker0s3 I J tau m sd Wd x12 x18 x21 x22 x40 x62 x66 x67 x92 x131 x135 x136 x168 x224 x228 x229)
  have okx229 := ok
  --> okx229 : x229 < 288230376151711744
  have h139 : MS x138 0 1 (a 3 0) := hk.a.ent 3 0
  have h141 : MS x140 0 1 (b 3 0) := hk.b.ent 3 0
  have h143 : MS x142 0 1 ((a 3 0)+(b 3 0)) := MS.ad h139 h141
  have h144 : MS x142 0 1 (C 3 0) := MS.cast h143 (by simp [hk.C])
  have h146 : MS x145 0 1 (a 3 1) := hk.a.ent 3 1
  have h148 : MS x147 0 1 (b 3 1) := hk.b.ent 3 1
  have h150 : MS x149 0 1 ((a 3 1)+(b 3 1)) := MS.ad h146 h148
  have h151 : MS x149 0 1 (C 3 1) := MS.cast h150 (by simp [hk.C])
  have h153 : MS x152 0 1 (a 3 2) := hk.a.ent 3 2
  have h155 : MS x154 0 1 (b 3 2) := hk.b.ent 3 2
  have h157 : MS x156 0 1 ((a 3 2)+(b 3 2)) := MS.ad h153 h155
  have h158 : MS x156 0 1 (C 3 2) := MS.cast h157 (by simp [hk.C])
  have h160 : MS x159 0 1 (a 3 3) := hk.a.ent 3 3
  have h162 : MS x161 0 1 (b 3 3) := hk.b.ent 3 3
  have h164 : MS x163 0 1 ((a 3 3)+(b 3 3)) := MS.ad h160 h162
  have h166 : MS x165 0 1 (((a 3 3)+(b 3 3))+T) := MS.ad h164 h2
  have h167 : MS x165 0 1 (C 3 3) := MS.cast h166 (by simp [hk.C])
  have h170 : MS x169 0 ((x168:ℝ)*1) (C 3 0) := MS.up0 h144 x168
  have h172 : MS x171 0 ((x12:ℝ)*((x168:ℝ)*1)) (C 3 0) := MS.up0 h170 x12
  have h173 : MS x171 0 ((x12:ℝ)*(x168:ℝ)) (C 3 0) := MS.cast h172 (by ring)
  have h175 : MS x174 0 ((x18:ℝ)*((x12:ℝ)*(x168:ℝ))) (C 3 0) := MS.up0 h173 x18
  have h178 : MS x176 x177 (x168:ℝ) (cL30 C) := RS.div h23 h175
  have h180 : MS x179 0 ((x168:ℝ)*1) (C 3 1) := MS.up0 h151 x168
  have h182 : MS x181 0 ((x40:ℝ)*((x168:ℝ)*1)) (C 3 1) := MS.up0 h180 x40
  have h183 : MS x181 0 ((x40:ℝ)*(x168:ℝ)) (C 3 1) := MS.cast h182 (by ring)
  have h186 : MS x184 x185 ((x40:ℝ)*(x168:ℝ)) ((cL10 C)*(cL30 C)) := dot1 h50 h178
  have h189 : MS x187 x188 ((x40:ℝ)*(x168:ℝ)) ((C 3 1)-((cL10 C)*(cL30 C))) := MS.sb h183 h186
  have h192 : MS x190 x191 ((x62:ℝ)*((x40:ℝ)*(x168:ℝ))) ((C 3 1)-((cL10 C)*(cL30 C))) := MS.up h189 x62
  have h195 : MS x193 x194 (x168:ℝ) (cL31 C) := RS.div h68 h192
  have h197 : MS x196 0 ((x168:ℝ)*1) (C 3 2) := MS.up0 h158 x168
  have h199 : MS x198 0 ((x92:ℝ)*((x168:ℝ)*1)) (C 3 2) := MS.up0 h197 x92
  have h200 : MS x198 0 ((x92:ℝ)*(x168:ℝ)) (C 3 2) := MS.cast h199 (by ring)
  have h203 : MS x201 x202 ((x92:ℝ)*(x168:ℝ)) ((cL20 C)*(cL30 C)+(cL21 C)*(cL31 C)) := dot2 h102 h178 h119 h195
  have h206 : MS x204 x205 ((x92:ℝ)*(x168:ℝ)) ((C 3 2)-((cL20 C)*(cL30 C)+(cL21 C)*(cL31 C))) := MS.sb h200 h203
  have h209 : MS x207 x208 ((x131:ℝ)*((x92:ℝ)*(x168:ℝ))) ((C 3 2)-((cL20 C)*(cL30 C)+(cL21 C)*(cL31 C))) := MS.up h206 x131
  have h212 : MS x210 x211 (x168:ℝ) (cL32 C) := RS.div h137 h209
  have h214 : MS x213 0 ((x168:ℝ)*1) (C 3 3) := MS.up0 h167 x168
  have h216 : MS x215 0 ((x168:ℝ)*((x168:ℝ)*1)) (C 3 3) := MS.up0 h214 x168
  have h217 : MS x215 0 ((x168:ℝ)*(x168:ℝ)) (C 3 3) := MS.cast h216 (by ring)
  have h220 : MS x218 x219 ((x168:ℝ)*(x168:ℝ)) ((cL30 C)*(cL30 C)+(cL31 C)*(cL31 C)+(cL32 C)*(cL32 C)) := dot3 h178 h178 h195 h195 h212 h212
  have h223 : MS x221 x222 ((x168:ℝ)*(x168:ℝ)) ((C 3 3)-((cL30 C)*(cL30 C)+(cL31 C)*(cL31 C)+(cL32 C)*(cL32 C))) := MS.sb h217 h220
  have h227 : MS x225 x226 (((x224*x224:ℕ):ℝ)*((x168:ℝ)*(x168:ℝ))) ((C 3 3)-((cL30 C)*(cL30 C)+(cL31 C)*(cL31 C)+(cL32 C)*(cL32 C))) := MS.up h223 (x224*x224)
  have h230 : RS x228 x229 x224 (x168:ℝ) (cl3 C) := RS.of h227 okx229
  exact ker0s3_ok hk hwsd h23 h68 h137 h230
theorem ker0s1_ok {a b C : M4} {T : ℝ} {I J tau m sd x1 x12 x18 x21 x22 x40 x48 x49 x62 x66 x67 : ℕ} {Wd : ℝ} (hk : KH I J tau a b C T) (hwsd : 0 ≤ sg sd*Wd) (h2 : MS x1 0 1 T) (h23 : RS x21 x22 x18 (x12:ℝ) (cl0 C)) (h50 : MS x48 x49 (x40:ℝ) (cL10 C)) (h68 : RS x66 x67 x62 (x40:ℝ) (cl1 C)) :
  Res (2^60*(Wd*(1*sS C))) (ker0s1 I J tau m sd Wd x1 x12 x18 x21 x22 x40 x48 x49 x62 x66 x67) := …  -- left out, as it's much like another proof
theorem ker0s0_ok {a b C : M4} {T : ℝ} {I J tau m sd : ℕ} {Wd : ℝ} (hk : KH I J tau a b C T) (hwsd : 0 ≤ sg sd*Wd)  :
  Res (2^60*(Wd*(1*sS C))) (ker0s0 I J tau m sd Wd) := by
  unfold ker0s0
  extract_lets -merge x1 x3 x5 x7 x9 x12 x13 x15 x18 x19 x21 x22 x24 x26 x28 x31 x33 x35 x37 x40 x41 x43 x46 x48 x49 x51 x53 x56 x57 x59 x60 x62 x63 x64 x66 x67
  --> x1 x3 x5 x7 x9 x12 x13 x15 x18 x19 x21 x22 x24 x26 x28 x31 x33 x35 x37 x40 x41 x43 x46 x48 x49 x51 x53 x56 x57 x59 x60 x62 x63 x64 x66 x67 : ℕ
  --> ⊢ Res (2 ^ 60 * (Wd * (1 * sS C))) (if x22 < 288230376151711744 ∧ x67 < 288230376151711744 then ker0s1 I J tau m sd Wd x1 x12 x18 x21 x22 x40 x48 x49 x62 x66 x67 else kBIG)
  refine Res.ite fun ok => ?_
  --> ok : x22 < 288230376151711744 ∧ x67 < 288230376151711744
  --> ⊢ Res (2 ^ 60 * (Wd * (1 * sS C))) (ker0s1 I J tau m sd Wd x1 x12 x18 x21 x22 x40 x48 x49 x62 x66 x67)
  have okx22 := ok.1
  --> okx22 : x22 < 288230376151711744
  have okx67 := ok.2
  --> okx67 : x67 < 288230376151711744
  have h2 : MS x1 0 1 T := hk.tau
  have h4 : MS x3 0 1 (a 0 0) := hk.a.ent 0 0
  have h6 : MS x5 0 1 (b 0 0) := hk.b.ent 0 0
  have h8 : MS x7 0 1 ((a 0 0)+(b 0 0)) := MS.ad h4 h6
  have h10 : MS x9 0 1 (((a 0 0)+(b 0 0))+T) := MS.ad h8 h2
  have h11 : MS x9 0 1 (C 0 0) := MS.cast h10 (by simp [hk.C])
  have h14 : MS x13 0 ((x12:ℝ)*1) (C 0 0) := MS.up0 h11 x12
  have h16 : MS x15 0 ((x12:ℝ)*((x12:ℝ)*1)) (C 0 0) := MS.up0 h14 x12
  have h17 : MS x15 0 ((x12:ℝ)*(x12:ℝ)) (C 0 0) := MS.cast h16 (by ring)
  have h20 : MS x19 0 (((x18*x18:ℕ):ℝ)*((x12:ℝ)*(x12:ℝ))) (C 0 0) := MS.up0 h17 (x18*x18)
  have h23 : RS x21 x22 x18 (x12:ℝ) (cl0 C) := RS.of h20 okx22
  have h25 : MS x24 0 1 (a 1 0) := hk.a.ent 1 0
  have h27 : MS x26 0 1 (b 1 0) := hk.b.ent 1 0
  have h29 : MS x28 0 1 ((a 1 0)+(b 1 0)) := MS.ad h25 h27
  have h30 : MS x28 0 1 (C 1 0) := MS.cast h29 (by simp [hk.C])
  have h32 : MS x31 0 1 (a 1 1) := hk.a.ent 1 1
  have h34 : MS x33 0 1 (b 1 1) := hk.b.ent 1 1
  have h36 : MS x35 0 1 ((a 1 1)+(b 1 1)) := MS.ad h32 h34
  have h38 : MS x37 0 1 (((a 1 1)+(b 1 1))+T) := MS.ad h36 h2
  have h39 : MS x37 0 1 (C 1 1) := MS.cast h38 (by simp [hk.C])
  have h42 : MS x41 0 ((x40:ℝ)*1) (C 1 0) := MS.up0 h30 x40
  have h44 : MS x43 0 ((x12:ℝ)*((x40:ℝ)*1)) (C 1 0) := MS.up0 h42 x12
  have h45 : MS x43 0 ((x12:ℝ)*(x40:ℝ)) (C 1 0) := MS.cast h44 (by ring)
  have h47 : MS x46 0 ((x18:ℝ)*((x12:ℝ)*(x40:ℝ))) (C 1 0) := MS.up0 h45 x18
  have h50 : MS x48 x49 (x40:ℝ) (cL10 C) := RS.div h23 h47
  have h52 : MS x51 0 ((x40:ℝ)*1) (C 1 1) := MS.up0 h39 x40
  have h54 : MS x53 0 ((x40:ℝ)*((x40:ℝ)*1)) (C 1 1) := MS.up0 h52 x40
  have h55 : MS x53 0 ((x40:ℝ)*(x40:ℝ)) (C 1 1) := MS.cast h54 (by ring)
  have h58 : MS x56 x57 ((x40:ℝ)*(x40:ℝ)) ((cL10 C)*(cL10 C)) := dot1 h50 h50
  have h61 : MS x59 x60 ((x40:ℝ)*(x40:ℝ)) ((C 1 1)-((cL10 C)*(cL10 C))) := MS.sb h55 h58
  have h65 : MS x63 x64 (((x62*x62:ℕ):ℝ)*((x40:ℝ)*(x40:ℝ))) ((C 1 1)-((cL10 C)*(cL10 C))) := MS.up h61 (x62*x62)
  have h68 : RS x66 x67 x62 (x40:ℝ) (cl1 C) := RS.of h65 okx67
  exact ker0s1_ok hk hwsd h2 h23 h50 h68
theorem ker1s16_ok {a b C : M4} {T : ℝ} {I J tau m sb x240 x246 x247 x399 x400 x1198 x1199 : ℕ} {Wb : ℝ} (hk : KH I J tau a b C T) (hwsb : 0 ≤ sg sb*Wb) (h241 : (x240:ℝ)≠0) (h249 : MS x246 x247 ((x240:ℝ)^3)⁻¹ (sS C)) (h403 : MS x399 x400 (mu m*mu m) (sT C)) (h1200 : MS x1198 x1199 (mu m*mu m) ((((((((1:ℕ)*(sl C a 4))-(((((22:ℕ)*(sl C a 0))+((22:ℕ)*(sl C a 1)))+((22:ℕ)*(sl C a 2)))+((22:ℕ)*(sl C a 3))))+((1:ℕ)*(sl C a 5)))+((1:ℕ)*(sl C a 6)))+((1:ℕ)*(sl C a 7)))+((1:ℕ)*(sl C a 8)))+((1:ℕ)*(sl C a 9)))) :
  Res (2^60*(Wb*((mu m*mu m)*((sT C+sV C a)*sS C)))) (ker1s16 I J tau m sb Wb x240 x246 x247 x399 x400 x1198 x1199) := by
  unfold ker1s16
  --> ⊢ Res … (have x1201 := 2601865214189558306; have x1202 := 1; have x1204 := kd1 x1201 x1198; have x1205 := kr1 x1201 x1202 x1198 x1199; have x1208 := kad x399 x1204; have x1209 := x400 + x1205; have x1211 := kd1 x1208 x246; have x1212 := kr1 x1208 x1209 x246 x247; ↑x240 ^ 3 * (Wb * kdec (kbd x1211 x1212 sb)))
  extract_lets -merge x1201 x1202 x1204 x1205 x1208 x1209 x1211 x1212
  --> x1201 x1202 x1204 x1205 x1208 x1209 x1211 x1212 : ℕ
  --> ⊢ Res (2 ^ 60 * (Wb * (mu m * mu m * ((sT C + sV C a) * sS C)))) (↑x240 ^ 3 * (Wb * kdec (kbd x1211 x1212 sb)))
  have h1203 : MS x1201 x1202 1 kap := hk.kap
  have h1206 : MS x1204 x1205 (1*(mu m*mu m)) (kap*((((((((1:ℕ)*(sl C a 4))-(((((22:ℕ)*(sl C a 0))+((22:ℕ)*(sl C a 1)))+((22:ℕ)*(sl C a 2)))+((22:ℕ)*(sl C a 3))))+((1:ℕ)*(sl C a 5)))+((1:ℕ)*(sl C a 6)))+((1:ℕ)*(sl C a 7)))+((1:ℕ)*(sl C a 8)))+((1:ℕ)*(sl C a 9)))) := dot1 h1203 h1200
  have h1207 : MS x1204 x1205 (mu m*mu m) (sV C a) := MS.cast h1206 (by simp only [sV, sum10]; push_cast; /-> ⊢ 1 * (mu m * mu m) * (kap * (1 * sl C a 4 - (22 * sl C a 0 + 22 * sl C a 1 + 22 * sl C a 2 + 22 * sl C a 3) + 1 * sl C a 5 + 1 * sl C a 6 + 1 * sl C a 7 + 1 * sl C a 8 + 1 * sl C a 9)) = mu m * mu m * (kap * (-22 * (sl C a 0 + sl C a 1 + sl C a 2 + sl C a 3) + sl C a 4 + sl C a 5 + sl C a 6 + sl C a 7 + sl C a 8 + sl C a 9)) -/ ring)
  have h1210 : MS x1208 x1209 (mu m*mu m) ((sT C)+(sV C a)) := MS.ad h403 h1207
  have h1213 : MS x1211 x1212 ((mu m*mu m)*((x240:ℝ)^3)⁻¹) (((sT C)+(sV C a))*(sS C)) := dot1 h1210 h249
  refine Or.inr ?_; /-> ⊢ 2 ^ 60 * (Wb * (mu m * mu m * ((sT C + sV C a) * sS C))) ≤ ↑x240 ^ 3 * (Wb * kdec (kbd x1211 x1212 sb)) -/ linear_combination (MS.bd h1213 sb).wt hwsb h241
theorem ker1s15_ok {a b C : M4} {T : ℝ} {I J tau m sb x12 x18 x21 x22 x40 x48 x49 x62 x66 x67 x92 x100 x101 x117 x118 x131 x135 x136 x168 x176 x177 x193 x194 x210 x211 x224 x228 x229 x240 x246 x247 x399 x400 x1118 x1119 : ℕ} {Wb : ℝ} (hk : KH I J tau a b C T) (hwsb : 0 ≤ sg sb*Wb) (h23 : RS x21 x22 x18 (x12:ℝ) (cl0 C)) (h50 : MS x48 x49 (x40:ℝ) (cL10 C)) (h68 : RS x66 x67 x62 (x40:ℝ) (cl1 C)) (h102 : MS x100 x101 (x92:ℝ) (cL20 C)) (h119 : MS x117 x118 (x92:ℝ) (cL21 C)) (h137 : RS x135 x136 x131 (x92:ℝ) (cl2 C)) (h178 : MS x176 x177 (x168:ℝ) (cL30 C)) (h195 : MS x193 x194 (x168:ℝ) (cL31 C)) (h212 : MS x210 x211 (x168:ℝ) (cL32 C)) (h230 : RS x228 x229 x224 (x168:ℝ) (cl3 C)) (h241 : (x240:ℝ)≠0) (h249 : MS x246 x247 ((x240:ℝ)^3)⁻¹ (sS C)) (h403 : MS x399 x400 (mu m*mu m) (sT C)) (h1120 : MS x1118 x1119 (mu m*mu m) (((((((1:ℕ)*(sl C a 4))-(((((22:ℕ)*(sl C a 0))+((22:ℕ)*(sl C a 1)))+((22:ℕ)*(sl C a 2)))+((22:ℕ)*(sl C a 3))))+((1:ℕ)*(sl C a 5)))+((1:ℕ)*(sl C a 6)))+((1:ℕ)*(sl C a 7)))+((1:ℕ)*(sl C a 8)))) :
  Res (2^60*(Wb*((mu m*mu m)*((sT C+sV C a)*sS C)))) (ker1s15 I J tau m sb Wb x12 x18 x21 x22 x40 x48 x49 x62 x66 x67 x92 x100 x101 x117 x118 x131 x135 x136 x168 x176 x177 x193 x194 x210 x211 x224 x228 x229 x240 x246 x247 x399 x400 x1118 x1119) := by
  unfold ker1s15
  extract_lets -merge x1121 x1122 x1124 x1126 x1128 x1129 x1131 x1133 x1135 x1136 x1138 x1139 x1141 x1142 x1144 x1145 x1147 x1149 x1151 x1152 x1154 x1155 x1157 x1158 x1160 x1161 x1163 x1165 x1167 x1168 x1170 x1171 x1173 x1174 x1176 x1177 x1179 x1181 x1182 x1184 x1185 x1187 x1188 x1189 x1191 x1192 x1194 x1195 x1196 x1198 x1199
  --> x1121 x1122 x1124 x1126 x1128 x1129 x1131 x1133 x1135 x1136 x1138 x1139 x1141 x1142 x1144 x1145 x1147 x1149 x1151 x1152 x1154 x1155 x1157 x1158 x1160 x1161 x1163 x1165 x1167 x1168 x1170 x1171 x1173 x1174 x1176 x1177 x1179 x1181 x1182 x1184 x1185 x1187 x1188 x1189 x1191 x1192 x1194 x1195 x1196 x1198 x1199 : ℕ
  --> ⊢ Res … (if x1192 < 288230376151711744 then ker1s16 I J tau m sb Wb x240 x246 x247 x399 x400 x1198 x1199 else kBIG)
  refine Res.ite fun ok => ?_
  --> ok : x1192 < 288230376151711744
  --> ⊢ Res … (ker1s16 I J tau m sb Wb x240 x246 x247 x399 x400 x1198 x1199)
  have okx1192 := ok
  --> okx1192 : x1192 < 288230376151711744
  have h1123 : MS x1122 0 (x1121:ℝ) (al a 9 0) := hk.a.al 9 (by decide) 0
  have h1125 : MS x1124 0 ((x12:ℝ)*(x1121:ℝ)) (al a 9 0) := MS.up0 h1123 x12
  have h1127 : MS x1126 0 ((x18:ℝ)*((x12:ℝ)*(x1121:ℝ))) (al a 9 0) := MS.up0 h1125 x18
  have h1130 : MS x1128 x1129 (x1121:ℝ) (fs0 C (al a 9)) := RS.div h23 h1127
  have h1132 : MS x1131 0 (x1121:ℝ) (al a 9 1) := hk.a.al 9 (by decide) 1
  have h1134 : MS x1133 0 ((x40:ℝ)*(x1121:ℝ)) (al a 9 1) := MS.up0 h1132 x40
  have h1137 : MS x1135 x1136 ((x40:ℝ)*(x1121:ℝ)) ((cL10 C)*(fs0 C (al a 9))) := dot1 h50 h1130
  have h1140 : MS x1138 x1139 ((x40:ℝ)*(x1121:ℝ)) ((al a 9 1)-((cL10 C)*(fs0 C (al a 9)))) := MS.sb h1134 h1137
  have h1143 : MS x1141 x1142 ((x62:ℝ)*((x40:ℝ)*(x1121:ℝ))) ((al a 9 1)-((cL10 C)*(fs0 C (al a 9)))) := MS.up h1140 x62
  have h1146 : MS x1144 x1145 (x1121:ℝ) (fs1 C (al a 9)) := RS.div h68 h1143
  have h1148 : MS x1147 0 (x1121:ℝ) (al a 9 2) := hk.a.al 9 (by decide) 2
  have h1150 : MS x1149 0 ((x92:ℝ)*(x1121:ℝ)) (al a 9 2) := MS.up0 h1148 x92
  have h1153 : MS x1151 x1152 ((x92:ℝ)*(x1121:ℝ)) ((cL20 C)*(fs0 C (al a 9))+(cL21 C)*(fs1 C (al a 9))) := dot2 h102 h1130 h119 h1146
  have h1156 : MS x1154 x1155 ((x92:ℝ)*(x1121:ℝ)) ((al a 9 2)-((cL20 C)*(fs0 C (al a 9))+(cL21 C)*(fs1 C (al a 9)))) := MS.sb h1150 h1153
  have h1159 : MS x1157 x1158 ((x131:ℝ)*((x92:ℝ)*(x1121:ℝ))) ((al a 9 2)-((cL20 C)*(fs0 C (al a 9))+(cL21 C)*(fs1 C (al a 9)))) := MS.up h1156 x131
  have h1162 : MS x1160 x1161 (x1121:ℝ) (fs2 C (al a 9)) := RS.div h137 h1159
  have h1164 : MS x1163 0 (x1121:ℝ) (al a 9 3) := hk.a.al 9 (by decide) 3
  have h1166 : MS x1165 0 ((x168:ℝ)*(x1121:ℝ)) (al a 9 3) := MS.up0 h1164 x168
  have h1169 : MS x1167 x1168 ((x168:ℝ)*(x1121:ℝ)) ((cL30 C)*(fs0 C (al a 9))+(cL31 C)*(fs1 C (al a 9))+(cL32 C)*(fs2 C (al a 9))) := dot3 h178 h1130 h195 h1146 h212 h1162
  have h1172 : MS x1170 x1171 ((x168:ℝ)*(x1121:ℝ)) ((al a 9 3)-((cL30 C)*(fs0 C (al a 9))+(cL31 C)*(fs1 C (al a 9))+(cL32 C)*(fs2 C (al a 9)))) := MS.sb h1166 h1169
  have h1175 : MS x1173 x1174 ((x224:ℝ)*((x168:ℝ)*(x1121:ℝ))) ((al a 9 3)-((cL30 C)*(fs0 C (al a 9))+(cL31 C)*(fs1 C (al a 9))+(cL32 C)*(fs2 C (al a 9)))) := MS.up h1172 x224
  have h1178 : MS x1176 x1177 (x1121:ℝ) (fs3 C (al a 9)) := RS.div h230 h1175
  have h1180 : MS x1179 0 ((x1121:ℝ)*(x1121:ℝ)) (ss a 9) := hk.a.ss 9 (by decide)
  have h1183 : MS x1181 x1182 ((x1121:ℝ)*(x1121:ℝ)) ((fs0 C (al a 9))*(fs0 C (al a 9))+(fs1 C (al a 9))*(fs1 C (al a 9))+(fs2 C (al a 9))*(fs2 C (al a 9))+(fs3 C (al a 9))*(fs3 C (al a 9))) := dot4 h1130 h1130 h1146 h1146 h1162 h1162 h1178 h1178
  have h1186 : MS x1184 x1185 ((x1121:ℝ)*(x1121:ℝ)) ((ss a 9)-((fs0 C (al a 9))*(fs0 C (al a 9))+(fs1 C (al a 9))*(fs1 C (al a 9))+(fs2 C (al a 9))*(fs2 C (al a 9))+(fs3 C (al a 9))*(fs3 C (al a 9)))) := MS.sb h1180 h1183
  have h1190 : MS x1188 x1189 (((x1187*x1187:ℕ):ℝ)*((x1121:ℝ)*(x1121:ℝ))) ((ss a 9)-((fs0 C (al a 9))*(fs0 C (al a 9))+(fs1 C (al a 9))*(fs1 C (al a 9))+(fs2 C (al a 9))*(fs2 C (al a 9))+(fs3 C (al a 9))*(fs3 C (al a 9)))) := MS.up h1186 (x1187*x1187)
  have h1193 : RS x1191 x1192 x1187 (x1121:ℝ) (sl C a 9) := RS.of h1190 okx1192
  have h1197 : MS x1195 x1196 (mu m*mu m) ((1:ℕ)*(sl C a 9)) := RS.yy h1193 1 m
  have h1200 : MS x1198 x1199 (mu m*mu m) ((((((((1:ℕ)*(sl C a 4))-(((((22:ℕ)*(sl C a 0))+((22:ℕ)*(sl C a 1)))+((22:ℕ)*(sl C a 2)))+((22:ℕ)*(sl C a 3))))+((1:ℕ)*(sl C a 5)))+((1:ℕ)*(sl C a 6)))+((1:ℕ)*(sl C a 7)))+((1:ℕ)*(sl C a 8)))+((1:ℕ)*(sl C a 9))) := MS.ad h1120 h1197
  exact ker1s16_ok hk hwsb h241 h249 h403 h1200

-- Left out here: 9 repetitive declarations (ker1s14_ok, ker1s13_ok, ker1s12_ok, …, ker1s6_ok).
theorem ker1s5_ok {a b C : M4} {T : ℝ} {I J tau m sb x12 x18 x21 x22 x40 x48 x49 x62 x66 x67 x92 x100 x101 x117 x118 x131 x135 x136 x168 x176 x177 x193 x194 x210 x211 x224 x228 x229 x240 x246 x247 x250 x257 x258 x271 x272 x285 x286 x299 x300 x307 x308 x322 x323 x337 x338 : ℕ} {Wb : ℝ} (hk : KH I J tau a b C T) (hwsb : 0 ≤ sg sb*Wb) (h23 : RS x21 x22 x18 (x12:ℝ) (cl0 C)) (h50 : MS x48 x49 (x40:ℝ) (cL10 C)) (h68 : RS x66 x67 x62 (x40:ℝ) (cl1 C)) (h102 : MS x100 x101 (x92:ℝ) (cL20 C)) (h119 : MS x117 x118 (x92:ℝ) (cL21 C)) (h137 : RS x135 x136 x131 (x92:ℝ) (cl2 C)) (h178 : MS x176 x177 (x168:ℝ) (cL30 C)) (h195 : MS x193 x194 (x168:ℝ) (cL31 C)) (h212 : MS x210 x211 (x168:ℝ) (cL32 C)) (h230 : RS x228 x229 x224 (x168:ℝ) (cl3 C)) (h241 : (x240:ℝ)≠0) (h249 : MS x246 x247 ((x240:ℝ)^3)⁻¹ (sS C)) (h251 : MS x250 0 (mu m) 1) (h259 : MS x257 x258 (mu m) (fs0 C (ev 0))) (h273 : MS x271 x272 (mu m) (fs1 C (ev 0))) (h287 : MS x285 x286 (mu m) (fs2 C (ev 0))) (h301 : MS x299 x300 (mu m) (fs3 C (ev 0))) (h310 : MS x307 x308 (mu m) (fs1 C (ev 1))) (h325 : MS x322 x323 (mu m) (fs2 C (ev 1))) (h340 : MS x337 x338 (mu m) (fs3 C (ev 1))) :
  Res (2^60*(Wb*((mu m*mu m)*((sT C+sV C a)*sS C)))) (ker1s5 I J tau m sb Wb x12 x18 x21 x22 x40 x48 x49 x62 x66 x67 x92 x100 x101 x117 x118 x131 x135 x136 x168 x176 x177 x193 x194 x210 x211 x224 x228 x229 x240 x246 x247 x250 x257 x258 x271 x272 x285 x286 x299 x300 x307 x308 x322 x323 x337 x338) := by
  unfold ker1s5
  extract_lets -merge x341 x344 x346 x347 x350 x352 x353 x355 x356 x358 x359 x361 x362 x365 x368 x370 x371 x374 x375 x378 x379 x382 x383 x386 x387 x390 x391 x393 x394 x396 x397 x399 x400
  --> x341 x344 x346 x347 x350 x352 x353 x355 x356 x358 x359 x361 x362 x365 x368 x370 x371 x374 x375 x378 x379 x382 x383 x386 x387 x390 x391 x393 x394 x396 x397 x399 x400 : ℕ
  --> ⊢ Res … (ker1s6 I J tau m sb Wb x12 x18 x21 x22 x40 x48 x49 x62 x66 x67 x92 x100 x101 x117 x118 x131 x135 x136 x168 x176 x177 x193 x194 x210 x211 x224 x228 x229 x240 x246 x247 x399 x400)
  have h342 : MS x341 0 ((x92:ℝ)*(mu m)) 1 := MS.up0 h251 x92
  have h343 : MS x341 0 ((x92:ℝ)*mu m) (ev 2 2) := MS.cast h342 (by simp [ev])
  have h345 : MS x344 0 ((x131:ℝ)*((x92:ℝ)*mu m)) (ev 2 2) := MS.up0 h343 x131
  have h348 : MS x346 x347 (mu m) ((ev 2 2)*cl2 C) := RS.div h137 h345
  have h349 : MS x346 x347 (mu m) (fs2 C (ev 2)) := MS.cast h348 (by simp [fs0,fs1,fs2,fs3,ev])
  have h351 : MS x350 0 ((x168:ℝ)*mu m) (ev 2 3) := MS.cast (ms_zero) (by simp [ev])
  have h354 : MS x352 x353 ((x168:ℝ)*(mu m)) ((cL32 C)*(fs2 C (ev 2))) := dot1 h212 h349
  have h357 : MS x355 x356 ((x168:ℝ)*mu m) ((ev 2 3)-((cL32 C)*(fs2 C (ev 2)))) := MS.sb h351 h354
  have h360 : MS x358 x359 ((x224:ℝ)*((x168:ℝ)*mu m)) ((ev 2 3)-((cL32 C)*(fs2 C (ev 2)))) := MS.up h357 x224
  have h363 : MS x361 x362 (mu m) (((ev 2 3)-((cL32 C)*(fs2 C (ev 2))))*cl3 C) := RS.div h230 h360
  have h364 : MS x361 x362 (mu m) (fs3 C (ev 2)) := MS.cast h363 (by simp [fs0,fs1,fs2,fs3,ev])
  have h366 : MS x365 0 ((x168:ℝ)*(mu m)) 1 := MS.up0 h251 x168
  have h367 : MS x365 0 ((x168:ℝ)*mu m) (ev 3 3) := MS.cast h366 (by simp [ev])
  have h369 : MS x368 0 ((x224:ℝ)*((x168:ℝ)*mu m)) (ev 3 3) := MS.up0 h367 x224
  have h372 : MS x370 x371 (mu m) ((ev 3 3)*cl3 C) := RS.div h230 h369
  have h373 : MS x370 x371 (mu m) (fs3 C (ev 3)) := MS.cast h372 (by simp [fs0,fs1,fs2,fs3,ev])
  have h376 : MS x374 x375 ((mu m)*(mu m)) ((fs0 C (ev 0))*(fs0 C (ev 0))+(fs1 C (ev 0))*(fs1 C (ev 0))+(fs2 C (ev 0))*(fs2 C (ev 0))+(fs3 C (ev 0))*(fs3 C (ev 0))) := dot4 h259 h259 h273 h273 h287 h287 h301 h301
  have h377 : MS x374 x375 (mu m*mu m) (cK C (ev 0) (ev 0)) := MS.cast h376 (by simp only [cK])
  have h380 : MS x378 x379 ((mu m)*(mu m)) ((fs1 C (ev 1))*(fs1 C (ev 1))+(fs2 C (ev 1))*(fs2 C (ev 1))+(fs3 C (ev 1))*(fs3 C (ev 1))) := dot3 h310 h310 h325 h325 h340 h340
  have h381 : MS x378 x379 (mu m*mu m) (cK C (ev 1) (ev 1)) := MS.cast h380 (by simp only [cK, fs_zero]; /-> ⊢ mu m * mu m * (fs1 C (ev 1) * fs1 C (ev 1) + fs2 C (ev 1) * fs2 C (ev 1) + fs3 C (ev 1) * fs3 C (ev 1)) = mu m * mu m * (0 * 0 + fs1 C (ev 1) * fs1 C (ev 1) + fs2 C (ev 1) * fs2 C (ev 1) + fs3 C (ev 1) * fs3 C (ev 1)) -/ ring)
  have h384 : MS x382 x383 ((mu m)*(mu m)) ((fs2 C (ev 2))*(fs2 C (ev 2))+(fs3 C (ev 2))*(fs3 C (ev 2))) := dot2 h349 h349 h364 h364
  have h385 : MS x382 x383 (mu m*mu m) (cK C (ev 2) (ev 2)) := MS.cast h384 (by simp only [cK, fs_zero]; /-> ⊢ mu m * mu m * (fs2 C (ev 2) * fs2 C (ev 2) + fs3 C (ev 2) * fs3 C (ev 2)) = mu m * mu m * (0 * 0 + 0 * 0 + fs2 C (ev 2) * fs2 C (ev 2) + fs3 C (ev 2) * fs3 C (ev 2)) -/ ring)
  have h388 : MS x386 x387 ((mu m)*(mu m)) ((fs3 C (ev 3))*(fs3 C (ev 3))) := dot1 h373 h373
  have h389 : MS x386 x387 (mu m*mu m) (cK C (ev 3) (ev 3)) := MS.cast h388 (by simp only [cK, fs_zero]; /-> ⊢ mu m * mu m * (fs3 C (ev 3) * fs3 C (ev 3)) = mu m * mu m * (0 * 0 + 0 * 0 + 0 * 0 + fs3 C (ev 3) * fs3 C (ev 3)) -/ ring)
  have h392 : MS x390 x391 (mu m*mu m) ((cK C (ev 0) (ev 0))+(cK C (ev 1) (ev 1))) := MS.ad h377 h381
  have h395 : MS x393 x394 (mu m*mu m) (((cK C (ev 0) (ev 0))+(cK C (ev 1) (ev 1)))+(cK C (ev 2) (ev 2))) := MS.ad h392 h385
  have h398 : MS x396 x397 (mu m*mu m) ((((cK C (ev 0) (ev 0))+(cK C (ev 1) (ev 1)))+(cK C (ev 2) (ev 2)))+(cK C (ev 3) (ev 3))) := MS.ad h395 h389
  have h401 : MS x399 x400 ((3:ℝ)*(mu m*mu m)) ((((cK C (ev 0) (ev 0))+(cK C (ev 1) (ev 1)))+(cK C (ev 2) (ev 2)))+(cK C (ev 3) (ev 3))) := MS.up h398 3
  have h402 : MS x399 x400 (mu m*mu m) (3*((((cK C (ev 0) (ev 0))+(cK C (ev 1) (ev 1)))+(cK C (ev 2) (ev 2)))+(cK C (ev 3) (ev 3)))) := MS.cast h401 (by push_cast; /-> ⊢ 3 * (mu m * mu m) * (cK C (ev 0) (ev 0) + cK C (ev 1) (ev 1) + cK C (ev 2) (ev 2) + cK C (ev 3) (ev 3)) = mu m * mu m * (3 * (cK C (ev 0) (ev 0) + cK C (ev 1) (ev 1) + cK C (ev 2) (ev 2) + cK C (ev 3) (ev 3))) -/ ring)
  have h403 : MS x399 x400 (mu m*mu m) (sT C) := h402
  exact ker1s6_ok hk hwsb h23 h50 h68 h102 h119 h137 h178 h195 h212 h230 h241 h249 h403
theorem ker1s4_ok {a b C : M4} {T : ℝ} {I J tau m sb x12 x18 x21 x22 x40 x48 x49 x62 x66 x67 x92 x100 x101 x117 x118 x131 x135 x136 x168 x176 x177 x193 x194 x210 x211 x224 x228 x229 x240 x246 x247 x250 : ℕ} {Wb : ℝ} (hk : KH I J tau a b C T) (hwsb : 0 ≤ sg sb*Wb) (h23 : RS x21 x22 x18 (x12:ℝ) (cl0 C)) (h50 : MS x48 x49 (x40:ℝ) (cL10 C)) (h68 : RS x66 x67 x62 (x40:ℝ) (cl1 C)) (h102 : MS x100 x101 (x92:ℝ) (cL20 C)) (h119 : MS x117 x118 (x92:ℝ) (cL21 C)) (h137 : RS x135 x136 x131 (x92:ℝ) (cl2 C)) (h178 : MS x176 x177 (x168:ℝ) (cL30 C)) (h195 : MS x193 x194 (x168:ℝ) (cL31 C)) (h212 : MS x210 x211 (x168:ℝ) (cL32 C)) (h230 : RS x228 x229 x224 (x168:ℝ) (cl3 C)) (h241 : (x240:ℝ)≠0) (h249 : MS x246 x247 ((x240:ℝ)^3)⁻¹ (sS C)) (h251 : MS x250 0 (mu m) 1) :
  Res (2^60*(Wb*((mu m*mu m)*((sT C+sV C a)*sS C)))) (ker1s4 I J tau m sb Wb x12 x18 x21 x22 x40 x48 x49 x62 x66 x67 x92 x100 x101 x117 x118 x131 x135 x136 x168 x176 x177 x193 x194 x210 x211 x224 x228 x229 x240 x246 x247 x250) := …  -- left out, as it's much like another proof
theorem ker1s3_ok {a b C : M4} {T : ℝ} {I J tau m sb x12 x18 x21 x22 x40 x48 x49 x62 x66 x67 x92 x100 x101 x117 x118 x131 x135 x136 x168 x176 x177 x193 x194 x210 x211 x224 x228 x229 : ℕ} {Wb : ℝ} (hk : KH I J tau a b C T) (hwsb : 0 ≤ sg sb*Wb) (h23 : RS x21 x22 x18 (x12:ℝ) (cl0 C)) (h50 : MS x48 x49 (x40:ℝ) (cL10 C)) (h68 : RS x66 x67 x62 (x40:ℝ) (cl1 C)) (h102 : MS x100 x101 (x92:ℝ) (cL20 C)) (h119 : MS x117 x118 (x92:ℝ) (cL21 C)) (h137 : RS x135 x136 x131 (x92:ℝ) (cl2 C)) (h178 : MS x176 x177 (x168:ℝ) (cL30 C)) (h195 : MS x193 x194 (x168:ℝ) (cL31 C)) (h212 : MS x210 x211 (x168:ℝ) (cL32 C)) (h230 : RS x228 x229 x224 (x168:ℝ) (cl3 C)) :
  Res (2^60*(Wb*((mu m*mu m)*((sT C+sV C a)*sS C)))) (ker1s3 I J tau m sb Wb x12 x18 x21 x22 x40 x48 x49 x62 x66 x67 x92 x100 x101 x117 x118 x131 x135 x136 x168 x176 x177 x193 x194 x210 x211 x224 x228 x229) := …  -- left out, as it's much like another proof
theorem ker1s2_ok {a b C : M4} {T : ℝ} {I J tau m sb x1 x12 x18 x21 x22 x40 x48 x49 x62 x66 x67 x92 x100 x101 x117 x118 x131 x135 x136 : ℕ} {Wb : ℝ} (hk : KH I J tau a b C T) (hwsb : 0 ≤ sg sb*Wb) (h2 : MS x1 0 1 T) (h23 : RS x21 x22 x18 (x12:ℝ) (cl0 C)) (h50 : MS x48 x49 (x40:ℝ) (cL10 C)) (h68 : RS x66 x67 x62 (x40:ℝ) (cl1 C)) (h102 : MS x100 x101 (x92:ℝ) (cL20 C)) (h119 : MS x117 x118 (x92:ℝ) (cL21 C)) (h137 : RS x135 x136 x131 (x92:ℝ) (cl2 C)) :
  Res (2^60*(Wb*((mu m*mu m)*((sT C+sV C a)*sS C)))) (ker1s2 I J tau m sb Wb x1 x12 x18 x21 x22 x40 x48 x49 x62 x66 x67 x92 x100 x101 x117 x118 x131 x135 x136) := …  -- left out, as it's much like another proof
theorem ker1s1_ok {a b C : M4} {T : ℝ} {I J tau m sb x1 x12 x18 x21 x22 x40 x48 x49 x62 x66 x67 : ℕ} {Wb : ℝ} (hk : KH I J tau a b C T) (hwsb : 0 ≤ sg sb*Wb) (h2 : MS x1 0 1 T) (h23 : RS x21 x22 x18 (x12:ℝ) (cl0 C)) (h50 : MS x48 x49 (x40:ℝ) (cL10 C)) (h68 : RS x66 x67 x62 (x40:ℝ) (cl1 C)) :
  Res (2^60*(Wb*((mu m*mu m)*((sT C+sV C a)*sS C)))) (ker1s1 I J tau m sb Wb x1 x12 x18 x21 x22 x40 x48 x49 x62 x66 x67) := …  -- left out, as it's much like another proof
theorem ker1s0_ok {a b C : M4} {T : ℝ} {I J tau m sb : ℕ} {Wb : ℝ} (hk : KH I J tau a b C T) (hwsb : 0 ≤ sg sb*Wb)  :
  Res (2^60*(Wb*((mu m*mu m)*((sT C+sV C a)*sS C)))) (ker1s0 I J tau m sb Wb) := …  -- left out, as it's much like another proof
theorem ker2s27_ok {a b C : M4} {T : ℝ} {I J tau m sa sb sc sd sn x240 x246 x247 x399 x400 x444 x445 x1635 x1636 x1676 x1677 x3003 x3004 x3044 x3045 x3063 : ℕ} {Wa Wb Wc Wd : ℝ} (hk : KH I J tau a b C T) (hs : sg sn = -sg sa) (hs2 : sg sa = -sg sn) (hwsa : 0 ≤ sg sa*Wa) (hwsb : 0 ≤ sg sb*Wb) (hwsc : 0 ≤ sg sc*Wc) (hwsd : 0 ≤ sg sd*Wd) (h241 : (x240:ℝ)≠0) (h249 : MS x246 x247 ((x240:ℝ)^3)⁻¹ (sS C)) (h403 : MS x399 x400 (mu m*mu m) (sT C)) (h447 : MS x444 x445 ((mu m*mu m)*(mu m*mu m)) (sKK C)) (h1637 : MS x1635 x1636 (mu m*mu m) ((((((((1:ℕ)*(sl C b 4))-(((((22:ℕ)*(sl C b 0))+((22:ℕ)*(sl C b 1)))+((22:ℕ)*(sl C b 2)))+((22:ℕ)*(sl C b 3))))+((1:ℕ)*(sl C b 5)))+((1:ℕ)*(sl C b 6)))+((1:ℕ)*(sl C b 7)))+((1:ℕ)*(sl C b 8)))+((1:ℕ)*(sl C b 9)))) (h1678 : MS x1676 x1677 ((mu m*mu m)*(mu m*mu m)) (((((((((1:ℕ)*(sl C b 4))*(szz C b 4))-((((((22:ℕ)*(sl C b 0))*(szz C b 0))+(((22:ℕ)*(sl C b 1))*(szz C b 1)))+(((22:ℕ)*(sl C b 2))*(szz C b 2)))+(((22:ℕ)*(sl C b 3))*(szz C b 3))))+(((1:ℕ)*(sl C b 5))*(szz C b 5)))+(((1:ℕ)*(sl C b 6))*(szz C b 6)))+(((1:ℕ)*(sl C b 7))*(szz C b 7)))+(((1:ℕ)*(sl C b 8))*(szz C b 8)))+(((1:ℕ)*(sl C b 9))*(szz C b 9)))) (h3005 : MS x3003 x3004 (mu m*mu m) ((((((((1:ℕ)*(sl C a 4))-(((((22:ℕ)*(sl C a 0))+((22:ℕ)*(sl C a 1)))+((22:ℕ)*(sl C a 2)))+((22:ℕ)*(sl C a 3))))+((1:ℕ)*(sl C a 5)))+((1:ℕ)*(sl C a 6)))+((1:ℕ)*(sl C a 7)))+((1:ℕ)*(sl C a 8)))+((1:ℕ)*(sl C a 9)))) (h3046 : MS x3044 x3045 ((mu m*mu m)*(mu m*mu m)) (((((((((1:ℕ)*(sl C a 4))*(szz C a 4))-((((((22:ℕ)*(sl C a 0))*(szz C a 0))+(((22:ℕ)*(sl C a 1))*(szz C a 1)))+(((22:ℕ)*(sl C a 2))*(szz C a 2)))+(((22:ℕ)*(sl C a 3))*(szz C a 3))))+(((1:ℕ)*(sl C a 5))*(szz C a 5)))+(((1:ℕ)*(sl C a 6))*(szz C a 6)))+(((1:ℕ)*(sl C a 7))*(szz C a 7)))+(((1:ℕ)*(sl C a 8))*(szz C a 8)))+(((1:ℕ)*(sl C a 9))*(szz C a 9)))) (h3064 : One sa x3063 ((mu m*mu m)*(mu m*mu m)) (((((((sR C a b 4*((1:ℕ)*(sl C a 4)))-((((sR C a b 0*((22:ℕ)*(sl C a 0)))+(sR C a b 1*((22:ℕ)*(sl C a 1))))+(sR C a b 2*((22:ℕ)*(sl C a 2))))+(sR C a b 3*((22:ℕ)*(sl C a 3)))))+(sR C a b 5*((1:ℕ)*(sl C a 5))))+(sR C a b 6*((1:ℕ)*(sl C a 6))))+(sR C a b 7*((1:ℕ)*(sl C a 7))))+(sR C a b 8*((1:ℕ)*(sl C a 8))))+(sR C a b 9*((1:ℕ)*(sl C a 9))))) :
  Res (2^60*(Wa*((mu m*mu m)*(mu m*mu m)*(sHH C a b*sS C))+Wb*((mu m*mu m)*((sT C+sV C a)*sS C))+Wc*((mu m*mu m)*((sT C+sV C b)*sS C))+Wd*(1*sS C))) (ker2s27 I J tau m sa sb sc sd sn Wa Wb Wc Wd x240 x246 x247 x399 x400 x444 x445 x1635 x1636 x1676 x1677 x3003 x3004 x3044 x3045 x3063) := by
  unfold ker2s27
  extract_lets -merge x3065 x3066 x3068 x3069 x3072 x3073 x3076 x3077 x3079 x3080 x3082 x3083 x3085 x3086 x3089 x3090 x3092 x3093 x3096 x3097 x3099 x3100 x3102 x3103 x3106 x3108 x3109 x3111 x3112 x3114 x3115 x3117 x3118
  --> x3065 x3066 x3068 x3069 x3072 x3073 x3076 x3077 x3079 x3080 x3082 x3083 x3085 x3086 x3089 x3090 x3092 x3093 x3096 x3097 x3099 x3100 x3102 x3103 x3106 x3108 x3109 x3111 x3112 x3114 x3115 x3117 x3118 : ℕ
  --> ⊢ Res … (↑x240 ^ 3 * (Wa * kdec x3106 + Wc * kdec (kbd x3111 x3112 sc) + Wb * kdec (kbd x3117 x3118 sb) + Wd * kdec (kbd x246 x247 sd)))
  have h3067 : MS x3065 x3066 1 kap := hk.kap
  have h3070 : MS x3068 x3069 (1*(mu m*mu m)) (kap*((((((((1:ℕ)*(sl C b 4))-(((((22:ℕ)*(sl C b 0))+((22:ℕ)*(sl C b 1)))+((22:ℕ)*(sl C b 2)))+((22:ℕ)*(sl C b 3))))+((1:ℕ)*(sl C b 5)))+((1:ℕ)*(sl C b 6)))+((1:ℕ)*(sl C b 7)))+((1:ℕ)*(sl C b 8)))+((1:ℕ)*(sl C b 9)))) := dot1 h3067 h1637
  have h3071 : MS x3068 x3069 (mu m*mu m) (sV C b) := MS.cast h3070 (by simp only [sV, sum10]; push_cast; /-> ⊢ 1 * (mu m * mu m) * (kap * (1 * sl C b 4 - (22 * sl C b 0 + 22 * sl C b 1 + 22 * sl C b 2 + 22 * sl C b 3) + 1 * sl C b 5 + 1 * sl C b 6 + 1 * sl C b 7 + 1 * sl C b 8 + 1 * sl C b 9)) = mu m * mu m * (kap * (-22 * (sl C b 0 + sl C b 1 + sl C b 2 + sl C b 3) + sl C b 4 + sl C b 5 + sl C b 6 + sl C b 7 + sl C b 8 + sl C b 9)) -/ ring)
  have h3074 : MS x3072 x3073 (1*(mu m*mu m)) (kap*((((((((1:ℕ)*(sl C a 4))-(((((22:ℕ)*(sl C a 0))+((22:ℕ)*(sl C a 1)))+((22:ℕ)*(sl C a 2)))+((22:ℕ)*(sl C a 3))))+((1:ℕ)*(sl C a 5)))+((1:ℕ)*(sl C a 6)))+((1:ℕ)*(sl C a 7)))+((1:ℕ)*(sl C a 8)))+((1:ℕ)*(sl C a 9)))) := dot1 h3067 h3005
  have h3075 : MS x3072 x3073 (mu m*mu m) (sV C a) := MS.cast h3074 (by simp only [sV, sum10]; push_cast; ring)
  have h3078 : MS x3076 x3077 (mu m*mu m) ((sT C)+(sV C a)) := MS.ad h403 h3075
  have h3081 : MS x3079 x3080 (mu m*mu m) (((sT C)+(sV C a))+(sV C b)) := MS.ad h3078 h3071
  have h3084 : MS x3082 x3083 ((mu m*mu m)*(mu m*mu m)) ((sT C)*(((sT C)+(sV C a))+(sV C b))) := dot1 h403 h3081
  have h3087 : MS x3085 x3086 ((6:ℝ)*((mu m*mu m)*(mu m*mu m))) (sKK C) := MS.up h447 6
  have h3088 : MS x3085 x3086 ((mu m*mu m)*(mu m*mu m)) (6*(sKK C)) := MS.cast h3087 (by push_cast; /-> ⊢ 6 * (mu m * mu m * (mu m * mu m)) * sKK C = mu m * mu m * (mu m * mu m) * (6 * sKK C) -/ ring)
  have h3091 : MS x3089 x3090 ((mu m*mu m)*(mu m*mu m)) ((((((((((1:ℕ)*(sl C a 4))*(szz C a 4))-((((((22:ℕ)*(sl C a 0))*(szz C a 0))+(((22:ℕ)*(sl C a 1))*(szz C a 1)))+(((22:ℕ)*(sl C a 2))*(szz C a 2)))+(((22:ℕ)*(sl C a 3))*(szz C a 3))))+(((1:ℕ)*(sl C a 5))*(szz C a 5)))+(((1:ℕ)*(sl C a 6))*(szz C a 6)))+(((1:ℕ)*(sl C a 7))*(szz C a 7)))+(((1:ℕ)*(sl C a 8))*(szz C a 8)))+(((1:ℕ)*(sl C a 9))*(szz C a 9)))+(((((((((1:ℕ)*(sl C b 4))*(szz C b 4))-((((((22:ℕ)*(sl C b 0))*(szz C b 0))+(((22:ℕ)*(sl C b 1))*(szz C b 1)))+(((22:ℕ)*(sl C b 2))*(szz C b 2)))+(((22:ℕ)*(sl C b 3))*(szz C b 3))))+(((1:ℕ)*(sl C b 5))*(szz C b 5)))+(((1:ℕ)*(sl C b 6))*(szz C b 6)))+(((1:ℕ)*(sl C b 7))*(szz C b 7)))+(((1:ℕ)*(sl C b 8))*(szz C b 8)))+(((1:ℕ)*(sl C b 9))*(szz C b 9)))) := MS.ad h3046 h1678
  have h3094 : MS x3092 x3093 (1*((mu m*mu m)*(mu m*mu m))) (kap*((((((((((1:ℕ)*(sl C a 4))*(szz C a 4))-((((((22:ℕ)*(sl C a 0))*(szz C a 0))+(((22:ℕ)*(sl C a 1))*(szz C a 1)))+(((22:ℕ)*(sl C a 2))*(szz C a 2)))+(((22:ℕ)*(sl C a 3))*(szz C a 3))))+(((1:ℕ)*(sl C a 5))*(szz C a 5)))+(((1:ℕ)*(sl C a 6))*(szz C a 6)))+(((1:ℕ)*(sl C a 7))*(szz C a 7)))+(((1:ℕ)*(sl C a 8))*(szz C a 8)))+(((1:ℕ)*(sl C a 9))*(szz C a 9)))+(((((((((1:ℕ)*(sl C b 4))*(szz C b 4))-((((((22:ℕ)*(sl C b 0))*(szz C b 0))+(((22:ℕ)*(sl C b 1))*(szz C b 1)))+(((22:ℕ)*(sl C b 2))*(szz C b 2)))+(((22:ℕ)*(sl C b 3))*(szz C b 3))))+(((1:ℕ)*(sl C b 5))*(szz C b 5)))+(((1:ℕ)*(sl C b 6))*(szz C b 6)))+(((1:ℕ)*(sl C b 7))*(szz C b 7)))+(((1:ℕ)*(sl C b 8))*(szz C b 8)))+(((1:ℕ)*(sl C b 9))*(szz C b 9))))) := dot1 h3067 h3091
  have h3095 : MS x3092 x3093 ((mu m*mu m)*(mu m*mu m)) (sD C a+sD C b) := MS.cast h3094 (by simp only [sD, sum10]; push_cast; ring)
  have h3098 : MS x3096 x3097 ((mu m*mu m)*(mu m*mu m)) (((sT C)*(((sT C)+(sV C a))+(sV C b)))+(6*(sKK C))) := MS.ad h3084 h3088
  have h3101 : MS x3099 x3100 ((mu m*mu m)*(mu m*mu m)) ((((sT C)*(((sT C)+(sV C a))+(sV C b)))+(6*(sKK C)))+(sD C a+sD C b)) := MS.ad h3098 h3095
  have h3104 : MS x3102 x3103 (1*1) (kap*kap) := dot1 h3067 h3067
  have h3105 : One sa (kom x3063 x3102 x3103 sa) ((mu m*mu m)*(mu m*mu m)) (sVV C a b) := (One.om h3064 h3104 (by nlinarith only [mul_self_nonneg kap])).cast (by simp only [sVV, sum10]; push_cast; ring)
  have h3107 : One sa x3106 ((mu m*mu m)*(mu m*mu m)*((x240:ℝ)^3)⁻¹) (sHH C a b*sS C) := One.om ((MS.bd h3101 sa).ad h3105) h249 (sS_nonneg ..)
  have h3110 : MS x3108 x3109 (mu m*mu m) ((sT C)+(sV C b)) := MS.ad h403 h3071
  have h3113 : MS x3111 x3112 ((mu m*mu m)*((x240:ℝ)^3)⁻¹) (((sT C)+(sV C b))*(sS C)) := dot1 h3110 h249
  have h3116 : MS x3114 x3115 (mu m*mu m) ((sT C)+(sV C a)) := MS.ad h403 h3075
  have h3119 : MS x3117 x3118 ((mu m*mu m)*((x240:ℝ)^3)⁻¹) (((sT C)+(sV C a))*(sS C)) := dot1 h3116 h249
  have h3120 : MS x246 x247 (1*((x240:ℝ)^3)⁻¹) (sS C) := MS.cast h249 (by ring)
  refine Or.inr ?_; /-> ⊢ 2 ^ 60 * … ≤ ↑x240 ^ 3 * … -/ linear_combination h3107.wt hwsa h241 + (MS.bd h3113 sc).wt hwsc h241 + (MS.bd h3119 sb).wt hwsb h241 + (MS.bd h3120 sd).wt hwsd h241
theorem ker2s26_ok {a b C : M4} {T : ℝ} {I J tau m sa sb sc sd sn x12 x18 x21 x22 x40 x48 x49 x62 x66 x67 x92 x100 x101 x117 x118 x131 x135 x136 x168 x176 x177 x193 x194 x210 x211 x224 x228 x229 x240 x246 x247 x257 x258 x271 x272 x285 x286 x299 x300 x307 x308 x322 x323 x337 x338 x346 x347 x361 x362 x370 x371 x399 x400 x444 x445 x514 x522 x523 x525 x528 x531 x534 x563 x564 x632 x640 x641 x646 x649 x652 x655 x687 x688 x756 x764 x765 x770 x773 x776 x779 x811 x812 x880 x888 x889 x894 x897 x900 x903 x935 x936 x1004 x1012 x1013 x1018 x1021 x1024 x1027 x1059 x1060 x1128 x1136 x1137 x1142 x1145 x1148  … (4367 more characters)
  Res (2^60*(Wa*((mu m*mu m)*(mu m*mu m)*(sHH C a b*sS C))+Wb*((mu m*mu m)*((sT C+sV C a)*sS C))+Wc*((mu m*mu m)*((sT C+sV C b)*sS C))+Wd*(1*sS C))) (ker2s26 I J tau m sa sb sc sd sn Wa Wb Wc Wd x12 x18 x21 x22 x40 x48 x49 x62 x66 x67 x92 x100 x101 x117 x118 x131 x135 x136 x168 x176 x177 x193 x194 x210 x211 x224 x228 x229 x240 x246 x247 x257 x258 x271 x272 x285 x286 x299 x300 x307 x308 x322 x323 x337 x338 x346 x347 x361 x362 x370 x371 x399 x400 x444 x445 x514 x522 x523 x525 x528 x531 x534 x563 x564 x632 x640 x641 x646 x649 x652 x655 x687 x688 x756 x764 x765 x770 x773 x776 x779 x811 x812 x880 x888 x889 x894 x897 x900 x903 x935 x936 x1004 x1012 x1013 x1018 x1021 x1024 x1027 x1059 x1060 x1128 x1136 x1137 x1142 x1145 x1148 x1151 x1183 x1184 x1252 x1260 x1261 x1266 x1269 x1272 x1275 x1307 x1308 x1376 x1384 x1385 x1390 x1393 x1396 x1399 x1431 x1432 x1500 x1508 x1509 x1514 x1517 x1520 x1523 x1555 x1556 x1624 x1632 x1633 x1635 x1636 x1638 x1641 x1644 x1647 x1676 x1677 x1679 x1680 x2864 x2865 x2905 x2906 x2924) := by
  unfold ker2s26
  extract_lets -merge x2926 x2927 x2929 x2931 x2933 x2934 x2936 x2938 x2940 x2941 x2943 x2944 x2946 x2947 x2949 x2950 x2952 x2954 x2956 x2957 x2959 x2960 x2962 x2963 x2965 x2966 x2968 x2970 x2972 x2973 x2975 x2976 x2978 x2979 x2981 x2982 x2984 x2986 x2987 x2989 x2990 x2992 x2993 x2994 x2996 x2997 x2999 x3000 x3001 x3003 x3004 x3006 x3007 x3009 x3010 x3012 x3013 x3015 x3016 x3018 x3019 x3022 x3023 x3026 x3027 x3030 x3031 x3034 x3035 x3038 x3039 x3041 x3042 x3044 x3045 x3047 x3048 x3050 x3051 x3052 x3053 x3054 x3055 x3056 x3057 x3058 x3059 x3060 x3062 x3063
  refine Res.ite fun ok => ?_
  have okx2997 := ok
  have h2928 : MS x2927 0 (x2926:ℝ) (al a 9 0) := hk.a.al 9 (by decide) 0
  have h2930 : MS x2929 0 ((x12:ℝ)*(x2926:ℝ)) (al a 9 0) := MS.up0 h2928 x12
  have h2932 : MS x2931 0 ((x18:ℝ)*((x12:ℝ)*(x2926:ℝ))) (al a 9 0) := MS.up0 h2930 x18
  have h2935 : MS x2933 x2934 (x2926:ℝ) (fs0 C (al a 9)) := RS.div h23 h2932
  have h2937 : MS x2936 0 (x2926:ℝ) (al a 9 1) := hk.a.al 9 (by decide) 1
  have h2939 : MS x2938 0 ((x40:ℝ)*(x2926:ℝ)) (al a 9 1) := MS.up0 h2937 x40
  have h2942 : MS x2940 x2941 ((x40:ℝ)*(x2926:ℝ)) ((cL10 C)*(fs0 C (al a 9))) := dot1 h50 h2935
  have h2945 : MS x2943 x2944 ((x40:ℝ)*(x2926:ℝ)) ((al a 9 1)-((cL10 C)*(fs0 C (al a 9)))) := MS.sb h2939 h2942
  have h2948 : MS x2946 x2947 ((x62:ℝ)*((x40:ℝ)*(x2926:ℝ))) ((al a 9 1)-((cL10 C)*(fs0 C (al a 9)))) := MS.up h2945 x62
  have h2951 : MS x2949 x2950 (x2926:ℝ) (fs1 C (al a 9)) := RS.div h68 h2948
  have h2953 : MS x2952 0 (x2926:ℝ) (al a 9 2) := hk.a.al 9 (by decide) 2
  have h2955 : MS x2954 0 ((x92:ℝ)*(x2926:ℝ)) (al a 9 2) := MS.up0 h2953 x92
  have h2958 : MS x2956 x2957 ((x92:ℝ)*(x2926:ℝ)) ((cL20 C)*(fs0 C (al a 9))+(cL21 C)*(fs1 C (al a 9))) := dot2 h102 h2935 h119 h2951
  have h2961 : MS x2959 x2960 ((x92:ℝ)*(x2926:ℝ)) ((al a 9 2)-((cL20 C)*(fs0 C (al a 9))+(cL21 C)*(fs1 C (al a 9)))) := MS.sb h2955 h2958
  have h2964 : MS x2962 x2963 ((x131:ℝ)*((x92:ℝ)*(x2926:ℝ))) ((al a 9 2)-((cL20 C)*(fs0 C (al a 9))+(cL21 C)*(fs1 C (al a 9)))) := MS.up h2961 x131
  have h2967 : MS x2965 x2966 (x2926:ℝ) (fs2 C (al a 9)) := RS.div h137 h2964
  have h2969 : MS x2968 0 (x2926:ℝ) (al a 9 3) := hk.a.al 9 (by decide) 3
  have h2971 : MS x2970 0 ((x168:ℝ)*(x2926:ℝ)) (al a 9 3) := MS.up0 h2969 x168
  have h2974 : MS x2972 x2973 ((x168:ℝ)*(x2926:ℝ)) ((cL30 C)*(fs0 C (al a 9))+(cL31 C)*(fs1 C (al a 9))+(cL32 C)*(fs2 C (al a 9))) := dot3 h178 h2935 h195 h2951 h212 h2967
  have h2977 : MS x2975 x2976 ((x168:ℝ)*(x2926:ℝ)) ((al a 9 3)-((cL30 C)*(fs0 C (al a 9))+(cL31 C)*(fs1 C (al a 9))+(cL32 C)*(fs2 C (al a 9)))) := MS.sb h2971 h2974
  have h2980 : MS x2978 x2979 ((x224:ℝ)*((x168:ℝ)*(x2926:ℝ))) ((al a 9 3)-((cL30 C)*(fs0 C (al a 9))+(cL31 C)*(fs1 C (al a 9))+(cL32 C)*(fs2 C (al a 9)))) := MS.up h2977 x224
  have h2983 : MS x2981 x2982 (x2926:ℝ) (fs3 C (al a 9)) := RS.div h230 h2980
  have h2985 : MS x2984 0 ((x2926:ℝ)*(x2926:ℝ)) (ss a 9) := hk.a.ss 9 (by decide)
  have h2988 : MS x2986 x2987 ((x2926:ℝ)*(x2926:ℝ)) ((fs0 C (al a 9))*(fs0 C (al a 9))+(fs1 C (al a 9))*(fs1 C (al a 9))+(fs2 C (al a 9))*(fs2 C (al a 9))+(fs3 C (al a 9))*(fs3 C (al a 9))) := dot4 h2935 h2935 h2951 h2951 h2967 h2967 h2983 h2983
  have h2991 : MS x2989 x2990 ((x2926:ℝ)*(x2926:ℝ)) ((ss a 9)-((fs0 C (al a 9))*(fs0 C (al a 9))+(fs1 C (al a 9))*(fs1 C (al a 9))+(fs2 C (al a 9))*(fs2 C (al a 9))+(fs3 C (al a 9))*(fs3 C (al a 9)))) := MS.sb h2985 h2988
  have h2995 : MS x2993 x2994 (((x2992*x2992:ℕ):ℝ)*((x2926:ℝ)*(x2926:ℝ))) ((ss a 9)-((fs0 C (al a 9))*(fs0 C (al a 9))+(fs1 C (al a 9))*(fs1 C (al a 9))+(fs2 C (al a 9))*(fs2 C (al a 9))+(fs3 C (al a 9))*(fs3 C (al a 9)))) := MS.up h2991 (x2992*x2992)
  have h2998 : RS x2996 x2997 x2992 (x2926:ℝ) (sl C a 9) := RS.of h2995 okx2997
  have h3002 : MS x3000 x3001 (mu m*mu m) ((1:ℕ)*(sl C a 9)) := RS.yy h2998 1 m
  have h3005 : MS x3003 x3004 (mu m*mu m) ((((((((1:ℕ)*(sl C a 4))-(((((22:ℕ)*(sl C a 0))+((22:ℕ)*(sl C a 1)))+((22:ℕ)*(sl C a 2)))+((22:ℕ)*(sl C a 3))))+((1:ℕ)*(sl C a 5)))+((1:ℕ)*(sl C a 6)))+((1:ℕ)*(sl C a 7)))+((1:ℕ)*(sl C a 8)))+((1:ℕ)*(sl C a 9))) := MS.ad h2866 h3002
  have h3008 : MS x3006 x3007 (x2992:ℝ)⁻¹ ((fs0 C (al a 9))*(sl C a 9)) := RS.nm h2998 h2935
  have h3011 : MS x3009 x3010 (x2992:ℝ)⁻¹ ((fs1 C (al a 9))*(sl C a 9)) := RS.nm h2998 h2951
  have h3014 : MS x3012 x3013 (x2992:ℝ)⁻¹ ((fs2 C (al a 9))*(sl C a 9)) := RS.nm h2998 h2967
  have h3017 : MS x3015 x3016 (x2992:ℝ)⁻¹ ((fs3 C (al a 9))*(sl C a 9)) := RS.nm h2998 h2983
  have h3020 : MS x3018 x3019 ((mu m)*(x2992:ℝ)⁻¹) ((fs0 C (ev 0))*((fs0 C (al a 9))*(sl C a 9))+(fs1 C (ev 0))*((fs1 C (al a 9))*(sl C a 9))+(fs2 C (ev 0))*((fs2 C (al a 9))*(sl C a 9))+(fs3 C (ev 0))*((fs3 C (al a 9))*(sl C a 9))) := dot4 h259 h3008 h273 h3011 h287 h3014 h301 h3017
  have h3021 : MS x3018 x3019 ((mu m)*(x2992:ℝ)⁻¹) (sz C a 9 0) := MS.cast h3020 (by simp only [sz, cK, fs_zero]; ring)
  have h3024 : MS x3022 x3023 ((mu m)*(x2992:ℝ)⁻¹) ((fs1 C (ev 1))*((fs1 C (al a 9))*(sl C a 9))+(fs2 C (ev 1))*((fs2 C (al a 9))*(sl C a 9))+(fs3 C (ev 1))*((fs3 C (al a 9))*(sl C a 9))) := dot3 h310 h3011 h325 h3014 h340 h3017
  have h3025 : MS x3022 x3023 ((mu m)*(x2992:ℝ)⁻¹) (sz C a 9 1) := MS.cast h3024 (by simp only [sz, cK, fs_zero]; ring)
  have h3028 : MS x3026 x3027 ((mu m)*(x2992:ℝ)⁻¹) ((fs2 C (ev 2))*((fs2 C (al a 9))*(sl C a 9))+(fs3 C (ev 2))*((fs3 C (al a 9))*(sl C a 9))) := dot2 h349 h3014 h364 h3017
  have h3029 : MS x3026 x3027 ((mu m)*(x2992:ℝ)⁻¹) (sz C a 9 2) := MS.cast h3028 (by simp only [sz, cK, fs_zero]; ring)
  have h3032 : MS x3030 x3031 ((mu m)*(x2992:ℝ)⁻¹) ((fs3 C (ev 3))*((fs3 C (al a 9))*(sl C a 9))) := dot1 h373 h3017
  have h3033 : MS x3030 x3031 ((mu m)*(x2992:ℝ)⁻¹) (sz C a 9 3) := MS.cast h3032 (by simp only [sz, cK, fs_zero]; ring)
  have h3036 : MS x3034 x3035 (((mu m)*(x2992:ℝ)⁻¹)*((mu m)*(x2992:ℝ)⁻¹)) ((sz C a 9 0)*(sz C a 9 0)+(sz C a 9 1)*(sz C a 9 1)+(sz C a 9 2)*(sz C a 9 2)+(sz C a 9 3)*(sz C a 9 3)) := dot4 h3021 h3021 h3025 h3025 h3029 h3029 h3033 h3033
  have h3037 : MS x3034 x3035 (((mu m)*(x2992:ℝ)⁻¹)*((mu m)*(x2992:ℝ)⁻¹)) (szz C a 9) := h3036
  have h3040 : MS x3038 x3039 (mu m*mu m) (szz C a 9) := RS.un h2998 h3037
  have h3043 : MS x3041 x3042 ((mu m*mu m)*(mu m*mu m)) (((1:ℕ)*(sl C a 9))*(szz C a 9)) := dot1 h3002 h3040
  have h3046 : MS x3044 x3045 ((mu m*mu m)*(mu m*mu m)) (((((((((1:ℕ)*(sl C a 4))*(szz C a 4))-((((((22:ℕ)*(sl C a 0))*(szz C a 0))+(((22:ℕ)*(sl C a 1))*(szz C a 1)))+(((22:ℕ)*(sl C a 2))*(szz C a 2)))+(((22:ℕ)*(sl C a 3))*(szz C a 3))))+(((1:ℕ)*(sl C a 5))*(szz C a 5)))+(((1:ℕ)*(sl C a 6))*(szz C a 6)))+(((1:ℕ)*(sl C a 7))*(szz C a 7)))+(((1:ℕ)*(sl C a 8))*(szz C a 8)))+(((1:ℕ)*(sl C a 9))*(szz C a 9))) := MS.ad h2907 h3043
  have h3049 : VS x3006 x3009 x3012 x3015 x3048 x3047 x2992 C (al a 9) (sl C a 9) := VS.of h2998 h3008 h3011 h3014 h3017
  have h3061 : One sa x3060 (mu m*mu m) (sR C a b 9) := row_ok hs (ft hk h3049 h565 h524 sn 1 (fun h => absurd h one_ne_zero) (by decide) (by decide)) (ft hk h3049 h689 h642 sn 1 (fun h => absurd h one_ne_zero) (by decide) (by decide)) (ft hk h3049 h813 h766 sn 1 (fun h => absurd h one_ne_zero) (by decide) (by decide)) (ft hk h3049 h937 h890 sn 1 (fun h => absurd h one_ne_zero) (by decide) (by decide)) (ft hk h3049 h1061 h1014 sa 1 (fun h => absurd h one_ne_zero) (by decide) (by decide)) (ft hk h3049 h1185 h1138 sa 1 (fun h => absurd h one_ne_zero) (by decide) (by decide)) (ft hk h3049 h1309 h1262 sa 1 (fun h => absurd h one_ne_zero) (by decide) (by decide)) (ft hk h3049 h1433 h1386 sa 1 (fun h => absurd h one_ne_zero) (by decide) (by decide)) (ft hk h3049 h1557 h1510 sa 1 (fun h => absurd h one_ne_zero) (by decide) (by decide)) (ft hk h3049 h1681 h1634 sa tau (fun h => ⟨h,rfl⟩) (by decide) (by decide))
  have h3064 : One sa x3063 ((mu m*mu m)*(mu m*mu m)) (((((((sR C a b 4*((1:ℕ)*(sl C a 4)))-((((sR C a b 0*((22:ℕ)*(sl C a 0)))+(sR C a b 1*((22:ℕ)*(sl C a 1))))+(sR C a b 2*((22:ℕ)*(sl C a 2))))+(sR C a b 3*((22:ℕ)*(sl C a 3)))))+(sR C a b 5*((1:ℕ)*(sl C a 5))))+(sR C a b 6*((1:ℕ)*(sl C a 6))))+(sR C a b 7*((1:ℕ)*(sl C a 7))))+(sR C a b 8*((1:ℕ)*(sl C a 8))))+(sR C a b 9*((1:ℕ)*(sl C a 9)))) := One.ad h2925 (One.om h3061 h3002 (y_nonneg ..))
  exact ker2s27_ok hk hs hs2 hwsa hwsb hwsc hwsd h241 h249 h403 h447 h1637 h1678 h3005 h3046 h3064

-- Left out here: 9 repetitive declarations (ker2s25_ok, ker2s24_ok, ker2s23_ok, …, ker2s17_ok).
theorem ker2s16_ok {a b C : M4} {T : ℝ} {I J tau m sa sb sc sd sn x12 x18 x21 x22 x40 x48 x49 x62 x66 x67 x92 x100 x101 x117 x118 x131 x135 x136 x168 x176 x177 x193 x194 x210 x211 x224 x228 x229 x240 x246 x247 x257 x258 x271 x272 x285 x286 x299 x300 x307 x308 x322 x323 x337 x338 x346 x347 x361 x362 x370 x371 x399 x400 x444 x445 x514 x522 x523 x525 x528 x531 x534 x563 x564 x632 x640 x641 x646 x649 x652 x655 x687 x688 x756 x764 x765 x770 x773 x776 x779 x811 x812 x880 x888 x889 x894 x897 x900 x903 x935 x936 x1004 x1012 x1013 x1018 x1021 x1024 x1027 x1059 x1060 x1128 x1136 x1137 x1142 x1145 x1148  … (3141 more characters)
  Res (2^60*(Wa*((mu m*mu m)*(mu m*mu m)*(sHH C a b*sS C))+Wb*((mu m*mu m)*((sT C+sV C a)*sS C))+Wc*((mu m*mu m)*((sT C+sV C b)*sS C))+Wd*(1*sS C))) (ker2s16 I J tau m sa sb sc sd sn Wa Wb Wc Wd x12 x18 x21 x22 x40 x48 x49 x62 x66 x67 x92 x100 x101 x117 x118 x131 x135 x136 x168 x176 x177 x193 x194 x210 x211 x224 x228 x229 x240 x246 x247 x257 x258 x271 x272 x285 x286 x299 x300 x307 x308 x322 x323 x337 x338 x346 x347 x361 x362 x370 x371 x399 x400 x444 x445 x514 x522 x523 x525 x528 x531 x534 x563 x564 x632 x640 x641 x646 x649 x652 x655 x687 x688 x756 x764 x765 x770 x773 x776 x779 x811 x812 x880 x888 x889 x894 x897 x900 x903 x935 x936 x1004 x1012 x1013 x1018 x1021 x1024 x1027 x1059 x1060 x1128 x1136 x1137 x1142 x1145 x1148 x1151 x1183 x1184 x1252 x1260 x1261 x1266 x1269 x1272 x1275 x1307 x1308 x1376 x1384 x1385 x1390 x1393 x1396 x1399 x1431 x1432 x1500 x1508 x1509 x1511 x1512 x1514 x1517 x1520 x1523 x1552 x1553 x1555 x1556) := by
  unfold ker2s16
  extract_lets -merge x1558 x1559 x1561 x1563 x1565 x1566 x1568 x1570 x1572 x1573 x1575 x1576 x1578 x1579 x1581 x1582 x1584 x1586 x1588 x1589 x1591 x1592 x1594 x1595 x1597 x1598 x1600 x1602 x1604 x1605 x1607 x1608 x1610 x1611 x1613 x1614 x1616 x1618 x1619 x1621 x1622 x1624 x1625 x1626 x1628 x1629 x1631 x1632 x1633 x1635 x1636 x1638 x1639 x1641 x1642 x1644 x1645 x1647 x1648 x1650 x1651 x1654 x1655 x1658 x1659 x1662 x1663 x1666 x1667 x1670 x1671 x1673 x1674 x1676 x1677 x1679 x1680
  refine Res.ite fun ok => ?_
  have okx1629 := ok
  have h1560 : MS x1559 0 (x1558:ℝ) (al b 9 0) := hk.b.al 9 (by decide) 0
  have h1562 : MS x1561 0 ((x12:ℝ)*(x1558:ℝ)) (al b 9 0) := MS.up0 h1560 x12
  have h1564 : MS x1563 0 ((x18:ℝ)*((x12:ℝ)*(x1558:ℝ))) (al b 9 0) := MS.up0 h1562 x18
  have h1567 : MS x1565 x1566 (x1558:ℝ) (fs0 C (al b 9)) := RS.div h23 h1564
  have h1569 : MS x1568 0 (x1558:ℝ) (al b 9 1) := hk.b.al 9 (by decide) 1
  have h1571 : MS x1570 0 ((x40:ℝ)*(x1558:ℝ)) (al b 9 1) := MS.up0 h1569 x40
  have h1574 : MS x1572 x1573 ((x40:ℝ)*(x1558:ℝ)) ((cL10 C)*(fs0 C (al b 9))) := dot1 h50 h1567
  have h1577 : MS x1575 x1576 ((x40:ℝ)*(x1558:ℝ)) ((al b 9 1)-((cL10 C)*(fs0 C (al b 9)))) := MS.sb h1571 h1574
  have h1580 : MS x1578 x1579 ((x62:ℝ)*((x40:ℝ)*(x1558:ℝ))) ((al b 9 1)-((cL10 C)*(fs0 C (al b 9)))) := MS.up h1577 x62
  have h1583 : MS x1581 x1582 (x1558:ℝ) (fs1 C (al b 9)) := RS.div h68 h1580
  have h1585 : MS x1584 0 (x1558:ℝ) (al b 9 2) := hk.b.al 9 (by decide) 2
  have h1587 : MS x1586 0 ((x92:ℝ)*(x1558:ℝ)) (al b 9 2) := MS.up0 h1585 x92
  have h1590 : MS x1588 x1589 ((x92:ℝ)*(x1558:ℝ)) ((cL20 C)*(fs0 C (al b 9))+(cL21 C)*(fs1 C (al b 9))) := dot2 h102 h1567 h119 h1583
  have h1593 : MS x1591 x1592 ((x92:ℝ)*(x1558:ℝ)) ((al b 9 2)-((cL20 C)*(fs0 C (al b 9))+(cL21 C)*(fs1 C (al b 9)))) := MS.sb h1587 h1590
  have h1596 : MS x1594 x1595 ((x131:ℝ)*((x92:ℝ)*(x1558:ℝ))) ((al b 9 2)-((cL20 C)*(fs0 C (al b 9))+(cL21 C)*(fs1 C (al b 9)))) := MS.up h1593 x131
  have h1599 : MS x1597 x1598 (x1558:ℝ) (fs2 C (al b 9)) := RS.div h137 h1596
  have h1601 : MS x1600 0 (x1558:ℝ) (al b 9 3) := hk.b.al 9 (by decide) 3
  have h1603 : MS x1602 0 ((x168:ℝ)*(x1558:ℝ)) (al b 9 3) := MS.up0 h1601 x168
  have h1606 : MS x1604 x1605 ((x168:ℝ)*(x1558:ℝ)) ((cL30 C)*(fs0 C (al b 9))+(cL31 C)*(fs1 C (al b 9))+(cL32 C)*(fs2 C (al b 9))) := dot3 h178 h1567 h195 h1583 h212 h1599
  have h1609 : MS x1607 x1608 ((x168:ℝ)*(x1558:ℝ)) ((al b 9 3)-((cL30 C)*(fs0 C (al b 9))+(cL31 C)*(fs1 C (al b 9))+(cL32 C)*(fs2 C (al b 9)))) := MS.sb h1603 h1606
  have h1612 : MS x1610 x1611 ((x224:ℝ)*((x168:ℝ)*(x1558:ℝ))) ((al b 9 3)-((cL30 C)*(fs0 C (al b 9))+(cL31 C)*(fs1 C (al b 9))+(cL32 C)*(fs2 C (al b 9)))) := MS.up h1609 x224
  have h1615 : MS x1613 x1614 (x1558:ℝ) (fs3 C (al b 9)) := RS.div h230 h1612
  have h1617 : MS x1616 0 ((x1558:ℝ)*(x1558:ℝ)) (ss b 9) := hk.b.ss 9 (by decide)
  have h1620 : MS x1618 x1619 ((x1558:ℝ)*(x1558:ℝ)) ((fs0 C (al b 9))*(fs0 C (al b 9))+(fs1 C (al b 9))*(fs1 C (al b 9))+(fs2 C (al b 9))*(fs2 C (al b 9))+(fs3 C (al b 9))*(fs3 C (al b 9))) := dot4 h1567 h1567 h1583 h1583 h1599 h1599 h1615 h1615
  have h1623 : MS x1621 x1622 ((x1558:ℝ)*(x1558:ℝ)) ((ss b 9)-((fs0 C (al b 9))*(fs0 C (al b 9))+(fs1 C (al b 9))*(fs1 C (al b 9))+(fs2 C (al b 9))*(fs2 C (al b 9))+(fs3 C (al b 9))*(fs3 C (al b 9)))) := MS.sb h1617 h1620
  have h1627 : MS x1625 x1626 (((x1624*x1624:ℕ):ℝ)*((x1558:ℝ)*(x1558:ℝ))) ((ss b 9)-((fs0 C (al b 9))*(fs0 C (al b 9))+(fs1 C (al b 9))*(fs1 C (al b 9))+(fs2 C (al b 9))*(fs2 C (al b 9))+(fs3 C (al b 9))*(fs3 C (al b 9)))) := MS.up h1623 (x1624*x1624)
  have h1630 : RS x1628 x1629 x1624 (x1558:ℝ) (sl C b 9) := RS.of h1627 okx1629
  have h1634 : MS x1632 x1633 (mu m*mu m) ((1:ℕ)*(sl C b 9)) := RS.yy h1630 1 m
  have h1637 : MS x1635 x1636 (mu m*mu m) ((((((((1:ℕ)*(sl C b 4))-(((((22:ℕ)*(sl C b 0))+((22:ℕ)*(sl C b 1)))+((22:ℕ)*(sl C b 2)))+((22:ℕ)*(sl C b 3))))+((1:ℕ)*(sl C b 5)))+((1:ℕ)*(sl C b 6)))+((1:ℕ)*(sl C b 7)))+((1:ℕ)*(sl C b 8)))+((1:ℕ)*(sl C b 9))) := MS.ad h1513 h1634
  have h1640 : MS x1638 x1639 (x1624:ℝ)⁻¹ ((fs0 C (al b 9))*(sl C b 9)) := RS.nm h1630 h1567
  have h1643 : MS x1641 x1642 (x1624:ℝ)⁻¹ ((fs1 C (al b 9))*(sl C b 9)) := RS.nm h1630 h1583
  have h1646 : MS x1644 x1645 (x1624:ℝ)⁻¹ ((fs2 C (al b 9))*(sl C b 9)) := RS.nm h1630 h1599
  have h1649 : MS x1647 x1648 (x1624:ℝ)⁻¹ ((fs3 C (al b 9))*(sl C b 9)) := RS.nm h1630 h1615
  have h1652 : MS x1650 x1651 ((mu m)*(x1624:ℝ)⁻¹) ((fs0 C (ev 0))*((fs0 C (al b 9))*(sl C b 9))+(fs1 C (ev 0))*((fs1 C (al b 9))*(sl C b 9))+(fs2 C (ev 0))*((fs2 C (al b 9))*(sl C b 9))+(fs3 C (ev 0))*((fs3 C (al b 9))*(sl C b 9))) := dot4 h259 h1640 h273 h1643 h287 h1646 h301 h1649
  have h1653 : MS x1650 x1651 ((mu m)*(x1624:ℝ)⁻¹) (sz C b 9 0) := MS.cast h1652 (by simp only [sz, cK, fs_zero]; ring)
  have h1656 : MS x1654 x1655 ((mu m)*(x1624:ℝ)⁻¹) ((fs1 C (ev 1))*((fs1 C (al b 9))*(sl C b 9))+(fs2 C (ev 1))*((fs2 C (al b 9))*(sl C b 9))+(fs3 C (ev 1))*((fs3 C (al b 9))*(sl C b 9))) := dot3 h310 h1643 h325 h1646 h340 h1649
  have h1657 : MS x1654 x1655 ((mu m)*(x1624:ℝ)⁻¹) (sz C b 9 1) := MS.cast h1656 (by simp only [sz, cK, fs_zero]; ring)
  have h1660 : MS x1658 x1659 ((mu m)*(x1624:ℝ)⁻¹) ((fs2 C (ev 2))*((fs2 C (al b 9))*(sl C b 9))+(fs3 C (ev 2))*((fs3 C (al b 9))*(sl C b 9))) := dot2 h349 h1646 h364 h1649
  have h1661 : MS x1658 x1659 ((mu m)*(x1624:ℝ)⁻¹) (sz C b 9 2) := MS.cast h1660 (by simp only [sz, cK, fs_zero]; ring)
  have h1664 : MS x1662 x1663 ((mu m)*(x1624:ℝ)⁻¹) ((fs3 C (ev 3))*((fs3 C (al b 9))*(sl C b 9))) := dot1 h373 h1649
  have h1665 : MS x1662 x1663 ((mu m)*(x1624:ℝ)⁻¹) (sz C b 9 3) := MS.cast h1664 (by simp only [sz, cK, fs_zero]; ring)
  have h1668 : MS x1666 x1667 (((mu m)*(x1624:ℝ)⁻¹)*((mu m)*(x1624:ℝ)⁻¹)) ((sz C b 9 0)*(sz C b 9 0)+(sz C b 9 1)*(sz C b 9 1)+(sz C b 9 2)*(sz C b 9 2)+(sz C b 9 3)*(sz C b 9 3)) := dot4 h1653 h1653 h1657 h1657 h1661 h1661 h1665 h1665
  have h1669 : MS x1666 x1667 (((mu m)*(x1624:ℝ)⁻¹)*((mu m)*(x1624:ℝ)⁻¹)) (szz C b 9) := h1668
  have h1672 : MS x1670 x1671 (mu m*mu m) (szz C b 9) := RS.un h1630 h1669
  have h1675 : MS x1673 x1674 ((mu m*mu m)*(mu m*mu m)) (((1:ℕ)*(sl C b 9))*(szz C b 9)) := dot1 h1634 h1672
  have h1678 : MS x1676 x1677 ((mu m*mu m)*(mu m*mu m)) (((((((((1:ℕ)*(sl C b 4))*(szz C b 4))-((((((22:ℕ)*(sl C b 0))*(szz C b 0))+(((22:ℕ)*(sl C b 1))*(szz C b 1)))+(((22:ℕ)*(sl C b 2))*(szz C b 2)))+(((22:ℕ)*(sl C b 3))*(szz C b 3))))+(((1:ℕ)*(sl C b 5))*(szz C b 5)))+(((1:ℕ)*(sl C b 6))*(szz C b 6)))+(((1:ℕ)*(sl C b 7))*(szz C b 7)))+(((1:ℕ)*(sl C b 8))*(szz C b 8)))+(((1:ℕ)*(sl C b 9))*(szz C b 9))) := MS.ad h1554 h1675
  have h1681 : VS x1638 x1641 x1644 x1647 x1680 x1679 x1624 C (al b 9) (sl C b 9) := VS.of h1630 h1640 h1643 h1646 h1649
  exact ker2s17_ok hk hs hs2 hwsa hwsb hwsc hwsd h23 h50 h68 h102 h119 h137 h178 h195 h212 h230 h241 h249 h259 h273 h287 h301 h310 h325 h340 h349 h364 h373 h403 h447 h524 h565 h642 h689 h766 h813 h890 h937 h1014 h1061 h1138 h1185 h1262 h1309 h1386 h1433 h1510 h1557 h1634 h1637 h1678 h1681

-- Left out here: 9 repetitive declarations (ker2s15_ok, ker2s14_ok, ker2s13_ok, …, ker2s7_ok).
theorem ker2s6_ok {a b C : M4} {T : ℝ} {I J tau m sa sb sc sd sn x12 x18 x21 x22 x40 x48 x49 x62 x66 x67 x92 x100 x101 x117 x118 x131 x135 x136 x168 x176 x177 x193 x194 x210 x211 x224 x228 x229 x240 x246 x247 x257 x258 x271 x272 x285 x286 x299 x300 x307 x308 x322 x323 x337 x338 x346 x347 x361 x362 x370 x371 x374 x375 x378 x379 x382 x383 x386 x387 x399 x400 : ℕ} {Wa Wb Wc Wd : ℝ} (hk : KH I J tau a b C T) (hs : sg sn = -sg sa) (hs2 : sg sa = -sg sn) (hwsa : 0 ≤ sg sa*Wa) (hwsb : 0 ≤ sg sb*Wb) (hwsc : 0 ≤ sg sc*Wc) (hwsd : 0 ≤ sg sd*Wd) (h23 : RS x21 x22 x18 (x12:ℝ) (cl0 C)) (h50 : MS x48 x49 (x40:ℝ) (cL10 C)) (h68 : RS x66 x67 x62 (x40:ℝ) (cl1 C)) (h102 : MS x100 x101 (x92:ℝ) (cL20 C)) (h119 : MS x117 x118 (x92:ℝ) (cL21 C)) (h137 : RS x135 x136 x131 (x92:ℝ) (cl2 C)) (h178 : MS x176 x177 (x168:ℝ) (cL30 C)) (h195 : MS x193 x194 (x168:ℝ) (cL31 C)) (h212 : MS x210 x211 (x168:ℝ) (cL32 C)) (h230 : RS x228 x229 x224 (x168:ℝ) (cl3 C)) (h241 : (x240:ℝ)≠0) (h249 : MS x246 x247 ((x240:ℝ)^3)⁻¹ (sS C)) (h259 : MS x257 x258 (mu m) (fs0 C (ev 0))) (h273 : MS x271 x272 (mu m) (fs1 C (ev 0))) (h287 : MS x285 x286 (mu m) (fs2 C (ev 0))) (h301 : MS x299 x300 (mu m) (fs3 C (ev 0))) (h310 : MS x307 x308 (mu m) (fs1 C (ev 1))) (h325 : MS x322 x323 (mu m) (fs2 C (ev 1))) (h340 : MS x337 x338 (mu m) (fs3 C (ev 1))) (h349 : MS x346 x347 (mu m) (fs2 C (ev 2))) (h364 : MS x361 x362 (mu m) (fs3 C (ev 2))) (h373 : MS x370 x371 (mu m) (fs3 C (ev 3))) (h377 : MS x374 x375 (mu m*mu m) (cK C (ev 0) (ev 0))) (h381 : MS x378 x379 (mu m*mu m) (cK C (ev 1) (ev 1))) (h385 : MS x382 x383 (mu m*mu m) (cK C (ev 2) (ev 2))) (h389 : MS x386 x387 (mu m*mu m) (cK C (ev 3) (ev 3))) (h403 : MS x399 x400 (mu m*mu m) (sT C)) :
  Res (2^60*(Wa*((mu m*mu m)*(mu m*mu m)*(sHH C a b*sS C))+Wb*((mu m*mu m)*((sT C+sV C a)*sS C))+Wc*((mu m*mu m)*((sT C+sV C b)*sS C))+Wd*(1*sS C))) (ker2s6 I J tau m sa sb sc sd sn Wa Wb Wc Wd x12 x18 x21 x22 x40 x48 x49 x62 x66 x67 x92 x100 x101 x117 x118 x131 x135 x136 x168 x176 x177 x193 x194 x210 x211 x224 x228 x229 x240 x246 x247 x257 x258 x271 x272 x285 x286 x299 x300 x307 x308 x322 x323 x337 x338 x346 x347 x361 x362 x370 x371 x374 x375 x378 x379 x382 x383 x386 x387 x399 x400) := by
  unfold ker2s6
  extract_lets -merge x404 x405 x408 x409 x412 x413 x416 x417 x420 x421 x424 x425 x428 x429 x431 x432 x434 x435 x437 x438 x440 x441 x444 x445
  --> x404 x405 x408 x409 x412 x413 x416 x417 x420 x421 x424 x425 x428 x429 x431 x432 x434 x435 x437 x438 x440 x441 x444 x445 : ℕ
  --> ⊢ Res … (ker2s7 I J tau m sa sb sc sd sn Wa Wb Wc Wd x12 x18 x21 x22 x40 x48 x49 x62 x66 x67 x92 x100 x101 x117 x118 x131 x135 x136 x168 x176 x177 x193 x194 x210 x211 x224 x228 x229 x240 x246 x247 x257 x258 x271 x272 x285 x286 x299 x300 x307 x308 x322 x323 x337 x338 x346 x347 x361 x362 x370 x371 x399 x400 x444 x445)
  have h406 : MS x404 x405 ((mu m)*(mu m)) ((fs1 C (ev 1))*(fs1 C (ev 0))+(fs2 C (ev 1))*(fs2 C (ev 0))+(fs3 C (ev 1))*(fs3 C (ev 0))) := dot3 h310 h273 h325 h287 h340 h301
  have h407 : MS x404 x405 (mu m*mu m) (cK C (ev 1) (ev 0)) := MS.cast h406 (by simp only [cK, fs_zero]; /-> ⊢ mu m * mu m * (fs1 C (ev 1) * fs1 C (ev 0) + fs2 C (ev 1) * fs2 C (ev 0) + fs3 C (ev 1) * fs3 C (ev 0)) = mu m * mu m * (0 * fs0 C (ev 0) + fs1 C (ev 1) * fs1 C (ev 0) + fs2 C (ev 1) * fs2 C (ev 0) + fs3 C (ev 1) * fs3 C (ev 0)) -/ ring)
  have h410 : MS x408 x409 ((mu m)*(mu m)) ((fs2 C (ev 2))*(fs2 C (ev 0))+(fs3 C (ev 2))*(fs3 C (ev 0))) := dot2 h349 h287 h364 h301
  have h411 : MS x408 x409 (mu m*mu m) (cK C (ev 2) (ev 0)) := MS.cast h410 (by simp only [cK, fs_zero]; /-> ⊢ mu m * mu m * (fs2 C (ev 2) * fs2 C (ev 0) + fs3 C (ev 2) * fs3 C (ev 0)) = mu m * mu m * (0 * fs0 C (ev 0) + 0 * fs1 C (ev 0) + fs2 C (ev 2) * fs2 C (ev 0) + fs3 C (ev 2) * fs3 C (ev 0)) -/ ring)
  have h414 : MS x412 x413 ((mu m)*(mu m)) ((fs2 C (ev 2))*(fs2 C (ev 1))+(fs3 C (ev 2))*(fs3 C (ev 1))) := dot2 h349 h325 h364 h340
  have h415 : MS x412 x413 (mu m*mu m) (cK C (ev 2) (ev 1)) := MS.cast h414 (by simp only [cK, fs_zero]; /-> ⊢ mu m * mu m * (fs2 C (ev 2) * fs2 C (ev 1) + fs3 C (ev 2) * fs3 C (ev 1)) = mu m * mu m * (0 * 0 + 0 * fs1 C (ev 1) + fs2 C (ev 2) * fs2 C (ev 1) + fs3 C (ev 2) * fs3 C (ev 1)) -/ ring)
  have h418 : MS x416 x417 ((mu m)*(mu m)) ((fs3 C (ev 3))*(fs3 C (ev 0))) := dot1 h373 h301
  have h419 : MS x416 x417 (mu m*mu m) (cK C (ev 3) (ev 0)) := MS.cast h418 (by simp only [cK, fs_zero]; /-> ⊢ mu m * mu m * (fs3 C (ev 3) * fs3 C (ev 0)) = mu m * mu m * (0 * fs0 C (ev 0) + 0 * fs1 C (ev 0) + 0 * fs2 C (ev 0) + fs3 C (ev 3) * fs3 C (ev 0)) -/ ring)
  have h422 : MS x420 x421 ((mu m)*(mu m)) ((fs3 C (ev 3))*(fs3 C (ev 1))) := dot1 h373 h340
  have h423 : MS x420 x421 (mu m*mu m) (cK C (ev 3) (ev 1)) := MS.cast h422 (by simp only [cK, fs_zero]; /-> ⊢ mu m * mu m * (fs3 C (ev 3) * fs3 C (ev 1)) = mu m * mu m * (0 * 0 + 0 * fs1 C (ev 1) + 0 * fs2 C (ev 1) + fs3 C (ev 3) * fs3 C (ev 1)) -/ ring)
  have h426 : MS x424 x425 ((mu m)*(mu m)) ((fs3 C (ev 3))*(fs3 C (ev 2))) := dot1 h373 h364
  have h427 : MS x424 x425 (mu m*mu m) (cK C (ev 3) (ev 2)) := MS.cast h426 (by simp only [cK, fs_zero]; /-> ⊢ mu m * mu m * (fs3 C (ev 3) * fs3 C (ev 2)) = mu m * mu m * (0 * 0 + 0 * 0 + 0 * fs2 C (ev 2) + fs3 C (ev 3) * fs3 C (ev 2)) -/ ring)
  have h430 : MS x428 x429 ((mu m*mu m)*(mu m*mu m)) ((cK C (ev 0) (ev 0))*(cK C (ev 0) (ev 0))+(cK C (ev 1) (ev 1))*(cK C (ev 1) (ev 1))+(cK C (ev 2) (ev 2))*(cK C (ev 2) (ev 2))+(cK C (ev 3) (ev 3))*(cK C (ev 3) (ev 3))) := dot4 h377 h377 h381 h381 h385 h385 h389 h389
  have h433 : MS x431 x432 ((mu m*mu m)*(mu m*mu m)) ((cK C (ev 1) (ev 0))*(cK C (ev 1) (ev 0))+(cK C (ev 2) (ev 0))*(cK C (ev 2) (ev 0))+(cK C (ev 2) (ev 1))*(cK C (ev 2) (ev 1))) := dot3 h407 h407 h411 h411 h415 h415
  have h436 : MS x434 x435 ((mu m*mu m)*(mu m*mu m)) ((cK C (ev 3) (ev 0))*(cK C (ev 3) (ev 0))+(cK C (ev 3) (ev 1))*(cK C (ev 3) (ev 1))+(cK C (ev 3) (ev 2))*(cK C (ev 3) (ev 2))) := dot3 h419 h419 h423 h423 h427 h427
  have h439 : MS x437 x438 ((mu m*mu m)*(mu m*mu m)) (((cK C (ev 1) (ev 0))*(cK C (ev 1) (ev 0))+(cK C (ev 2) (ev 0))*(cK C (ev 2) (ev 0))+(cK C (ev 2) (ev 1))*(cK C (ev 2) (ev 1)))+((cK C (ev 3) (ev 0))*(cK C (ev 3) (ev 0))+(cK C (ev 3) (ev 1))*(cK C (ev 3) (ev 1))+(cK C (ev 3) (ev 2))*(cK C (ev 3) (ev 2)))) := MS.ad h433 h436
  have h442 : MS x440 x441 ((2:ℝ)*((mu m*mu m)*(mu m*mu m))) (((cK C (ev 1) (ev 0))*(cK C (ev 1) (ev 0))+(cK C (ev 2) (ev 0))*(cK C (ev 2) (ev 0))+(cK C (ev 2) (ev 1))*(cK C (ev 2) (ev 1)))+((cK C (ev 3) (ev 0))*(cK C (ev 3) (ev 0))+(cK C (ev 3) (ev 1))*(cK C (ev 3) (ev 1))+(cK C (ev 3) (ev 2))*(cK C (ev 3) (ev 2)))) := MS.up h439 2
  have h443 : MS x440 x441 ((mu m*mu m)*(mu m*mu m)) (2*(((cK C (ev 1) (ev 0))*(cK C (ev 1) (ev 0))+(cK C (ev 2) (ev 0))*(cK C (ev 2) (ev 0))+(cK C (ev 2) (ev 1))*(cK C (ev 2) (ev 1)))+((cK C (ev 3) (ev 0))*(cK C (ev 3) (ev 0))+(cK C (ev 3) (ev 1))*(cK C (ev 3) (ev 1))+(cK C (ev 3) (ev 2))*(cK C (ev 3) (ev 2))))) := MS.cast h442 (by push_cast; ring)
  have h446 : MS x444 x445 ((mu m*mu m)*(mu m*mu m)) (((cK C (ev 0) (ev 0))*(cK C (ev 0) (ev 0))+(cK C (ev 1) (ev 1))*(cK C (ev 1) (ev 1))+(cK C (ev 2) (ev 2))*(cK C (ev 2) (ev 2))+(cK C (ev 3) (ev 3))*(cK C (ev 3) (ev 3)))+(2*(((cK C (ev 1) (ev 0))*(cK C (ev 1) (ev 0))+(cK C (ev 2) (ev 0))*(cK C (ev 2) (ev 0))+(cK C (ev 2) (ev 1))*(cK C (ev 2) (ev 1)))+((cK C (ev 3) (ev 0))*(cK C (ev 3) (ev 0))+(cK C (ev 3) (ev 1))*(cK C (ev 3) (ev 1))+(cK C (ev 3) (ev 2))*(cK C (ev 3) (ev 2)))))) := MS.ad h430 h443
  have h447 : MS x444 x445 ((mu m*mu m)*(mu m*mu m)) (sKK C) := h446
  exact ker2s7_ok hk hs hs2 hwsa hwsb hwsc hwsd h23 h50 h68 h102 h119 h137 h178 h195 h212 h230 h241 h249 h259 h273 h287 h301 h310 h325 h340 h349 h364 h373 h403 h447

-- Left out here: 7 repetitive declarations (ker2s5_ok, ker2s4_ok, ker2s3_ok, …, Facts).
end
end Ti
end
noncomputable section
open Finset QM QM.ECG Numerics Matrix Equiv
namespace Ti
def pm (p : ℕ) (k : Fin 4) : Fin 4 := Fin.ofNat 4 (ePm p k)
def kl : Fin 4 → Perm (Fin 4) := ![1, Equiv.swap 0 1*Equiv.swap 2 3, Equiv.swap 0 2*Equiv.swap 1 3, Equiv.swap 0 3*Equiv.swap 1 2]
def s3 : Fin 4 → Perm (Fin 4) := ![1, Equiv.swap 1 3, Equiv.swap 2 3, Equiv.swap 2 3*Equiv.swap 1 3]
def sp (q : Fin 4 × Fin 4) := s3 q.1*kl q.2
def ys (q : Fin 4 × Fin 4) : ℤ := if q.1.1 < 2 then 1 else -1
def Y (f : Cf → ℝ) (x : Cf) : ℝ := ∑ q, (ys q:ℝ)*f (x ∘ sp q)
def lh (f : Fin 4 → Fin 4) : ℕ := 6*(f 0).1+2*((f 1).1-if f 0 < f 1 then 1 else 0)+if f 3 < f 2 then 1 else 0
theorem lh_ok : ∀ σ : Perm (Fin 4), lh σ < 24 ∧ pm (lh σ) = σ := by decide +kernel
theorem pm_inj : ∀ p < 24, (pm p).Injective := by decide +kernel
theorem wsum : ∀ p < 24, ∑ z : (Fin 4 × Fin 4) × Fin 4 × Fin 4 with lh ⇑((sp z.2)⁻¹*sp z.1) = p, ys z.1*ys z.2 = 24*(ey p:ℤ)-8 := by decide +kernel
theorem Y_perm (f) (σ : Perm (Fin 4)) (s : ℤ) (h : ∀ τ, ∑ q with σ*sp q = τ, ys q = s*∑ q with sp q = τ, ys q) (x : Cf) : Y f (x ∘ σ) = s*Y f x := by
  have k (g : Fin 4 × Fin 4 → Perm (Fin 4)) : ∑ q, (ys q:ℝ)*f (x ∘ g q) = ∑ τ, (∑ q with g q = τ, ys q : ℤ)*f (x ∘ τ) := by
    rw [← sum_fiberwise univ g]; push_cast; simp only [sum_mul]; congr! 2 with τ _ q h; /-> τ : Perm (Fin 4);  a✝ : τ ∈ univ;  q : Fin 4 × Fin 4;  h : q ∈ {q | g q = τ}  ⊢ ↑(ys q) * f (x ∘ ⇑(g q)) = ↑(ys q) * f (x ∘ ⇑τ) -/ rw [(mem_filter.1 h).2]
  refine (k fun q => σ*sp q).trans ?_
  --> ⊢ ∑ τ, ↑(∑ q with σ * sp q = τ, ys q) * f (x ∘ ⇑τ) = ↑s * Y f x
  rw [Y, k, mul_sum]; /-> ⊢ ∑ τ, ↑(∑ q with σ * sp q = τ, ys q) * f (x ∘ ⇑τ) = ∑ i, ↑s * (↑(∑ q with sp q = i, ys q) * f (x ∘ ⇑i)) -/ simp only [h, Int.cast_mul, mul_assoc]
variable {a b : M4} {t : ℝ}
theorem Y_RR (a c d) : Y (RR a c d) = fun x => ∑ q, (ys q:ℝ)*RR (a.submatrix (sp q).symm (sp q).symm) c d x := by ext x; simp only [← RR_perm]; /-> x : Cf  ⊢ Y (RR a c d) x = ∑ x_1, ↑(ys x_1) * RR a c d (x ∘ ⇑(Equiv.symm (sp x_1)).symm) -/ rfl
theorem Y_dec (h : a.PosDef) (c d) : Decays₂ (Y (RR a c d)) := Y_RR a c d ▸ .sum _ fun q _ => (RR_dec (h.submatrix (sp q).symm.injective) _ _).const_mul _
theorem hk_Y (ha : a.PosDef) (hb : b.PosDef) (ht : 0 ≤ t) (c d c' d') : hk t (Y (RR a c d)) (Y (RR b c' d')) =
    ∑ p ∈ range 24, ep p*El a (b.submatrix (pm p) (pm p)) (a+b.submatrix (pm p) (pm p)+t • 1) (c*c') (c*d') (d*c') (d*d') := by
  rw [Y_RR, Y_RR, hk_sums ht _ _ _ (fun q _ => RR_dec (ha.submatrix (sp q).symm.injective) _ _) (fun q _ => RR_dec (hb.submatrix (sp q).symm.injective) _ _),
    ← Fintype.sum_prod_type', ← sum_fiberwise_of_maps_to (t := range 24) (g := fun z => lh ⇑((sp z.2)⁻¹*sp z.1)) fun _ _ => mem_range.2 (lh_ok _).1]
  --> ⊢ ∑ j ∈ range 24, ∑ i with lh ⇑((sp i.2)⁻¹ * sp i.1) = j, ↑(ys i.1) * ↑(ys i.2) * hk t (RR (submatrix a ⇑(Equiv.symm (sp i.1)) ⇑(Equiv.symm (sp i.1))) c d) (RR (submatrix b ⇑(Equiv.symm (sp i.2)) ⇑(Equiv.symm (sp i.2))) c' d') = …
  refine sum_congr rfl fun p hp => ?_
  --> p : ℕ;  hp : p ∈ range 24  ⊢ ∑ i with lh ⇑((sp i.2)⁻¹ * sp i.1) = p, … = …
  have hp := mem_range.1 hp
  --> hp : p < 24
  have w := congrArg (Int.cast (R := ℝ)) (wsum p hp); simp only [Int.cast_sum, Int.cast_mul, Int.cast_sub, Int.cast_ofNat, Int.cast_natCast] at w
  --> w : ∑ x with lh ⇑((sp x.2)⁻¹ * sp x.1) = p, ↑(ys x.1) * ↑(ys x.2) = 24 * ↑(ey p) - 8
  rw [← hk_RR ha (hb.submatrix (pm_inj p hp)) ht, ep, ← w, sum_mul]
  --> ⊢ … = ∑ i with lh ⇑((sp i.2)⁻¹ * sp i.1) = p, ↑(ys i.1) * ↑(ys i.2) * hk t (RR a c d) (RR (submatrix b (pm p) (pm p)) c' d')
  refine sum_congr rfl fun z h => congrArg _ ?_
  --> z : (Fin 4 × Fin 4) × Fin 4 × Fin 4;  h : z ∈ {z | lh ⇑((sp z.2)⁻¹ * sp z.1) = p}
  --> ⊢ hk t (RR (submatrix a ⇑(Equiv.symm (sp z.1)) ⇑(Equiv.symm (sp z.1))) c d) (RR (submatrix b ⇑(Equiv.symm (sp z.2)) ⇑(Equiv.symm (sp z.2))) c' d') = …
  rw [← (mem_filter.1 h).2, (lh_ok _).2, ← hk_perm (sp z.1).symm]; simp only [RR_perm]; /-> ⊢ (hk t (fun x => RR (….submatrix ⇑(sp z.1) ⇑(sp z.1)) c d x) fun x => RR (….submatrix ⇑(sp z.1) ⇑(sp z.1)) c' d' x) = hk t (RR a c d) (RR (submatrix b ⇑((sp z.2)⁻¹ * sp z.1) ⇑((sp z.2)⁻¹ * sp z.1)) c' d') -/ simp [Perm.inv_def]
theorem clamp {n} {v k : ℕ → ℝ} (hn : n ≤ 1000) (h : ∀ i < n, Res (v i) (k i)) (b : ∑ i ∈ range n, max (k i) eLO < -eLO) : ∑ i ∈ range n, v i ≤ ∑ i ∈ range n, max (k i) eLO := by
  refine sum_le_sum fun i hi => le_max_of_le_left ((h i (mem_range.1 hi)).resolve_left fun e => ?_)
  --> i : ℕ;  hi : i ∈ range n;  e : k i = kBIG  ⊢ False
  have := single_le_sum (f := fun i => max (k i) eLO-eLO) (fun i _ => by simp) hi
  --> this : max (k i) eLO - eLO ≤ ∑ x ∈ range n, (max (k x) eLO - eLO)
  have hn : (n:ℝ) ≤ 1000 := by exact_mod_cast hn
  rw [sum_sub_distrib, sum_const, card_range, nsmul_eq_mul] at this
  --> this : max (k i) eLO - eLO ≤ ∑ x ∈ range n, max (k x) eLO - ↑n * eLO
  have l := le_max_left (k i) eLO
  --> l : k i ≤ max (k i) eLO
  unfold eLO kBIG at *; /-> b : ∑ i ∈ range n, max (k i) (-10 ^ 40) < - -10 ^ 40;  e : k i = 10 ^ 80;  this : max (k i) (-10 ^ 40) - -10 ^ 40 ≤ ∑ x ∈ range n, max (k x) (-10 ^ 40) - ↑n * -10 ^ 40;  l : k i ≤ max (k i) (-10 ^ 40) -/ linarith
theorem Res.to {v w k} (h : Res v k) (e : v = w) : Res w k := e ▸ h
theorem sf_ok (x) : 0 ≤ sg (esf x)*x := by unfold esf sg; /-> ⊢ 0 ≤ (if (if x < 0 then 1 else 0) = 0 then 1 else -1) * x -/ by_cases h : x < 0 <;> simp [h] <;> linarith
theorem sg_c (s) : sg (1-s) = -sg s := by rcases s with _ | s <;> simp [sg]
def am (i : ℕ) : M4 := square 4 (ea i)
def WW (c d : ℕ → ℝ) (x : Cf) := ∑ i ∈ range eN, 1*Y (RR (am i) (c i) (d i)) x
def bb (i) := Y (RR (am i) 0 1)
def wv (c : ℕ → ℝ) (x : Cf) := ∑ i ∈ range eN, c i*bb i x
theorem WW_eq (c d x) : WW c d x = ∑ i ∈ range eN, c i*Y (RR (am i) 1 0) x+wv d x := by
  simp only [WW, wv, bb, Y, mul_sum, ← sum_add_distrib]; congr! 2; unfold RR; /-> x✝¹ : ℕ;  a✝¹ : x✝¹ ∈ range eN;  x✝ : Fin 4 × Fin 4;  a✝ : x✝ ∈ univ  ⊢ 1 * (↑(ys x✝) * ((c x✝¹ * loc (am x✝¹) (x ∘ ⇑(sp x✝)) + d x✝¹) * gauss (am x✝¹)⁻¹ 0 (x ∘ ⇑(sp x✝)) / nn (am x✝¹))) = c x✝¹ * (↑(ys x✝) * ((1 * loc (am x✝¹) (x ∘ ⇑(sp x✝)) + 0) * gauss (am x✝¹)⁻¹ 0 (x ∘ ⇑(sp x✝)) / nn (am x✝¹))) + d x✝¹ * (↑(ys x✝) * ((0 * loc (am x✝¹) (x ∘ ⇑(sp x✝)) + 1) * gauss (am x✝¹)⁻¹ 0 (x ∘ ⇑(sp x✝)) / nn (am x✝¹))) -/ ring
theorem wv_lin {c d e : ℕ → ℝ} (s t : ℝ) (h : ∀ i, e i = s*c i+t*d i) (x) : wv e x = s*wv c x+t*wv d x := by simp only [wv, h, add_mul, sum_add_distrib, mul_sum, mul_assoc]
theorem wv_perm (c) (σ : Perm (Fin 4)) (s : ℤ) (h : ∀ τ, ∑ q with σ*sp q = τ, ys q = s*∑ q with sp q = τ, ys q) (x : Cf) : wv c (x ∘ σ) = s*wv c x := by
  simp only [wv, bb, Y_perm _ σ s h, mul_sum, mul_left_comm]
theorem wv_pauli (c) : Pauli 2 (wv c) := fun i j a b x => by
  --> ⊢ wv c (x ∘ ⇑(Equiv.swap i j)) = -wv c x
  have : ∀ i j : Fin 4, i ≠ j → (i.1 < 2 ↔ j.1 < 2) → ∀ τ, ∑ q with Equiv.swap i j*sp q = τ, ys q = -1*∑ q with sp q = τ, ys q := by decide +kernel
  simpa using wv_perm c _ _ (this i j a b) x
theorem wv_iso (c) (R : Space ≃ₗᵢ[ℝ] Space) (x : Cf) : wv c (R ∘ x) = wv c x := by
  have : (R.symm ∘ 0 : Cf) = 0 := by ext1; /-> x✝ : Fin 4  ⊢ (⇑R.symm ∘ 0) x✝ = 0 x✝ -/ simp
  simp only [wv, bb, Y, RR_01, Function.comp_assoc, gauss_comp_isometry, this]
theorem fsum {ι} {s : Finset ι} (c : ι → ℝ) {u h : ι → Cf → ℝ} {f} (hf : Trial f) (H : ∀ i ∈ s, Trial (u i) ∧ Decays₂ (h i) ∧ form Mol (u i) f = ∫ x, h i x*f x) :
    form Mol (fun x => ∑ i ∈ s, c i*u i x) f = ∫ x, (∑ i ∈ s, c i*h i x)*f x := by
  have := form_sum_sum molW s {0} c (fun _ => 1) (w := fun _ : ℕ => f) (fun i hi => (H i hi).1) fun _ _ => hf
  --> this : (form Mol (fun x => ∑ i ∈ s, c i * u i x) fun x => ∑ j ∈ {0}, 1 * f x) = ∑ i ∈ s, ∑ j ∈ {0}, c i * form Mol (u i) f * 1
  simp only [sum_singleton, one_mul, mul_one] at this
  --> this : (form Mol (fun x => ∑ i ∈ s, c i * u i x) fun x => f x) = ∑ x ∈ s, c x * form Mol (u x) f
  simp only [this, sum_mul, mul_assoc]; rw [integral_finsetSum _ fun i hi => by have := (H i hi).2.1; /-> i : ι;  hi : i ∈ s;  this : Decays₂ (h i)  ⊢ Integrable (fun x => c i * (h i x * f x)) volume -/ fun_prop]
  --> ⊢ ∑ x ∈ s, c x * form Mol (u x) f = ∑ i ∈ s, ∫ (a : Cf), c i * (h i a * f a)
  congr! 1 with i hi; /-> i : ι;  hi : i ∈ s  ⊢ c i * form Mol (u i) f = ∫ (a : Cf), c i * (h i a * f a) -/ rw [integral_const_mul, (H i hi).2.2]
theorem good_am (i) {p} (hp : p < 24) : Good (i*24+p) ((am i).submatrix (pm p) (pm p)) := good fun k j => by
  --> ⊢ MS (kA (i * 24 + p) ↑k ↑j) 0 1 (submatrix (am i) (pm p) (pm p) k j)
  have (k : Fin 4) : (pm p k).1 = ePm p k := Nat.mod_eq_of_lt (by unfold ePm; /-> ⊢ (if ↑k = 0 then 281452064624640 else if ↑k = 1 then 181485201657765 else if ↑k = 2 then 79803940923870 else 20208746215035) / 4 ^ p % 4 < 4 -/ exact Nat.mod_lt _ (by omega))
  rw [ms_ex, kA, show (i*24+p)/24 = i by omega, show (i*24+p)%24 = p by omega]; simp only [am, square, submatrix_apply, of_apply, this, ea]; /-> ⊢ kdec (eAn i (ePm p ↑k) (ePm p ↑j)) = 2 ^ 60 * (1 * (kdec (eAn i (ePm p ↑k) (ePm p ↑j)) / 1152921504606846976)) -/ ring
def BF (h : ℕ) (f g : Cf → ℝ) := if h = 0 then ∫ x, f x*g x else form Mol f g
variable (F : Asm.Facts) (B : Ball.Facts) {i j : ℕ}
include F
theorem am_pd (h : i < eN) : (am i).PosDef := posDef_square (by positivity) (fun k hk l hl => by simp only [ea, (F.1 i h).2.1 k hk l hl]) (F.1 i h).2.2
theorem bb_tr (h : i < eN) : Trial (bb i) := by rw [bb, Y_RR]; /-> ⊢ Trial fun x => ∑ q, ↑(ys q) * RR (submatrix (am i) ⇑(Equiv.symm (sp q)) ⇑(Equiv.symm (sp q))) 0 1 x -/ exact Trial.sum _ fun q _ => (RR_trial ((am_pd F h).submatrix (sp q).symm.injective)).const_mul _
theorem wv_tr (c) : Trial (wv c) := Trial.sum _ fun _ h => (bb_tr F (mem_range.1 h)).const_mul _
theorem bb_green (h : i < eN) {f} (hf : Trial f) : form Mol (bb i) f = ∫ x, Y (RR (am i) 1 0) x*f x := by
  rw [bb, Y_RR, Y_RR]; /-> ⊢ form Mol (fun x => ∑ q, ↑(ys q) * RR (submatrix (am i) ⇑(Equiv.symm (sp q)) ⇑(Equiv.symm (sp q))) 0 1 x) f = ∫ (x : Cf), (fun x => ∑ q, ↑(ys q) * RR (submatrix (am i) ⇑(Equiv.symm (sp q)) ⇑(Equiv.symm (sp q))) 1 0 x) x * f x -/ exact fsum _ hf fun q _ => have p := (am_pd F h).submatrix (sp q).symm.injective; ⟨RR_trial p, RR_dec p _ _, RR_green p hf⟩
theorem WW_dec (c d) : Decays₂ (WW c d) := .sum _ fun _ h => (Y_dec (am_pd F (mem_range.1 h)) _ _).const_mul _
theorem WW_int (c d) {f} (hf : Trial f) : ∫ x, WW c d x*f x = form Mol (wv c) f+∫ x, wv d x*f x := by
  have := fsum (s := range eN) c hf fun i h => have h := mem_range.1 h; ⟨bb_tr F h, Y_dec (am_pd F h) 1 0, bb_green F h hf⟩
  --> this : form Mol (fun x => ∑ i ∈ range eN, c i * bb i x) f = ∫ (x : Cf), (∑ i ∈ range eN, c i * Y (RR (am i) 1 0) x) * f x
  have a := WW_dec F c d; have b := wv_tr F d
  --> a : Decays₂ (WW c d);  b : Trial (wv d)
  rw [← sub_eq_iff_eq_add, ← integral_sub (by fun_prop) (by fun_prop)]; refine Eq.trans ?_ this.symm
  --> ⊢ ∫ (a : Cf), WW c d a * f a - wv d a * f a = ∫ (x : Cf), (∑ i ∈ range eN, c i * Y (RR (am i) 1 0) x) * f x
  simp only [WW_eq, add_mul, add_sub_cancel_right]
include B
theorem kha (hi : i < eN) (hj : j < eN) {p} (hp : p < 24) (t : ℕ) : KH (i*24) (j*24+p) t (am i) ((am j).submatrix (pm p) (pm p)) (am i+(am j).submatrix (pm p) (pm p)+((t:ℝ)/2^60) • 1) (t/2^60) :=
  kh B (am_pd F hi) ((am_pd F hj).submatrix (pm_inj p hp)) (by simpa [show pm 0 = id by decide +kernel] using good_am i (p := 0) (by omega)) (good_am j hp) t
attribute [local irreducible] ker0s0 ker1s0 ker2s0
theorem up_ok {h s} (hh : h < 2) (hs : s < 2) (hi : i < eN) (l : j ≤ i) : (1-2*(s:ℕ))*BF h (bb i) (bb j) ≤ eUp h s i j := by
  have hj := l.trans_lt hi
  --> hj : j < eN
  have b := F.2.1 h hh s hs i hi j hj
  --> b : eUp h s i j < -eLO
  have m0 : 0 < min (em i) (em j) := lt_min (F.1 i hi).1 (F.1 j hj).1
  have e : BF h (bb i) (bb j) = hk ((0:ℕ)/2^60) (Y (RR (am i) h (1-h))) (Y (RR (am j) 0 1)) := by
    interval_cases h <;> simp [BF, hk, bb_green F hi (bb_tr F hj)] <;> rfl
  simp only [eUp, if_pos l] at b ⊢
  rw [e, hk_Y (am_pd F hi) (am_pd F hj) (by positivity), mul_sum]
  refine clamp (by omega) (fun p hp => ?_) b
  --> p : ℕ;  hp : p < 24  ⊢ (long)
  generalize min (em i) (em j) = m at m0
  --> m : ℕ;  m0 : 0 < m  ⊢ (long)
  interval_cases h
  --> hh : 0 < 2
  --> e : BF 0 (bb i) (bb j) = hk (↑0 / 2 ^ 60) (Y (RR (am i) (↑0) (1 - ↑0))) (Y (RR (am j) 0 1))  ⊢ (long)
  · repeat rw [if_pos (rfl : 0 = 0)]
    --> ⊢ Res ((1 - 2 * ↑s) * (ep p * El (am i) (submatrix (am j) (pm p) (pm p)) (am i + submatrix (am j) (pm p) (pm p) + (↑0 / 2 ^ 60) • 1) (↑0 * 0) (↑0 * 1) ((1 - ↑0) * 0) ((1 - ↑0) * 1))) (ker0s0 (i * 24) (j * 24 + p) 0 m (esf (ep p * ((1 - 2 * ↑s) / ↑1152921504606846976))) (ep p * ((1 - 2 * ↑s) / ↑1152921504606846976)))
    exact (ker0s0_ok (kha F B hi hj hp 0) (sf_ok _)).to (by simp [El]; /-> ⊢ 2 ^ 60 * (ep p * ((1 - 2 * ↑s) / 1152921504606846976) * sS (am i + submatrix (am j) (pm p) (pm p))) = (1 - 2 * ↑s) * (ep p * sS (am i + submatrix (am j) (pm p) (pm p))) -/ ring)
  --> hh : 1 < 2
  --> e : BF 1 (bb i) (bb j) = hk (↑0 / 2 ^ 60) (Y (RR (am i) (↑1) (1 - ↑1))) (Y (RR (am j) 0 1))  ⊢ (long)
  · repeat rw [if_neg Nat.one_ne_zero]
    --> ⊢ Res ((1 - 2 * ↑s) * (ep p * El (am i) (submatrix (am j) (pm p) (pm p)) (am i + submatrix (am j) (pm p) (pm p) + (↑0 / 2 ^ 60) • 1) (↑1 * 0) (↑1 * 1) ((1 - ↑1) * 0) ((1 - ↑1) * 1))) (ker1s0 (i * 24) (j * 24 + p) 0 m (esf (ep p * ((1 - 2 * ↑s) / ↑(m * m)))) (ep p * ((1 - 2 * ↑s) / ↑(m * m))))
    exact (ker1s0_ok (kha F B hi hj hp 0) (sf_ok _)).to (by simp [El, mu]; /-> ⊢ 2 ^ 60 * (ep p * ((1 - 2 * ↑s) / (↑m * ↑m)) * (↑m / 2 ^ 30 * (↑m / 2 ^ 30) * ((sT (am i + submatrix (am j) (pm p) (pm p)) + sV (am i + submatrix (am j) (pm p) (pm p)) (am i)) * sS (am i + submatrix (am j) (pm p) (pm p))))) = (1 - 2 * ↑s) * (ep p * ((sT (am i + submatrix (am j) (pm p) (pm p)) + sV (am i + submatrix (am j) (pm p) (pm p)) (am i)) * sS (am i + submatrix (am j) (pm p) (pm p)))) -/ field_simp)
theorem eF_ok (h k l s) (hh : h < 2 := by decide) : s*BF h (wv (ec k)) (wv (ec l)) ≤ eF h k l s := by
  have T {i} (h : i ∈ range eN) := bb_tr F (mem_range.1 h)
  --> T : ∀ {i : ℕ}, i ∈ range eN → Trial (bb i)
  have e : BF h (wv (ec k)) (wv (ec l)) = ∑ i ∈ range eN, ∑ j ∈ range eN, ec k i*BF h (bb i) (bb j)*ec l j := by
    unfold BF; split_ifs
    --> h✝ : h = 0
    --> ⊢ ∫ (x : Cf), wv (ec k) x * wv (ec l) x = ∑ x ∈ range eN, ∑ x_1 ∈ range eN, (ec k x * ∫ (x_2 : Cf), bb x x_2 * bb x_1 x_2) * ec l x_1
    exacts [integral_sum_mul_sum _ _ _ _ fun _ a _ b => (T a).memLp.integrable_mul (T b).memLp, form_sum_sum molW _ _ _ _ (fun _ => T) fun _ => T]
  simp only [e, mul_sum, eF]; refine sum_le_sum fun i hi => sum_le_sum fun j hj => ?_
  --> i : ℕ;  hi : i ∈ range eN;  j : ℕ;  hj : j ∈ range eN
  --> ⊢ s * (ec k i * BF h (bb i) (bb j) * ec l j) ≤ max (s * ec k i * ec l j * eUp h 0 (max i j) (min i j)) (-(s * ec k i * ec l j) * eUp h 1 (max i j) (min i j))
  have m := max_lt (mem_range.1 hi) (mem_range.1 hj)
  --> m : max i j < eN
  have a := up_ok F B hh two_pos m min_le_max; have b := up_ok F B hh one_lt_two m min_le_max
  --> a : (1 - 2 * ↑0) * BF h (bb (max i j)) (bb (min i j)) ≤ eUp h 0 (max i j) (min i j)
  --> b : (1 - 2 * ↑1) * BF h (bb (max i j)) (bb (min i j)) ≤ eUp h 1 (max i j) (min i j)
  have e : BF h (bb (max i j)) (bb (min i j)) = BF h (bb i) (bb j) := by
    rcases le_total i j with c | c <;> simp [c]; unfold BF; rw [form_comm]; /-> c : i ≤ j  ⊢ (if h = 0 then ∫ (x : Cf), bb j x * bb i x else form Mol (bb i) (bb j)) = if h = 0 then ∫ (x : Cf), bb i x * bb j x else form Mol (bb i) (bb j) -/ simp only [mul_comm]
  rw [e] at a b; push_cast at a b
  --> a : (1 - 2 * 0) * BF h (bb i) (bb j) ≤ eUp h 0 (max i j) (min i j)
  --> b : (1 - 2 * 1) * BF h (bb i) (bb j) ≤ eUp h 1 (max i j) (min i j)
  rcases le_total 0 (s*ec k i*ec l j) with c | c
  --> c : 0 ≤ s * ec k i * ec l j
  · exact le_max_of_le_left (by linarith [mul_le_mul_of_nonneg_left a c])
  --> c : s * ec k i * ec l j ≤ 0
  · exact le_max_of_le_right (by linarith [mul_le_mul_of_nonpos_left b c])
omit F B in
def rs (k : ℕ) := WW (er · k 0) (er · k 1)
def JJ (f g : Cf → ℝ) := ∑ t ∈ range 6, ew t*hk (et t/2^60) f g
theorem J_ok : JJ (rs 0) (rs 0)+eL*JJ (rs 1) (rs 1) ≤ eJt := by
  let u (k i) := Y (RR (am i) (er i k 0) (er i k 1))
  have e (k) : JJ (rs k) (rs k) = ∑ i ∈ range eN, ∑ j ∈ range eN, JJ (u k i) (u k j) := by
    have d (i) (h : i ∈ range eN) : Decays₂ (u k i) := Y_dec (am_pd F (mem_range.1 h)) _ _
    have this (t : ℕ) : hk (et t/2^60) (rs k) (rs k) = _ := hk_sums (by positivity) (range eN) (fun _ => 1) (fun _ => 1) d d
    --> this : ∀ (t : ℕ), hk (↑(et t) / 2 ^ 60) (rs k) (rs k) = ∑ i ∈ range eN, ∑ j ∈ range eN, 1 * 1 * hk (↑(et t) / 2 ^ 60) (Y (RR (am i) ((fun x => er x k 0) i) ((fun x => er x k 1) i))) (Y (RR (am j) ((fun x => er x k 0) j) ((fun x => er x k 1) j)))
    simp only [JJ, this, mul_sum, one_mul]; rw [sum_comm]; /-> ⊢ ∑ y ∈ range eN, ∑ x ∈ range 6, ∑ i ∈ range eN, ew x * hk (↑(et x) / 2 ^ 60) (Y (RR (am y) (er y k 0) (er y k 1))) (Y (RR (am i) (er i k 0) (er i k 1))) = ∑ i ∈ range eN, ∑ j ∈ range eN, ∑ t ∈ range 6, ew t * hk (↑(et t) / 2 ^ 60) (u k i) (u k j) -/ exact sum_congr rfl fun _ _ => sum_comm
  have K {i j} (hi : i < eN) (l : j ≤ i) : JJ (u 0 i) (u 0 j)+eL*JJ (u 1 i) (u 1 j) ≤ eJ i j := by
    have hj := l.trans_lt hi
    --> hj : j < eN
    have b := F.2.2.1 i hi j hj
    --> b : eJ i j < -eLO
    have m0 : 0 < min (em i) (em j) := lt_min (F.1 i hi).1 (F.1 j hj).1
    simp only [eJ, if_pos l] at b ⊢
    have this (t : ℕ) := hk_Y (t := et t/2^60) (am_pd F hi) (am_pd F hj) (by positivity)
    --> this : ∀ (t : ℕ) (c d c' d' : ℝ), hk (↑(et t) / 2 ^ 60) (Y (RR (am i) c d)) (Y (RR (am j) c' d')) = ∑ p ∈ range 24, ep p * El (am i) (submatrix (am j) (pm p) (pm p)) (am i + submatrix (am j) (pm p) (pm p) + (↑(et t) / 2 ^ 60) • 1) (c * c') (c * d') (d * c') (d * d')
    --> ⊢ (long)
    simp only [JJ, u, this, mul_sum, ← sum_add_distrib]; rw [← sum_range_div_mod]
    refine clamp (by omega) (fun q _ => ?_) b
    --> q : ℕ;  x✝ : q < 6 * 24  ⊢ (long)
    generalize min (em i) (em j) = m at m0
    --> m : ℕ;  m0 : 0 < m  ⊢ (long)
    exact (ker2s0_ok (kha F B hi hj (Nat.mod_lt q (by omega)) _) (sg_c _) (by rw [sg_c, neg_neg]) (sf_ok _) (sf_ok _) (sf_ok _) (sf_ok _)).to (by
      have : (m:ℝ) ≠ 0 := by positivity
      unfold El mu; generalize sHH _ _ _ = x; generalize sS _ = y; generalize sT _ = z; generalize sV _ _ = v; generalize sV _ _ = w; field_simp; /-> x y z v w : ℝ  ⊢ (long) -/ ring)
  have tri (f : ℕ → ℕ → ℝ) (s : ∀ i j, f i j = f j i) (n) : ∑ i ∈ range n, ∑ j ∈ range n, f i j = ∑ i ∈ range n, (2*∑ j ∈ range i, f i j+f i i) := by
    induction n with
    --> ⊢ ∑ i ∈ range 0, ∑ j ∈ range 0, f i j = ∑ i ∈ range 0, (2 * ∑ j ∈ range i, f i j + f i i)
    | zero => rfl
    --> h : ∑ i ∈ range n, ∑ j ∈ range n, f i j = ∑ i ∈ range n, (2 * ∑ j ∈ range i, f i j + f i i)
    --> ⊢ ∑ i ∈ range (n + 1), ∑ j ∈ range (n + 1), f i j = ∑ i ∈ range (n + 1), (2 * ∑ j ∈ range i, f i j + f i i)
    | succ n h => rw [sum_range_succ (fun i => 2*_+_), ← h]; simp only [sum_range_succ, sum_add_distrib, s _ n]; /-> ⊢ ∑ x ∈ range n, ∑ j ∈ range n, f x j + ∑ j ∈ range n, f n j + (∑ j ∈ range n, f n j + f n n) = ∑ x ∈ range n, ∑ j ∈ range n, f x j + (2 * ∑ j ∈ range n, f n j + f n n) -/ ring
  simp only [e, mul_sum, ← sum_add_distrib]
  --> ⊢ ∑ x ∈ range eN, ∑ x_1 ∈ range eN, (JJ (u 0 x) (u 0 x_1) + eL * JJ (u 1 x) (u 1 x_1)) ≤ eJt
  rw [tri _ fun i j => by simp only [JJ, hk_symm (u _ i) (u _ j)], eJt]
  --> ⊢ ∑ i ∈ range eN, (2 * ∑ j ∈ range i, (JJ (u 0 i) (u 0 j) + eL * JJ (u 1 i) (u 1 j)) + (JJ (u 0 i) (u 0 i) + eL * JJ (u 1 i) (u 1 i))) ≤ ∑ i ∈ range eN, (2 * ∑ j ∈ range i, eJ i j + eJ i i)
  exact sum_le_sum fun i h => add_le_add (mul_le_mul_of_nonneg_left (sum_le_sum fun j g => K (mem_range.1 h) (mem_range.1 g).le) zero_le_two) (K (mem_range.1 h) le_rfl)
end Ti
end
end

-- Module Det
section
noncomputable section
open Finset QM
open scoped RealInnerProductSpace
namespace Ti
section
variable {E F : Type} [NormedAddCommGroup E] [InnerProductSpace ℝ E] [NormedAddCommGroup F] [InnerProductSpace ℝ F] {o p : E}
def G2 (f g a b : E) := ⟪f,a⟫*⟪g,b⟫-⟪f,b⟫*⟪g,a⟫
structure ON (o p : E) : Prop where
  oo : ⟪o,o⟫ = 1
  pp : ⟪p,p⟫ = 1
  op : ⟪o,p⟫ = 0
def Pe (o p k : E) := ⟪o,k⟫ = 0 ∧ ⟪p,k⟫ = 0
theorem pair (h : ON o p) (f g : E) : ∃ k l, Pe o p k ∧ Pe o p l ∧ G2 f g k p = ⟪k,k⟫ ∧ G2 f g o l = ⟪l,l⟫ ∧
    4*G2 f g o p^2*G2 f g f g ≤ (⟪k,k⟫+⟪l,l⟫+2*G2 f g o p^2)^2 := by
  let u := ⟪g,p⟫ • f-⟪f,p⟫ • g; let v := ⟪f,o⟫ • g-⟪g,o⟫ • f
  refine ⟨u-G2 f g o p • o, v-G2 f g o p • p, ⟨?_, ?_⟩, ⟨?_, ?_⟩, ?_, ?_, sub_nonneg.1 ((by positivity : 0 ≤ (⟪u,u⟫-⟪v,v⟫)^2+4*⟪u,v⟫^2).trans_eq ?_)⟩ <;>
  simp only [u, v, G2, inner_sub_left, inner_sub_right, real_inner_smul_left, real_inner_smul_right, h.oo, h.pp, h.op, real_inner_comm o p, real_inner_comm f g,
    real_inner_comm f o, real_inner_comm f p, real_inner_comm g o, real_inner_comm g p] <;> ring
theorem det_scalar {d e A B N N' : ℝ} (hA : 0 ≤ A) (hB : 0 ≤ B) (a : 4*d^2*N ≤ (A+2*d^2)^2) (b : 4*e^2*N' ≤ (B+2*e^2)^2) (n : N*N' = 1) (n0 : 0 ≤ N') (x1 : |d*e| ≤ 1) :
    1-(d*e)^2-(e^2*A+d^2*B) ≤ (1.225*(1-|d*e|))^2 := by
  obtain ⟨t, t0, ht⟩ : ∃ t, 0 ≤ t ∧ |d*e| = t^2 := ⟨_, Real.sqrt_nonneg _, (Real.sq_sqrt (abs_nonneg _)).symm⟩
  have x2 : (d*e)^2 = t^4 := by rw [← sq_abs, ht]; /-> ⊢ (t ^ 2) ^ 2 = t ^ 4 -/ ring
  have m := mul_le_mul a b (by positivity) (by positivity)
  --> m : 4 * d ^ 2 * N * (4 * e ^ 2 * N') ≤ (A + 2 * d ^ 2) ^ 2 * (B + 2 * e ^ 2) ^ 2
  have k : 4*t^2 ≤ (A+2*d^2)*(B+2*e^2) := le_of_sq_le_sq (by linear_combination m-16*x2-16*(d*e)^2*n) (by positivity)
  have k : 4*t^3 ≤ e^2*(A+2*d^2)+d^2*(B+2*e^2) := le_of_sq_le_sq (by
    --> ⊢ (4 * t ^ 3) ^ 2 ≤ (e ^ 2 * (A + 2 * d ^ 2) + d ^ 2 * (B + 2 * e ^ 2)) ^ 2
    linear_combination 4*mul_le_mul_of_nonneg_left k (sq_nonneg (d*e))+sq_nonneg (e^2*(A+2*d^2)-d^2*(B+2*e^2))-16*t^2*x2) (by positivity)
  rw [ht] at x1 ⊢
  --> x1 : t ^ 2 ≤ 1  ⊢ 1 - (d * e) ^ 2 - (e ^ 2 * A + d ^ 2 * B) ≤ (1.225 * (1 - t ^ 2)) ^ 2
  have t1 : 0 ≤ 1-t := by nlinarith only [x1]
  linarith only [k, x2, (by positivity : 0 ≤ (1-t)^3*(1+3*t)), sq_nonneg (1-t^2)]
theorem det_abs (h : ON o p) (w : E → E → E → E → F) (W : ∀ a b c d a' b' c' d', ⟪w a b c d, w a' b' c' d'⟫ = G2 a b a' b'*G2 c d c' d')
    {ψ Φ : F} {s0 : ℝ} (s00 : 0 ≤ s0) (n : ⟪ψ,ψ⟫ = 1) (hc : 0.97 ≤ |⟪w o p o p,ψ⟫|)
    (hs : ∀ k, Pe o p k → |⟪w k p o p,Φ⟫| ≤ s0*‖k‖ ∧ |⟪w o k o p,Φ⟫| ≤ s0*‖k‖ ∧ |⟪w o p k p,Φ⟫| ≤ s0*‖k‖ ∧ |⟪w o p o k,Φ⟫| ≤ s0*‖k‖)
    (f g f' g' : E) (N : ⟪w f g f' g', w f g f' g'⟫ = 1) (t : ℝ) (ht : |t| ≤ 1.01) : |⟪w f g f' g',ψ⟫| ≤ |⟪w o p o p,ψ⟫|+(‖ψ-t • Φ‖+2.02*s0)^2/1.34 := by
  obtain ⟨k, l, pk, pl, ek, el, a⟩ := pair h f g
  --> k l : E;  pk : Pe o p k;  pl : Pe o p l;  ek : G2 f g k p = ⟪k, k⟫;  el : G2 f g o l = ⟪l, l⟫
  --> a : 4 * G2 f g o p ^ 2 * G2 f g f g ≤ (⟪k, k⟫ + ⟪l, l⟫ + 2 * G2 f g o p ^ 2) ^ 2
  obtain ⟨k', l', pk', pl', ek', el', b⟩ := pair h f' g'
  --> k' l' : E;  pk' : Pe o p k';  pl' : Pe o p l';  ek' : G2 f' g' k' p = ⟪k', k'⟫
  --> el' : G2 f' g' o l' = ⟪l', l'⟫
  --> b : 4 * G2 f' g' o p ^ 2 * G2 f' g' f' g' ≤ (⟪k', k'⟫ + ⟪l', l'⟫ + 2 * G2 f' g' o p ^ 2) ^ 2
  obtain ⟨d, hd⟩ : ∃ d, G2 f g o p = d := ⟨_, rfl⟩
  obtain ⟨e, he⟩ : ∃ d, G2 f' g' o p = d := ⟨_, rfl⟩
  rw [hd] at a; rw [he] at b
  --> a : 4 * d ^ 2 * G2 f g f g ≤ (⟪k, k⟫ + ⟪l, l⟫ + 2 * d ^ 2) ^ 2
  --> b : 4 * e ^ 2 * G2 f' g' f' g' ≤ (⟪k', k'⟫ + ⟪l', l'⟫ + 2 * e ^ 2) ^ 2
  have ds := det_scalar (add_nonneg real_inner_self_nonneg real_inner_self_nonneg) (add_nonneg real_inner_self_nonneg real_inner_self_nonneg) a b ((W ..).symm.trans N)
    (by rw [G2, real_inner_comm f' g']; /-> ⊢ 0 ≤ ⟪f', f'⟫ * ⟪g', g'⟫ - ⟪f', g'⟫ * ⟪f', g'⟫ -/ exact sub_nonneg.2 (real_inner_mul_inner_self_le _ _))
  --> ds : |d * e| ≤ 1 → 1 - (d * e) ^ 2 - (e ^ 2 * (⟪k, k⟫ + ⟪l, l⟫) + d ^ 2 * (⟪k', k'⟫ + ⟪l', l'⟫)) ≤ (1.225 * (1 - |d * e|)) ^ 2
  obtain ⟨S, hS⟩ : ∃ S, S = e • w k p o p+e • w o l o p+d • w o p k' p+d • w o p o l' := ⟨_, rfl⟩
  have z {k} (h : Pe o p k) : ⟪k,o⟫ = 0 ∧ ⟪k,p⟫ = 0 ∧ ⟪o,k⟫ = 0 ∧ ⟪p,k⟫ = 0 := ⟨(real_inner_comm ..).trans h.1, (real_inner_comm ..).trans h.2, h⟩
  obtain ⟨SS, DS, DD⟩ : ⟪S,S⟫ = e^2*(⟪k,k⟫+⟪l,l⟫)+d^2*(⟪k',k'⟫+⟪l',l'⟫) ∧ ⟪w o p o p,S⟫ = 0 ∧ ⟪w o p o p,w o p o p⟫ = 1 := by
    refine ⟨?_, ?_, ?_⟩ <;> simp only [hS, inner_add_left, inner_add_right, real_inner_smul_left, real_inner_smul_right, W, G2, z pk, z pl, z pk', z pl', real_inner_comm o p, h.oo, h.pp, h.op] <;> ring
  have XS : ⟪w f g f' g',S⟫ = ⟪S,S⟫ := by rw [SS]; simp only [hS, inner_add_right, real_inner_smul_right, W, ek, el, ek', el', hd, he]; /-> ⊢ e * (⟪k, k⟫ * e) + e * (⟪l, l⟫ * e) + d * (d * ⟪k', k'⟫) + d * (d * ⟪l', l'⟫) = e ^ 2 * (⟪k, k⟫ + ⟪l, l⟫) + d ^ 2 * (⟪k', k'⟫ + ⟪l', l'⟫) -/ ring
  have XD : ⟪w f g f' g',w o p o p⟫ = d*e := by rw [W, hd, he]
  rw [← SS] at ds
  --> ds : |d * e| ≤ 1 → 1 - (d * e) ^ 2 - ⟪S, S⟫ ≤ (1.225 * (1 - |d * e|)) ^ 2
  have SP : |⟪S,Φ⟫| ≤ s0*(2*‖S‖) := by
    have q (a b c d : ℝ) : (a+b+c+d)^2 ≤ 4*(a^2+b^2+c^2+d^2) := by linarith only [sq_nonneg (a+b-c-d), sq_nonneg (a-b), sq_nonneg (c-d)]
    have r {x y : ℝ} (e : ℝ) (h : |x| ≤ y) : (e*x)^2 ≤ e^2*y^2 := by rw [mul_pow, ← sq_abs x]; /-> ⊢ e ^ 2 * |x| ^ 2 ≤ e ^ 2 * y ^ 2 -/ gcongr
    refine abs_le_of_sq_le_sq ?_ (by positivity)
    --> ⊢ ⟪S, Φ⟫ ^ 2 ≤ (s0 * (2 * ‖S‖)) ^ 2
    simp only [real_inner_self_eq_norm_sq] at SS
    --> SS : ‖S‖ ^ 2 = e ^ 2 * (‖k‖ ^ 2 + ‖l‖ ^ 2) + d ^ 2 * (‖k'‖ ^ 2 + ‖l'‖ ^ 2)
    rw [mul_pow, mul_pow, SS]; simp only [hS, inner_add_left, real_inner_smul_left]
    --> ⊢ (e * ⟪w k p o p, Φ⟫ + e * ⟪w o l o p, Φ⟫ + d * ⟪w o p k' p, Φ⟫ + d * ⟪w o p o l', Φ⟫) ^ 2 ≤ s0 ^ 2 * (2 ^ 2 * (e ^ 2 * (‖k‖ ^ 2 + ‖l‖ ^ 2) + d ^ 2 * (‖k'‖ ^ 2 + ‖l'‖ ^ 2)))
    refine (q ..).trans ?_
    --> ⊢ 4 * ((e * ⟪w k p o p, Φ⟫) ^ 2 + (e * ⟪w o l o p, Φ⟫) ^ 2 + (d * ⟪w o p k' p, Φ⟫) ^ 2 + (d * ⟪w o p o l', Φ⟫) ^ 2) ≤ …
    linarith only [r e (hs k pk).1, r e (hs l pl).2.1, r d (hs k' pk').2.2.1, r d (hs l' pl').2.2.2]
  clear hS SS hs a b
  generalize w f g f' g' = X at *; generalize w o p o p = D at *; generalize d*e = x at *
  --> X : F;  N : ⟪X, X⟫ = 1;  XS : ⟪X, S⟫ = ⟪S, S⟫;  D : F;  hc : 0.97 ≤ |⟪D, ψ⟫|;  DS : ⟪D, S⟫ = 0
  --> DD : ⟪D, D⟫ = 1;  x : ℝ;  ds : |x| ≤ 1 → 1 - x ^ 2 - ⟪S, S⟫ ≤ (1.225 * (1 - |x|)) ^ 2
  --> XD : ⟪X, D⟫ = x  ⊢ |⟪X, ψ⟫| ≤ |⟪D, ψ⟫| + (‖ψ - t • Φ‖ + 2.02 * s0) ^ 2 / 1.34
  obtain ⟨R2, P2, E⟩ : ‖X-x • D-S‖^2 = 1-x^2-⟪S,S⟫ ∧ ‖ψ-⟪D,ψ⟫ • D‖^2 = 1-⟪D,ψ⟫^2 ∧ ⟪X,ψ⟫ = x*⟪D,ψ⟫+⟪X-x • D-S,ψ-⟪D,ψ⟫ • D⟫+⟪S,ψ-t • Φ⟫+t*⟪S,Φ⟫ := by
    refine ⟨?_, ?_, ?_⟩ <;> simp only [← real_inner_self_eq_norm_sq, inner_sub_left, inner_sub_right, real_inner_smul_left, real_inner_smul_right, N, n, DD, DS, XS, XD,
      real_inner_comm X S, real_inner_comm X D, real_inner_comm D S, real_inner_comm D ψ] <;> ring
  rw [real_inner_self_eq_norm_sq] at R2 ds
  --> ds : |x| ≤ 1 → 1 - x ^ 2 - ‖S‖ ^ 2 ≤ (1.225 * (1 - |x|)) ^ 2
  --> R2 : ‖X - x • D - S‖ ^ 2 = 1 - x ^ 2 - ‖S‖ ^ 2
  have R0 := R2 ▸ sq_nonneg ‖X-x • D-S‖
  --> R0 : 0 ≤ 1 - x ^ 2 - ‖S‖ ^ 2
  have x1 : |x| ≤ 1 := abs_le_of_sq_le_sq (by linarith only [R0, sq_nonneg ‖S‖]) zero_le_one
  have r := le_of_sq_le_sq (R2.trans_le (ds x1)) (by linarith only [x1])
  --> r : ‖X - x • D - S‖ ≤ 1.225 * (1 - |x|)
  have q : ‖ψ-⟪D,ψ⟫ • D‖ ≤ 0.244 := le_of_sq_le_sq (by rw [P2, ← sq_abs]; nlinarith only [hc]) (by norm_num)
  have b1 := (abs_real_inner_le_norm _ _).trans (mul_le_mul r q (norm_nonneg _) (by linarith only [x1]))
  --> b1 : |⟪X - x • D - S, ψ - ⟪D, ψ⟫ • D⟫| ≤ 1.225 * (1 - |x|) * 0.244
  rw [E]; refine ((abs_add_le _ _).trans (add_le_add ((abs_add_three _ _ _).trans (add_le_add_three (abs_mul _ _).le b1 (abs_real_inner_le_norm _ _)))
    ((abs_mul _ _).trans_le (mul_le_mul ht SP (abs_nonneg _) (by norm_num))))).trans ?_
  --> ⊢ |x| * |⟪D, ψ⟫| + 1.225 * (1 - |x|) * 0.244 + ‖S‖ * ‖ψ - t • Φ‖ + 1.01 * (s0 * (2 * ‖S‖)) ≤ …
  rw [show (1.34:ℝ) = 134/100 by norm_num]
  --> ⊢ … ≤ |⟪D, ψ⟫| + (‖ψ - t • Φ‖ + 2.02 * s0) ^ 2 / (134 / 100)
  linarith only [mul_le_mul_of_nonneg_left hc (sub_nonneg.2 x1), x1, R0, sq_abs x, sq_nonneg (1-|x|), sq_nonneg (‖ψ-t • Φ‖+2.02*s0-0.67*‖S‖)]
end
section
variable {X : Type} [MeasureSpace X] {f g : X → ℝ}
abbrev L2 (X : Type) [MeasureSpace X] := Lp ℝ 2 (volume : Measure X)
open Classical in
def toL (f : X → ℝ) : L2 X := if h : MemLp f 2 then h.toLp f else 0
theorem toL_ae (h : MemLp f 2) : toL f =ᵐ[volume] f := by rw [toL, dif_pos h]; exact h.coeFn_toLp
theorem in_eq (u v : L2 X) : ⟪u,v⟫ = ∫ x, u x*v x := by rw [L2.inner_def]; /-> ⊢ ∫ (a : X), ⟪↑↑u a, ↑↑v a⟫ = ∫ (x : X), ↑↑u x * ↑↑v x -/ simp [mul_comm]
theorem toL_coe (u : L2 X) : toL u = u := Lp.ext (toL_ae (Lp.memLp u))
theorem toL_in (h : MemLp f 2) (k : MemLp g 2) : ⟪toL f,toL g⟫ = ∫ x, f x*g x := (in_eq _ _).trans (integral_congr_ae ((toL_ae h).mul (toL_ae k)))
theorem toL_lin {e : X → ℝ} (h : MemLp f 2) (k : MemLp g 2) (s t : ℝ) (E : ∀ x, e x = s*f x+t*g x) : toL e = s • toL f+t • toL g := by
  obtain rfl : e = s • f+t • g := funext E
  --> ⊢ toL (s • f + t • g) = s • toL f + t • toL g
  simp only [toL, dif_pos h, dif_pos k, dif_pos ((h.const_smul s).add (k.const_smul t))]; /-> ⊢ MemLp.toLp (s • f + t • g) ⋯ = s • MemLp.toLp f h + t • MemLp.toLp g k -/ rfl
end
abbrev M2 (f : Space → ℝ) := MemLp f 2
variable {a b c d : Space → ℝ}
theorem D4_m (ha : M2 a) (hb : M2 b) (hc : M2 c) (hd : M2 d) : MemLp (D4 a b c d) 2 := by
  have m {f} (h : M2 f) (i : Fin 4) : AEStronglyMeasurable fun x : Config 4 => f (x i) := h.1.comp_quasiMeasurePreserving (Measure.quasiMeasurePreserving_eval _ i)
  refine (memLp_two_iff_integrable_sq (f := D4 a b c d) ((((m ha 0).mul (m hb 1)).mul (m hc 2)).mul (m hd 3))).2 ?_
  --> ⊢ Integrable (fun x => D4 a b c d x ^ 2) volume
  have := Integrable.fintype_prod (μ := fun _ => volume) (f := fun i y => ![a,b,c,d] i y^2) fun i => MemLp.integrable_sq (by fin_cases i <;> assumption)
  --> this : Integrable (fun x => ∏ i, ![a, b, c, d] i (x i) ^ 2) (Measure.pi fun x => volume)
  simp only [Fin.prod_univ_four, ← mul_pow] at this; /-> this : Integrable (fun x => (![a, b, c, d] 0 (x 0) * ![a, b, c, d] 1 (x 1) * ![a, b, c, d] 2 (x 2) * ![a, b, c, d] 3 (x 3)) ^ 2) (Measure.pi fun x => volume) -/ exact this
def dL (a b c d : L2 Space) := toL (D4 a b c d)
theorem dL_eq (ha : M2 a) (hb : M2 b) (hc : M2 c) (hd : M2 d) : dL (toL a) (toL b) (toL c) (toL d) =ᵐ[volume] D4 a b c d := by
  refine (toL_ae (D4_m (Lp.memLp _) (Lp.memLp _) (Lp.memLp _) (Lp.memLp _))).trans ?_
  --> ⊢ D4 ↑↑(toL a) ↑↑(toL b) ↑↑(toL c) ↑↑(toL d) =ᵐ[volume] D4 a b c d
  filter_upwards [ae_particle (N := 4) (toL_ae ha) 0, ae_particle (N := 4) (toL_ae hb) 1, ae_particle (N := 4) (toL_ae hc) 2, ae_particle (N := 4) (toL_ae hd) 3] with x p q r s
  --> x : Config 4;  p : ↑↑(toL a) (x 0) = a (x 0);  q : ↑↑(toL b) (x 1) = b (x 1)
  --> r : ↑↑(toL c) (x 2) = c (x 2);  s : ↑↑(toL d) (x 3) = d (x 3)
  --> ⊢ D4 (↑↑(toL a)) (↑↑(toL b)) (↑↑(toL c)) (↑↑(toL d)) x = D4 a b c d x
  simp only [D4, p, q, r, s]
theorem dL_in (a b c d a' b' c' d') : ⟪dL a b c d,dL a' b' c' d'⟫ = ⟪a,a'⟫*⟪b,b'⟫*⟪c,c'⟫*⟪d,d'⟫ := by
  rw [dL, dL, toL_in, D4_int]; /-> ⊢ (((∫ (y : Space), ↑↑a y * ↑↑a' y) * ∫ (y : Space), ↑↑b y * ↑↑b' y) * ∫ (y : Space), ↑↑c y * ↑↑c' y) * ∫ (y : Space), ↑↑d y * ↑↑d' y = … -/ simp only [in_eq]
  --> ⊢ MemLp (D4 ↑↑a ↑↑b ↑↑c ↑↑d) 2 volume
  all_goals apply D4_m <;> exact Lp.memLp _
def wL (a b c d : L2 Space) := (1/2:ℝ) • (dL a b c d-dL b a c d-(dL a b d c-dL b a d c))
theorem wL_in (a b c d a' b' c' d') : ⟪wL a b c d,wL a' b' c' d'⟫ = G2 a b a' b'*G2 c d c' d' := by
  simp only [wL, real_inner_smul_left, real_inner_smul_right, inner_sub_left, inner_sub_right, dL_in, G2]; ring
theorem dL_perm {ψ : Config 4 → ℝ} (a b c d) (h : MemLp ψ 2) (σ : Equiv.Perm (Fin 4)) : ⟪dL a b c d,toL ψ⟫ = ∫ x : Config 4, a (x (σ 0))*b (x (σ 1))*c (x (σ 2))*d (x (σ 3))*ψ (x ∘ σ) := by
  rw [dL, toL_in (by apply D4_m <;> exact Lp.memLp _) h, ← integral_relabel σ]; /-> ⊢ ∫ (x : Config 4), D4 (↑↑a) (↑↑b) (↑↑c) (↑↑d) (x ∘ ⇑σ) * ψ (x ∘ ⇑σ) = … -/ rfl
theorem dL_sw {ψ : Config 4 → ℝ} (h : MemLp ψ 2) (P : Pauli 2 ψ) (a b c d) : ⟪dL b a c d,toL ψ⟫ = -⟪dL a b c d,toL ψ⟫ ∧ ⟪dL a b d c,toL ψ⟫ = -⟪dL a b c d,toL ψ⟫ := by
  rw [dL_perm b a c d h (.swap 0 1), dL_perm a b d c h (.swap 2 3), dL_perm a b c d h 1, ← integral_neg]
  constructor <;> congr 1 <;> ext x <;> rw [P _ _ (by decide) (by decide)] <;> simp [Equiv.swap_apply_def, -mul_eq_mul_right_iff] <;> ring
theorem wL_p {ψ : Config 4 → ℝ} (h : MemLp ψ 2) (P : Pauli 2 ψ) (a b c d) : ⟪wL a b c d,toL ψ⟫ = 2*⟪dL a b c d,toL ψ⟫ := by
  simp only [wL, real_inner_smul_left, inner_sub_left]; /-> ⊢ 1 / 2 * (⟪dL a b c d, toL ψ⟫ - ⟪dL b a c d, toL ψ⟫ - (⟪dL a b d c, toL ψ⟫ - ⟪dL b a d c, toL ψ⟫)) = 2 * ⟪dL a b c d, toL ψ⟫ -/ linarith [(dL_sw h P a b c d).1, (dL_sw h P a b c d).2, (dL_sw h P a b d c).1]
theorem det_ae {f : Fin 4 → Space → ℝ} (h : ∀ j, M2 (f j)) : wL ((2:ℝ) • toL (f 0)) (toL (f 1)) (toL (f 2)) (toL (f 3)) =ᵐ[volume] determinant 2 f := by
  have sub {u v : L2 (Config 4)} {f g} (a : u =ᵐ[volume] f) (b : v =ᵐ[volume] g) := (Lp.coeFn_sub u v).trans (a.sub b)
  --> sub : ∀ {u v : ↥(L2 (Config 4))} {f g : Config 4 → ℝ}, ↑↑u =ᵐ[volume] f → ↑↑v =ᵐ[volume] g → ↑↑(u - v) =ᵐ[volume] f - g
  have e : wL ((2:ℝ) • toL (f 0)) (toL (f 1)) (toL (f 2)) (toL (f 3)) = (2:ℝ) • wL (toL (f 0)) (toL (f 1)) (toL (f 2)) (toL (f 3)) := by
    rw [← sub_eq_zero, ← inner_self_eq_zero (𝕜 := ℝ)]; simp only [inner_sub_left, inner_sub_right, real_inner_smul_left, real_inner_smul_right, wL_in, G2]; ring
  rw [e, wL, smul_smul, show (2:ℝ)*(1/2) = 1 by norm_num, one_smul]
  --> ⊢ ↑↑(dL (toL (f 0)) (toL (f 1)) (toL (f 2)) (toL (f 3)) - dL (toL (f 1)) (toL (f 0)) (toL (f 2)) (toL (f 3)) - (dL (toL (f 0)) (toL (f 1)) (toL (f 3)) (toL (f 2)) - dL (toL (f 1)) (toL (f 0)) (toL (f 3)) (toL (f 2)))) =ᵐ[volume] determinant 2 f
  have k (a b c d) := dL_eq (h a) (h b) (h c) (h d)
  --> k : ∀ (a b c d : Fin 4), ↑↑(dL (toL (f a)) (toL (f b)) (toL (f c)) (toL (f d))) =ᵐ[volume] D4 (f a) (f b) (f c) (f d)
  refine (sub (sub (k ..) (k ..)) (sub (k ..) (k ..))).trans (.of_forall fun x => ?_)
  --> x : Config 4
  --> ⊢ (D4 (f 0) (f 1) (f 2) (f 3) - D4 (f 1) (f 0) (f 2) (f 3) - (D4 (f 0) (f 1) (f 3) (f 2) - D4 (f 1) (f 0) (f 3) (f 2))) x = determinant 2 f x
  rw [determinant, Matrix.det_succ_row_zero]; simp [Fin.sum_univ_four, Matrix.det_fin_three, Fin.succAbove, D4]; /-> ⊢ f 0 (x 0) * f 1 (x 1) * f 2 (x 2) * f 3 (x 3) - f 1 (x 0) * f 0 (x 1) * f 2 (x 2) * f 3 (x 3) - (f 0 (x 0) * f 1 (x 1) * f 3 (x 2) * f 2 (x 3) - f 1 (x 0) * f 0 (x 1) * f 3 (x 2) * f 2 (x 3)) = f 0 (x 0) * (f 1 (x 1) * f 2 (x 2) * f 3 (x 3) - f 1 (x 1) * f 3 (x 2) * f 2 (x 3)) + -(f 1 (x 0) * (f 0 (x 1) * f 2 (x 2) * f 3 (x 3) - f 0 (x 1) * f 3 (x 2) * f 2 (x 3))) -/ ring
theorem weight_mem {o p : L2 Space} (h : ON o p) {ψ : Config 4 → ℝ} (m : MemLp ψ 2) {U : ℝ} (H : ∀ a b c d, ⟪wL a b c d,wL a b c d⟫ = 1 → |⟪wL a b c d,toL ψ⟫| ≤ U) :
    ⟪wL o p o p,toL ψ⟫^2 ≤ determinantWeight 2 ψ ∧ determinantWeight 2 ψ ≤ U^2 := by
  have k {u : L2 (Config 4)} {f} (e : u =ᵐ[volume] f) : ∫ x, f x^2 = ⟪u,u⟫ ∧ ∫ x, f x*ψ x = ⟪u,toL ψ⟫ := by
    simp only [in_eq, sq]; /-> ⊢ ∫ (x : Config 4), f x * f x = ∫ (x : Config 4), ↑↑u x * ↑↑u x ∧ ∫ (x : Config 4), f x * ψ x = ∫ (x : Config 4), ↑↑u x * ↑↑(toL ψ) x -/ exact ⟨integral_congr_ae (e.mul e).symm, integral_congr_ae (e.mul (toL_ae m)).symm⟩
  unfold determinantWeight
  --> ⊢ ⟪wL o p o p, toL ψ⟫ ^ 2 ≤ sSup {w | ∃ φ, (∀ (j : Fin 4), MemLp (φ j) 2 volume) ∧ ∫ (x : Fin 4 → Space), determinant 2 φ x ^ 2 = 1 ∧ w = (∫ (x : Fin 4 → Space), determinant 2 φ x * ψ x) ^ 2} ∧ sSup {w | ∃ φ, (∀ (j : Fin 4), MemLp (φ j) 2 volume) ∧ ∫ (x : Fin 4 → Space), determinant 2 φ x ^ 2 = 1 ∧ w = (∫ (x : Fin 4 → Space), determinant 2 φ x * ψ x) ^ 2} ≤ U ^ 2
  have su {S : Set ℝ} {v} (a : v ∈ S) (b : ∀ w ∈ S, w ≤ U^2) : v ≤ sSup S ∧ sSup S ≤ U^2 := ⟨le_csSup ⟨_, b⟩ a, csSup_le ⟨_, a⟩ b⟩
  apply su
  --> ⊢ ⟪wL o p o p, toL ψ⟫ ^ 2 ∈ …
  · let f (j : Fin 4) : Space → ℝ := (![(2:ℝ)⁻¹ • o, p, o, p] j : L2 Space)
    have e : wL o p o p =ᵐ[volume] determinant 2 f := by
      have := det_ae (f := f) fun _ => Lp.memLp _
      --> this : ↑↑(wL (2 • toL (f 0)) (toL (f 1)) (toL (f 2)) (toL (f 3))) =ᵐ[volume] determinant 2 f
      simp only [f, toL_coe] at this; /-> this : ↑↑(wL (2 • ![2⁻¹ • o, p, o, p] 0) (![2⁻¹ • o, p, o, p] 1) (![2⁻¹ • o, p, o, p] 2) (![2⁻¹ • o, p, o, p] 3)) =ᵐ[volume] determinant 2 fun j => ↑↑(![2⁻¹ • o, p, o, p] j) -/ simpa using this
    exact ⟨f, fun _ => Lp.memLp _, by rw [(k e).1, wL_in, G2, h.oo, h.pp, h.op]; ring, by rw [(k e).2]⟩
  --> ⊢ ∀ w ∈ …, w ≤ U ^ 2
  · rintro _ ⟨f, hf, n, rfl⟩
    --> f : Fin 4 → Space → ℝ;  hf : ∀ (j : Fin 4), MemLp (f j) 2 volume
    --> n : ∫ (x : Fin 4 → Space), determinant 2 f x ^ 2 = 1
    --> ⊢ (∫ (x : Fin 4 → Space), determinant 2 f x * ψ x) ^ 2 ≤ U ^ 2
    have e := k (det_ae hf)
    --> e : ∫ (x : Config 4), determinant 2 f x ^ 2 = ⟪wL (2 • toL (f 0)) (toL (f 1)) (toL (f 2)) (toL (f 3)), wL (2 • toL (f 0)) (toL (f 1)) (toL (f 2)) (toL (f 3))⟫ ∧ ∫ (x : Config 4), determinant 2 f x * ψ x = ⟪wL (2 • toL (f 0)) (toL (f 1)) (toL (f 2)) (toL (f 3)), toL ψ⟫
    rw [e.2, ← sq_abs]; gcongr; /-> ⊢ |⟪wL (2 • toL (f 0)) (toL (f 1)) (toL (f 2)) (toL (f 3)), toL ψ⟫| ≤ U -/ exact H _ _ _ _ (e.1 ▸ n)
end Ti
end
end

-- Module Sing
def Sing.Facts : Prop :=
  (((2 : ℕ) ≤ (Numerics.«zn»)) ∧ (((Numerics.«zn») ≤ (Numerics.«zb»)) ∧ (((Numerics.«zN») ≤ (Numerics.«eN»)) ∧ ((∀ «i» : ℕ, «i» < (Numerics.«zb») → (((0 : ℝ) < (Numerics.«zz» «i»)) ∧ (((0 : ℝ) < (Numerics.«zW» «i» «i»)) ∧ (∀ «p» : ℕ, «p» < (Numerics.«zb») → ((«p» < (max («i» + (1 : ℕ)) (Numerics.«zn»))) ∨ ((Numerics.«zU» «i» «p») = (0 : ℝ))))))) ∧ (∀ «j» : ℕ, «j» < (Numerics.«eN») → ((«j» < (Numerics.«zN»)) ∨ ((Numerics.«ec» (3 : ℕ) «j») = (0 : ℝ)))))))) ∧
  True
section
noncomputable section
open Finset QM QM.ECG Numerics Matrix Real
open scoped RealInnerProductSpace
namespace Ti
def g1 (b : ℝ) (y : Space) := exp (-b*‖y‖^2)
theorem g1_tr {b} (h : 0 < b) : Trial (g1 b) := by unfold g1; fun_prop (disch := assumption)
theorem g1_int {a b} (h : 0 < a) (g : 0 < b) : ∫ y, g1 a y*g1 b y = zo (a+b) := by
  simp only [g1, ← exp_add, ← add_mul, ← neg_add]
  --> ⊢ ∫ (y : Space), rexp (-(a + b) * ‖y‖ ^ 2) = zo (a + b)
  rw [GaussianFourier.integral_rexp_neg_mul_sq_norm (by positivity), rpow_div_two_eq_sqrt _ (by positivity)]; /-> ⊢ √(π / (a + b)) ^ ↑(Module.finrank ℝ Space) = zo (a + b) -/ simp [zo]
theorem g1_in {a b} (h : 0 < a) (g : 0 < b) : ⟪toL (g1 a),toL (g1 b)⟫ = zo (a+b) := by rw [toL_in (g1_tr h).memLp (g1_tr g).memLp, g1_int h g]
theorem sum_toL {X ι} [MeasureSpace X] {s : Finset ι} (c : ι → ℝ) {u : ι → X → ℝ} (h : ∀ i ∈ s, MemLp (u i) 2) : toL (fun x => ∑ i ∈ s, c i*u i x) = ∑ i ∈ s, c i • toL (u i) := by
  classical
  induction s using Finset.induction with
  --> h : ∀ i ∈ ∅, MemLp (u i) 2 volume  ⊢ (toL fun x => ∑ i ∈ ∅, c i * u i x) = ∑ i ∈ ∅, c i • toL (u i)
  | empty => simpa using toL_lin (X := X) (e := fun _ => 0) MemLp.zero MemLp.zero 0 0 (by simp)
  | insert a s n ih =>
    --> a : ι;  n : a ∉ s
    --> ih : (∀ i ∈ s, MemLp (u i) 2 volume) → (toL fun x => ∑ i ∈ s, c i * u i x) = ∑ i ∈ s, c i • toL (u i)
    --> h : ∀ i ∈ insert a s, MemLp (u i) 2 volume
    --> ⊢ (toL fun x => ∑ i ∈ insert a s, c i * u i x) = ∑ i ∈ insert a s, c i • toL (u i)
    rw [forall_mem_insert] at h
    --> h : MemLp (u a) 2 volume ∧ ∀ x ∈ s, MemLp (u x) 2 volume
    rw [sum_insert n, ← ih h.2, toL_lin h.1 (memLp_finset_sum s fun i hi => (h.2 i hi).const_mul (c i)) (c a) 1 (by simp [n]), one_smul]
def zorb := combine zb (fun p => g1 (zz p)) zU
def oL (n : ℕ) := toL (zorb n)
theorem zA_eq (j s) : zA j s = eliminate (ea j) s := by
  induction s with
  --> ⊢ zA j 0 = eliminate (ea j) 0
  | zero => ext k l; rw [zA]; /-> k l : ℕ  ⊢ (if 0 = 0 then ea j k l else qm_eliminate (0 - 1) k l (zA j (0 - 1) k l) (zA j (0 - 1) k (0 - 1)) (zA j (0 - 1) (0 - 1) l) (zA j (0 - 1) (0 - 1) (0 - 1))) = eliminate (ea j) 0 k l -/ rfl
  --> n : ℕ;  h : zA j n = eliminate (ea j) n  ⊢ zA j (n + 1) = eliminate (ea j) (n + 1)
  | succ n h => ext k l; rw [zA]; /-> k l : ℕ  ⊢ (if n + 1 = 0 then ea j k l else qm_eliminate (n + 1 - 1) k l (zA j (n + 1 - 1) k l) (zA j (n + 1 - 1) k (n + 1 - 1)) (zA j (n + 1 - 1) (n + 1 - 1) l) (zA j (n + 1 - 1) (n + 1 - 1) (n + 1 - 1))) = eliminate (ea j) (n + 1) k l -/ simp [h, eliminate]
theorem marg {C : M4} (h : C.PosDef) {d β : ℝ} (hd : (C.submatrix Fin.succ Fin.succ).det = d) (e : d ≠ 0 → C.det = β*d) :
    0 < β ∧ ∀ f : Space → ℝ, ∫ x : Cf, f (x 0)*gauss C 0 x = √(π^3/d)^3*∫ y, f y*g1 β y := by
  have d0 : 0 < d := hd ▸ (h.submatrix (Fin.succ_injective _)).det_pos
  have e := e d0.ne'
  --> e : det C = β * d
  have b0 : 0 < β := pos_of_mul_pos_left (e ▸ h.det_pos) d0.le
  refine ⟨b0, fun f => ?_⟩
  --> f : Space → ℝ
  have c : cov C⁻¹ (Pi.single 0 1) (Pi.single 0 1) = β⁻¹ := by
    rw [cov_eq]; simp [Matrix.inv_def, adjugate_fin_succ_eq_det_submatrix, hd, e]; /-> ⊢ d⁻¹ * β⁻¹ * d = β⁻¹ -/ field_simp
  have := avg_comp_combo h.inv (u := Pi.single 0 1) (by simp) 0 f
  --> this : (avg C⁻¹ 0 fun x => f (combo (Pi.single 0 1) x)) = (∫ (y : Space), f y * rexp (-(cov C⁻¹ (Pi.single 0 1) (Pi.single 0 1))⁻¹ * ‖y - combo (Pi.single 0 1) 0‖ ^ 2)) / √(π * cov C⁻¹ (Pi.single 0 1) (Pi.single 0 1)) ^ 3
  simp only [(combo_single 0 0 _).1, c, inv_inv, Pi.zero_apply, sub_zero] at this
  --> this : (avg C⁻¹ 0 fun x => f (x 0)) = (∫ (y : Space), f y * rexp (-β * ‖y‖ ^ 2)) / √(π * β⁻¹) ^ 3
  rw [int_avg h, this, e, show π^4/(β*d) = π^3/d*(π*β⁻¹) by ring, sqrt_mul (by positivity), mul_pow]; unfold g1; /-> ⊢ √(π ^ 3 / d) ^ 3 * √(π * β⁻¹) ^ 3 * ((∫ (y : Space), f y * rexp (-β * ‖y‖ ^ 2)) / √(π * β⁻¹) ^ 3) = √(π ^ 3 / d) ^ 3 * ∫ (y : Space), f y * rexp (-β * ‖y‖ ^ 2) -/ rw [mul_assoc, mul_div_cancel₀ _ (by positivity)]
def sv (t j : ℕ) : L2 Space := ∑ v ∈ range 4, ∑ a ∈ range zn, ∑ b ∈ range zn, ∑ c ∈ range zn, (zT t a b c*zam j v a b c) • toL (g1 (zbe j v a b c))
theorem proj_b {E} [NormedAddCommGroup E] [InnerProductSpace ℝ E] {o : ℕ → E} {n} (h : ∀ i < n, ∀ j < n, ⟪o i,o j⟫ = if i = j then 1 else 0) (g : E) :
    ‖g-∑ i ∈ range n, ⟪o i,g⟫ • o i‖^2 = ⟪g,g⟫-∑ i ∈ range n, ⟪o i,g⟫^2 := by
  have e (i) (hi : i ∈ range n) : ⟪o i,∑ i ∈ range n, ⟪o i,g⟫ • o i⟫ = ⟪o i,g⟫ := by
    rw [inner_sum, sum_congr rfl fun j hj => by rw [inner_smul_right, h i (mem_range.1 hi) j (mem_range.1 hj)]]; /-> ⊢ (∑ j ∈ range n, ⟪o j, g⟫ * if i = j then 1 else 0) = ⟪o i, g⟫ -/ simp [mem_range.1 hi]
  rw [norm_sub_sq_real, ← real_inner_self_eq_norm_sq, ← real_inner_self_eq_norm_sq, real_inner_comm (∑ i ∈ range n, _) g, sum_inner, sum_inner]
  --> ⊢ ⟪g, g⟫ - 2 * ∑ i ∈ range n, ⟪⟪o i, g⟫ • o i, g⟫ + ∑ i ∈ range n, ⟪⟪o i, g⟫ • o i, ∑ i ∈ range n, ⟪o i, g⟫ • o i⟫ = …
  simp +contextual only [real_inner_smul_left, e, ← sq]; /-> ⊢ ⟪g, g⟫ - 2 * ∑ x ∈ range n, ⟪o x, g⟫ ^ 2 + ∑ x ∈ range n, ⟪o x, g⟫ ^ 2 = ⟪g, g⟫ - ∑ x ∈ range n, ⟪o x, g⟫ ^ 2 -/ ring
variable (A : Asm.Facts) (F : Sing.Facts) {j v a b c t n : ℕ}
include F
theorem zz_pos (h : a < zb) : 0 < zz a := (F.1.2.2.2.1 a h).1
theorem zz_pos' (h : a ∈ range zn) : 0 < zz a := zz_pos F ((mem_range.1 h).trans_le F.1.2.1)
theorem zorb_on : Orbitals zb zorb := orbitals_of_gramSchmidt (fun _ h => g1_tr (zz_pos F h)) (fun p q => zo (zz p+zz q)) zC zW
  (fun _ h _ g => g1_int (zz_pos F h) (zz_pos F g)) (fun _ _ _ _ => by rw [zW]) (fun _ _ => by rw [zU]) fun i h => (F.1.2.2.2.1 i h).2.1
theorem oL_on : ∀ i < zb, ∀ j < zb, ⟪oL i,oL j⟫ = if i = j then 1 else 0 := fun i h j g =>
  (toL_in ((zorb_on F).1 i h).memLp ((zorb_on F).1 j g).memLp).trans ((zorb_on F).2 i h j g)
theorem zb2 : 2 ≤ zb := F.1.1.trans F.1.2.1
theorem o_on : ON (oL 0) (oL 1) := by have := zb2 F; /-> this : 2 ≤ zb -/ constructor <;> rw [oL_on F _ (by omega) _ (by omega)] <;> rfl
theorem zorb_eq (h : n < zb) : zorb n = fun y => ∑ p ∈ range (max (n+1) zn), zU n p*g1 (zz p) y := funext fun y => by
  --> ⊢ zorb n y = ∑ p ∈ range (max (n + 1) zn), zU n p * g1 (zz p) y
  refine (sum_subset (range_mono (max_le h F.1.2.1)) fun p a b => ?_).symm
  --> p : ℕ;  a : p ∈ range zb;  b : p ∉ range (max n.succ zn)  ⊢ zU n p * (fun p => g1 (zz p)) p y = 0
  rw [((F.1.2.2.2.1 n h).2.2 p (mem_range.1 a)).resolve_left (mt mem_range.2 b), zero_mul]
theorem oL_g (h : n < zb) {β} (hb : 0 < β) : ⟪oL n,toL (g1 β)⟫ = ∑ p ∈ range (max (n+1) zn), zU n p*zo (zz p+β) := by
  have z {p} (g : p ∈ range (max (n+1) zn)) := zz_pos F ((mem_range.1 g).trans_le (max_le h F.1.2.1))
  --> z : ∀ {p : ℕ}, p ∈ range (max (n + 1) zn) → 0 < zz p
  rw [oL, zorb_eq F h, sum_toL _ fun _ g => (g1_tr (z g)).memLp, sum_inner]; congr! 1 with p g; /-> p : ℕ;  g : p ∈ range (max (n + 1) zn)  ⊢ ⟪zU n p • toL (g1 (zz p)), toL (g1 β)⟫ = zU n p * zo (zz p + β) -/ rw [real_inner_smul_left, g1_in (z g) hb]
include A
theorem prim (hj : j < eN) (v : Fin 4) (ha : a ∈ range zn) (hb : b ∈ range zn) (hc : c ∈ range zn) : 0 < zbe j v a b c ∧
    ∀ f : Space → ℝ, ∫ x, D4 f (g1 (zz a)) (g1 (zz b)) (g1 (zz c)) x*RR (am j) 0 1 (x ∘ kl v) = zam j v a b c*∫ y, f y*g1 (zbe j v a b c) y := by
  have p := am_pd A hj
  --> p : PosDef (am j)
  have kv : ∀ v k : Fin 4, ((kl v).symm k).1 = zx v k := by decide +kernel
  have e : square 4 (zM j v a b c) = (am j)⁻¹.submatrix (kl v).symm (kl v).symm+diagonal ![0,zz a,zz b,zz c] := by
    rw [am, inv_square p, ← zA_eq]; ext k l; simp only [square, Matrix.add_apply, submatrix_apply, of_apply, kv]
    --> k l : Fin 4
    --> ⊢ zM j (↑v) a b c ↑k ↑l = zA j 4 (zx ↑v ↑k) (zx ↑v ↑l) + diagonal ![0, zz a, zz b, zz c] k l
    fin_cases k <;> fin_cases l <;> simp [zM]
  have P : (square 4 (zM j v a b c)).PosDef := e ▸ (p.inv.submatrix (kl v).symm.injective).add_posSemidef (.diagonal fun i => by
    --> i : Fin 4  ⊢ 0 i ≤ ![0, zz a, zz b, zz c] i
    fin_cases i; /-> ⊢ 0 ((fun i => i) ⟨0, ⋯⟩) ≤ ![0, zz a, zz b, zz c] ((fun i => i) ⟨0, ⋯⟩) -/ exacts [le_rfl, (zz_pos' F ha).le, (zz_pos' F hb).le, (zz_pos' F hc).le])
  obtain ⟨b0, m⟩ := marg P (d := zd j v a b c 1 2 3) (β := zbe j v a b c) (by simp [det_fin_three, square, zd]; ring) fun h => by
    --> h : zd j (↑v) a b c 1 2 3 ≠ 0
    --> ⊢ (square 4 (zM j (↑v) a b c)).det = zbe j (↑v) a b c * zd j (↑v) a b c 1 2 3
    rw [zbe, sub_mul, div_mul_cancel₀ _ h, det_succ_row_zero]; simp [Fin.sum_univ_four, det_fin_three, Fin.succAbove, square, zd]; ring
  --> b0 : 0 < zbe j (↑v) a b c
  --> m : ∀ (f : Space → ℝ), ∫ (x : Cf), f (x 0) * gauss (square 4 (zM j (↑v) a b c)) 0 x = √(π ^ 3 / zd j (↑v) a b c 1 2 3) ^ 3 * ∫ (y : Space), f y * g1 (zbe j (↑v) a b c) y
  refine ⟨b0, fun f => ?_⟩
  --> f : Space → ℝ
  rw [zam, div_mul_eq_mul_div, ← m, ← integral_div, show znn j = nn (am j) by simp only [znn, nn, am, det_square p, zA_eq]]; congr 1; ext x
  --> x : Config 4  ⊢ … = f (x 0) * gauss (square 4 (zM j (↑v) a b c)) 0 x / nn (am j)
  have := gauss_comp_perm (A := (am j)⁻¹) (kl v).symm 0 x
  --> this : gauss (am j)⁻¹ 0 (x ∘ ⇑(Equiv.symm (kl v)).symm) = gauss ((am j)⁻¹.submatrix ⇑(Equiv.symm (kl v)) ⇑(Equiv.symm (kl v))) (0 ∘ ⇑(Equiv.symm (kl v))) x
  rw [Equiv.symm_symm] at this
  --> this : gauss (am j)⁻¹ 0 (x ∘ ⇑(kl v)) = …
  simp only [RR_01, this, e, show (0 : Cf) ∘ (kl v).symm = 0 from rfl]
  --> ⊢ … * ((nn (am j))⁻¹ * gauss ((am j)⁻¹.submatrix ⇑(Equiv.symm (kl v)) ⇑(Equiv.symm (kl v))) 0 x) = f (x 0) * gauss (submatrix (am j)⁻¹ ⇑(Equiv.symm (kl v)) ⇑(Equiv.symm (kl v)) + diagonal ![0, zz a, zz b, zz c]) 0 x / nn (am j)
  simp only [gauss_eq, add_bil, neg_add, exp_add, sub_zero]
  --> ⊢ … * ((nn (am j))⁻¹ * rexp (-bil … x x)) = f (x 0) * (rexp (-bil (submatrix (am j)⁻¹ ⇑(Equiv.symm (kl v)) ⇑(Equiv.symm (kl v))) x x) * rexp (-bil (diagonal ![0, zz a, zz b, zz c]) x x)) / nn (am j)
  generalize bil (submatrix _ _ _) x x = z
  --> z : ℝ  ⊢ … * ((nn (am j))⁻¹ * rexp (-z)) = f (x 0) * (rexp (-z) * …) / nn (am j)
  simp [bil, diagonal_apply, Fin.sum_univ_four, D4, g1, exp_add]; /-> ⊢ f (x 0) * rexp (-(zz a * ‖x 1‖ ^ 2)) * rexp (-(zz b * ‖x 2‖ ^ 2)) * rexp (-(zz c * ‖x 3‖ ^ 2)) * ((nn (am j))⁻¹ * rexp (-z)) = f (x 0) * (rexp (-z) * (rexp (-(zz c * ‖x 3‖ ^ 2)) * (rexp (-(zz b * ‖x 2‖ ^ 2)) * rexp (-(zz a * ‖x 1‖ ^ 2))))) / nn (am j) -/ ring
theorem zbe_pos (hj : j < eN) (hv : v ∈ range 4) (ha : a ∈ range zn) (hb : b ∈ range zn) (hc : c ∈ range zn) : 0 < zbe j v a b c := (prim A F hj ⟨v, mem_range.1 hv⟩ ha hb hc).1
theorem sv_eq (hj : j < eN) (ht : t < 2) (k : L2 Space) : ⟪dL k (oL (1-t)) (oL t) (oL (1-t)),toL (bb j)⟫ = ⟪k,sv t j⟫ := by
  have z2 := F.1.1; have z3 := zb2 F
  --> z2 : 2 ≤ zn;  z3 : 2 ≤ zb
  have m {t} (h : t < 2) : M2 (zorb t) := ((zorb_on F).1 t (by omega)).memLp
  have ze {t} (h : t < 2) := zorb_eq F (n := t) (by omega)
  --> ze : ∀ {t : ℕ}, t < 2 → zorb t = fun y => ∑ p ∈ range (max (t + 1) zn), zU t p * g1 (zz p) y
  have mx {t} (h : t < 2) : max (t+1) zn = zn := by omega
  have hu : 1-t < 2 := by omega
  have mk : M2 k := Lp.memLp k
  have mg (σ : Equiv.Perm (Fin 4)) : MemLp (fun x : Cf => RR (am j) 0 1 (x ∘ σ)) 2 := ((RR_trial (am_pd A hj)).comp (.perm σ)).memLp
  have e := dL_eq mk (m hu) (m ht) (m hu); rw [toL_coe] at e
  --> e : ↑↑(dL k (toL (zorb (1 - t))) (toL (zorb t)) (toL (zorb (1 - t)))) =ᵐ[volume] D4 (↑↑k) (zorb (1 - t)) (zorb t) (zorb (1 - t))
  rw [in_eq]; refine (integral_congr_ae (e.mul (toL_ae (bb_tr A hj).memLp))).trans ?_
  --> ⊢ ∫ (a : Config 4), (D4 (↑↑k) (zorb (1 - t)) (zorb t) (zorb (1 - t)) * bb j) a = ⟪k, sv t j⟫
  simp only [Pi.mul_apply, bb, Y, mul_sum, mul_left_comm (D4 _ _ _ _ _)]
  --> ⊢ ∫ (a : Config 4), ∑ x, ↑(ys x) * (D4 (↑↑k) (zorb (1 - t)) (zorb t) (zorb (1 - t)) a * RR (am j) 0 1 (a ∘ ⇑(sp x))) = ⟪k, sv t j⟫
  rw [integral_finsetSum _ fun q _ => by exact ((D4_m mk (m hu) (m ht) (m hu)).integrable_mul (mg _)).const_mul _, Fintype.sum_prod_type_right, sv, inner_sum, sum_range]
  --> ⊢ ∑ y, ∑ x, ∫ (a : Config 4), ↑(ys (x, y)) * (… * RR (am j) 0 1 (a ∘ ⇑(sp (x, y)))) = ∑ i, ⟪k, ∑ a ∈ range zn, ∑ b ∈ range zn, ∑ c ∈ range zn, (zT t a b c * zam j (↑i) a b c) • toL (g1 (zbe j (↑i) a b c))⟫
  refine sum_congr rfl fun v _ => ?_
  --> v : Fin 4;  x✝ : v ∈ univ
  --> ⊢ ∑ x, ∫ (a : Config 4), ↑(ys (x, v)) * (… * RR (am j) 0 1 (a ∘ ⇑(sp (x, v)))) = ⟪k, ∑ a ∈ range zn, ∑ b ∈ range zn, ∑ c ∈ range zn, (zT t a b c * zam j (↑v) a b c) • toL (g1 (zbe j (↑v) a b c))⟫
  have J {p q r} (hp : p < 2) (hq : q < 2) (hr : r < 2) : ∫ x, D4 k (zorb p) (zorb q) (zorb r) x*RR (am j) 0 1 (x ∘ kl v) =
      ∑ a ∈ range zn, ∑ b ∈ range zn, ∑ c ∈ range zn, zU p a*zU q b*zU r c*(zam j v a b c*⟪k,toL (g1 (zbe j v a b c))⟫) := by
    trans ∫ x, ∑ a ∈ range zn ×ˢ range zn ×ˢ range zn, zU p a.1*zU q a.2.1*zU r a.2.2*(D4 k (g1 (zz a.1)) (g1 (zz a.2.1)) (g1 (zz a.2.2)) x*RR (am j) 0 1 (x ∘ kl v))
    --> ⊢ … = ∫ (x : Config 4), ∑ a ∈ range zn ×ˢ range zn ×ˢ range zn, zU p a.1 * zU q a.2.1 * zU r a.2.2 * (D4 (↑↑k) (g1 (zz a.1)) (g1 (zz a.2.1)) (g1 (zz a.2.2)) x * RR (am j) 0 1 (x ∘ ⇑(kl v)))
    · congr 1; ext x; simp only [D4, ze hp, ze hq, ze hr, mx hp, mx hq, mx hr, sum_product, mul_assoc, sum_mul]; simp only [mul_sum]; congr! 3; /-> x : Config 4;  a✝² : x✝² ∈ range zn;  a✝¹ : x✝¹ ∈ range zn;  a✝ : x✝ ∈ range zn  ⊢ ↑↑k (x 0) * (zU p x✝² * (g1 (zz x✝²) (x 1) * (zU q x✝¹ * (g1 (zz x✝¹) (x 2) * (zU r x✝ * (g1 (zz x✝) (x 3) * RR (am j) 0 1 (x ∘ ⇑(kl v)))))))) = zU p x✝² * (zU q x✝¹ * (zU r x✝ * (↑↑k (x 0) * (g1 (zz x✝²) (x 1) * (g1 (zz x✝¹) (x 2) * (g1 (zz x✝) (x 3) * RR (am j) 0 1 (x ∘ ⇑(kl v)))))))) -/ ring
    --> ⊢ ∫ (x : Config 4), ∑ a ∈ range zn ×ˢ range zn ×ˢ range zn, zU p a.1 * zU q a.2.1 * zU r a.2.2 * (D4 (↑↑k) (g1 (zz a.1)) (g1 (zz a.2.1)) (g1 (zz a.2.2)) x * RR (am j) 0 1 (x ∘ ⇑(kl v))) = …
    rw [integral_finsetSum _ fun a h => by
      --> a : ℕ × ℕ × ℕ;  h : a ∈ range zn ×ˢ range zn ×ˢ range zn  ⊢ Integrable (fun x => …) volume
      simp only [mem_product] at h
      --> h : a.1 ∈ range zn ∧ a.2.1 ∈ range zn ∧ a.2.2 ∈ range zn
      exact ((D4_m mk (g1_tr (zz_pos' F h.1)).memLp (g1_tr (zz_pos' F h.2.1)).memLp (g1_tr (zz_pos' F h.2.2)).memLp).integrable_mul (mg _)).const_mul _]
    --> ⊢ ∑ i ∈ range zn ×ˢ range zn ×ˢ range zn, ∫ (a : Config 4), zU p i.1 * zU q i.2.1 * zU r i.2.2 * (D4 (↑↑k) (g1 (zz i.1)) (g1 (zz i.2.1)) (g1 (zz i.2.2)) a * RR (am j) 0 1 (a ∘ ⇑(kl v))) = …
    simp only [sum_product]; congr! 3 with a ha b hb c hc
    --> a : ℕ;  ha : a ∈ range zn;  b : ℕ;  hb : b ∈ range zn;  c : ℕ;  hc : c ∈ range zn
    --> ⊢ ∫ (a_1 : Config 4), zU p a * zU q b * zU r c * (D4 (↑↑k) (g1 (zz a)) (g1 (zz b)) (g1 (zz c)) a_1 * RR (am j) 0 1 (a_1 ∘ ⇑(kl v))) = …
    obtain ⟨p, e⟩ := prim A F hj v ha hb hc
    --> hp : p✝ < 2;  p : 0 < zbe j (↑v) a b c
    --> e : ∀ (f : Space → ℝ), ∫ (x : Config 4), D4 f (g1 (zz a)) (g1 (zz b)) (g1 (zz c)) x * RR (am j) 0 1 (x ∘ ⇑(kl v)) = zam j (↑v) a b c * ∫ (y : Space), f y * g1 (zbe j (↑v) a b c) y
    --> ⊢ ∫ (a_1 : Config 4), zU p✝ a * zU q b * zU r c * … = zU p✝ a * zU q b * zU r c * …
    rw [integral_const_mul, e, ← toL_in mk (g1_tr p).memLp, toL_coe]
  have R (s : Fin 4) (a b c) (h : ∀ x : Cf, D4 k (zorb (1-t)) (zorb t) (zorb (1-t)) x = D4 k a b c (x ∘ s3 s)) :
      ∫ x, D4 k (zorb (1-t)) (zorb t) (zorb (1-t)) x*RR (am j) 0 1 (x ∘ sp (s,v)) = ∫ x, D4 k a b c x*RR (am j) 0 1 (x ∘ kl v) := by
    simp only [h]; /-> ⊢ ∫ (x : Config 4), D4 (↑↑k) a b c (x ∘ ⇑(s3 s)) * RR (am j) 0 1 (x ∘ ⇑(sp (s, v))) = … -/ exact integral_relabel (s3 s) fun x => D4 k a b c x*RR (am j) 0 1 (x ∘ kl v)
  simp only [Fin.sum_univ_four, integral_const_mul]
  rw [R 0 (zorb (1-t)) (zorb t) (zorb (1-t)), R 1 (zorb (1-t)) (zorb t) (zorb (1-t)), R 2 (zorb (1-t)) (zorb (1-t)) (zorb t), R 3 (zorb t) (zorb (1-t)) (zorb (1-t)),
    J hu ht hu, J hu hu ht, J ht hu hu]
  · simp only [inner_sum, mul_sum, ← sum_add_distrib, inner_smul_right]; congr! 3; simp [ys, zT]; /-> a✝² : x✝² ∈ range zn;  a✝¹ : x✝¹ ∈ range zn;  a✝ : x✝ ∈ range zn  ⊢ (long) -/ ring
  --> ⊢ ∀ (x : Cf), D4 (↑↑k) (zorb (1 - t)) (zorb t) (zorb (1 - t)) x = D4 (↑↑k) (zorb t) (zorb (1 - t)) (zorb (1 - t)) (x ∘ ⇑(s3 3))
  all_goals (intro x; simp [D4, s3, Equiv.swap_apply_def, -mul_eq_mul_right_iff, -mul_eq_mul_left_iff] <;> ring)
theorem wv_sv (ht : t < 2) (k : L2 Space) (c) : ⟪dL k (oL (1-t)) (oL t) (oL (1-t)),toL (wv c)⟫ = ∑ j ∈ range eN, c j*⟪k,sv t j⟫ := by
  unfold wv; rw [sum_toL _ fun _ h => (bb_tr A (mem_range.1 h)).memLp, inner_sum]; congr! 1 with j h; /-> j : ℕ;  h : j ∈ range eN  ⊢ ⟪dL k (oL (1 - t)) (oL t) (oL (1 - t)), c j • toL (bb j)⟫ = c j * ⟪k, sv t j⟫ -/ rw [inner_smul_right, sv_eq A F (mem_range.1 h) ht]
theorem o_sv (hj : j < eN) (h : n < zb) (t) : ⟪oL n,sv t j⟫ = ∑ p ∈ range (max (n+1) zn), zU n p*zG t j p := by
  simp only [sv, zG, inner_sum, mul_sum]
  --> ⊢ ∑ x ∈ range 4, ∑ x_1 ∈ range zn, ∑ x_2 ∈ range zn, ∑ i ∈ range zn, ⟪oL n, (zT t x_1 x_2 i * zam j x x_1 x_2 i) • toL (g1 (zbe j x x_1 x_2 i))⟫ = ∑ p ∈ range (max (n + 1) zn), ∑ x ∈ range 4, ∑ x_1 ∈ range zn, ∑ x_2 ∈ range zn, ∑ i ∈ range zn, zU n p * (zT t x_1 x_2 i * zam j x x_1 x_2 i * zo (zz p + zbe j x x_1 x_2 i))
  symm; iterate 4 (rw [sum_comm]; refine sum_congr rfl fun _ _ => ?_)
  --> x✝⁶ : x✝⁷ ∈ range 4;  x✝⁴ : x✝⁵ ∈ range zn;  x✝² : x✝³ ∈ range zn;  x✝ : x✝¹ ∈ range zn
  --> ⊢ ∑ x ∈ range (max (n + 1) zn), zU n x * (zT t x✝⁵ x✝³ x✝¹ * zam j x✝⁷ x✝⁵ x✝³ x✝¹ * zo (zz x + zbe j x✝⁷ x✝⁵ x✝³ x✝¹)) = ⟪oL n, (zT t x✝⁵ x✝³ x✝¹ * zam j x✝⁷ x✝⁵ x✝³ x✝¹) • toL (g1 (zbe j x✝⁷ x✝⁵ x✝³ x✝¹))⟫
  rw [inner_smul_right, oL_g F h (zbe_pos A F hj ‹_› ‹_› ‹_› ‹_›), mul_sum]; congr! 1; /-> x✝⁷ : x✝⁸ ∈ range 4;  x✝⁵ : x✝⁶ ∈ range zn;  x✝³ : x✝⁴ ∈ range zn;  x✝¹ : x✝² ∈ range zn;  a✝ : x✝ ∈ range (max (n + 1) zn)  ⊢ zU n x✝ * (zT t x✝⁶ x✝⁴ x✝² * zam j x✝⁸ x✝⁶ x✝⁴ x✝² * zo (zz x✝ + zbe j x✝⁸ x✝⁶ x✝⁴ x✝²)) = zT t x✝⁶ x✝⁴ x✝² * zam j x✝⁸ x✝⁶ x✝⁴ x✝² * (zU n x✝ * zo (zz x✝ + zbe j x✝⁸ x✝⁶ x✝⁴ x✝²)) -/ ring
def DL := wL (oL 0) (oL 1) (oL 0) (oL 1)
theorem DL_wv (k) : ⟪DL,toL (wv (ec k))⟫ = zD k := by
  rw [DL, wL_p (wv_tr A _).memLp (wv_pauli _), zD]; erw [wv_sv A F two_pos]; congr! 3 with j h
  --> j : ℕ;  h : j ∈ range eN  ⊢ ⟪oL 0, sv 0 j⟫ = zDj j
  rw [o_sv A F (mem_range.1 h) (by have := zb2 F; omega), max_eq_right (by have := F.1.1; omega)]; /-> ⊢ ∑ p ∈ range zn, zU 0 p * zG 0 j p = zDj j -/ rfl
theorem single (ht : t < 2) {k} (hk : Pe (oL 0) (oL 1) k) : |2*⟪dL k (oL (1-t)) (oL t) (oL (1-t)),toL (wv (ec 3))⟫| ≤ zs t*‖k‖ := by
  rw [wv_sv A F ht, ← sum_subset (range_mono F.1.2.2.1) fun j a b => by rw [(F.1.2.2.2.2 j (mem_range.1 a)).resolve_left (mt mem_range.2 b), zero_mul]]
  --> ⊢ |2 * ∑ x ∈ range zN, ec 3 x * ⟪k, sv t x⟫| ≤ zs t * ‖k‖
  have lt {j} (h : j ∈ range zN) := (mem_range.1 h).trans_le F.1.2.2.1
  --> lt : ∀ {j : ℕ}, j ∈ range zN → j < eN
  obtain ⟨k', e⟩ : ∃ k', k' = k-∑ i ∈ range zb, ⟪oL i,k⟫ • oL i := ⟨_, rfl⟩
  have G {β} (h : 0 < β) : |⟪k',toL (g1 β)⟫| ≤ zre β*‖k‖ := by
    have : ⟪k',toL (g1 β)⟫ = ⟪k,toL (g1 β)-∑ i ∈ range zb, ⟪oL i,toL (g1 β)⟫ • oL i⟫ := by
      simp only [e, inner_sub_left, inner_sub_right, inner_sum, sum_inner, real_inner_smul_left, inner_smul_right, real_inner_comm k (oL _), mul_comm]
    rw [this, mul_comm]; refine (abs_real_inner_le_norm _ _).trans_eq (congrArg _ ?_)
    --> ⊢ ‖toL (g1 β) - ∑ i ∈ range zb, ⟪oL i, toL (g1 β)⟫ • oL i‖ = zre β
    rw [← sqrt_sq (norm_nonneg _), proj_b (oL_on F), g1_in h h]; simp only [zre]; congr! 4 with n hn; /-> n : ℕ;  hn : n ∈ range zb  ⊢ ⟪oL n, toL (g1 β)⟫ = ∑ x ∈ range (max (n + 1) zn), zU n x * zo (zz x + β) -/ exact oL_g F (mem_range.1 hn) h
  have b1 : |∑ j ∈ range zN, ec 3 j*⟪k',sv t j⟫| ≤ zR*‖k‖ := by
    rw [zR, sum_mul]; refine (abs_sum_le_sum_abs _ _).trans (sum_le_sum fun j hj => ?_)
    --> j : ℕ;  hj : j ∈ range zN
    --> ⊢ |ec 3 j * ⟪k', sv t j⟫| ≤ (|ec 3 j| * ∑ v ∈ range 4, ∑ a ∈ range zn, ∑ b ∈ range zn, ∑ c ∈ range zn, max |zT 0 a b c * zam j v a b c| |zT 1 a b c * zam j v a b c| * zre (zbe j v a b c)) * ‖k‖
    rw [abs_mul, mul_assoc, sv]; gcongr
    --> ⊢ |⟪k', ∑ v ∈ range 4, ∑ a ∈ range zn, ∑ b ∈ range zn, ∑ c ∈ range zn, (zT t a b c * zam j v a b c) • toL (g1 (zbe j v a b c))⟫| ≤ (∑ v ∈ range 4, …) * ‖k‖
    iterate 4 (rw [inner_sum, sum_mul]; refine (abs_sum_le_sum_abs _ _).trans (sum_le_sum fun _ _ => ?_))
    --> x✝⁶ : x✝⁷ ∈ range 4;  x✝⁴ : x✝⁵ ∈ range zn;  x✝² : x✝³ ∈ range zn;  x✝ : x✝¹ ∈ range zn
    --> ⊢ |⟪k', (zT t x✝⁵ x✝³ x✝¹ * zam j x✝⁷ x✝⁵ x✝³ x✝¹) • toL (g1 (zbe j x✝⁷ x✝⁵ x✝³ x✝¹))⟫| ≤ max |zT 0 x✝⁵ x✝³ x✝¹ * zam j x✝⁷ x✝⁵ x✝³ x✝¹| |zT 1 x✝⁵ x✝³ x✝¹ * zam j x✝⁷ x✝⁵ x✝³ x✝¹| * zre (zbe j x✝⁷ x✝⁵ x✝³ x✝¹) * ‖k‖
    rw [inner_smul_right, abs_mul, mul_assoc (max _ _)]
    --> ⊢ |zT t x✝⁵ x✝³ x✝¹ * zam j x✝⁷ x✝⁵ x✝³ x✝¹| * |⟪k', toL (g1 (zbe j x✝⁷ x✝⁵ x✝³ x✝¹))⟫| ≤ … * (zre (zbe j x✝⁷ x✝⁵ x✝³ x✝¹) * ‖k‖)
    exact mul_le_mul (by interval_cases t; exacts [le_max_left _ _, le_max_right _ _]) (G (zbe_pos A F (lt hj) ‹_› ‹_› ‹_› ‹_›)) (abs_nonneg _) (by positivity)
  have sp : ∑ j ∈ range zN, ec 3 j*⟪k,sv t j⟫ = ∑ n ∈ range zb, zy t n*⟪oL n,k⟫+∑ j ∈ range zN, ec 3 j*⟪k',sv t j⟫ := by
    simp only [zy, sum_mul]; rw [sum_comm, ← sum_add_distrib]; congr! 1 with j hj
    --> j : ℕ;  hj : j ∈ range zN
    --> ⊢ ec 3 j * ⟪k, sv t j⟫ = ∑ x ∈ range zb, (ec 3 j * ∑ p ∈ range (max (x + 1) zn), zU x p * zGt t j p) * ⟪oL x, k⟫ + ec 3 j * ⟪k', sv t j⟫
    rw [e, inner_sub_left, mul_sub, sum_inner, mul_sum, ← sub_eq_iff_eq_add, sub_sub_cancel]; congr! 1 with n hn
    --> n : ℕ;  hn : n ∈ range zb
    --> ⊢ ec 3 j * ⟪⟪oL n, k⟫ • oL n, sv t j⟫ = (ec 3 j * ∑ p ∈ range (max (n + 1) zn), zU n p * zGt t j p) * ⟪oL n, k⟫
    rw [real_inner_smul_left, o_sv A F (lt hj) (mem_range.1 hn)]; simp only [zGt]; /-> ⊢ ec 3 j * (⟪oL n, k⟫ * ∑ p ∈ range (max (n + 1) zn), zU n p * zG t j p) = (ec 3 j * ∑ p ∈ range (max (n + 1) zn), zU n p * zG t j p) * ⟪oL n, k⟫ -/ ring
  have b2 : |∑ n ∈ range zb, zy t n*⟪oL n,k⟫| ≤ √(∑ n ∈ range zb, if n < 2 then 0 else zy t n^2)*‖k‖ := by
    have p : 0 ≤ ∑ n ∈ range zb, if n < 2 then 0 else zy t n^2 := by positivity
    refine abs_le_of_sq_le_sq ?_ (by positivity)
    --> ⊢ (∑ n ∈ range zb, zy t n * ⟪oL n, k⟫) ^ 2 ≤ (√(∑ n ∈ range zb, if n < 2 then 0 else zy t n ^ 2) * ‖k‖) ^ 2
    rw [mul_pow, sq_sqrt p, ← real_inner_self_eq_norm_sq]
    --> ⊢ (∑ n ∈ range zb, zy t n * ⟪oL n, k⟫) ^ 2 ≤ (∑ n ∈ range zb, if n < 2 then 0 else zy t n ^ 2) * ⟪k, k⟫
    refine le_trans (sum_sq_le_sum_mul_sum_of_sq_le_mul _ (fun _ _ => by positivity) (fun _ _ => sq_nonneg _) fun n _ => ?_) (mul_le_mul_of_nonneg_left (sub_nonneg.1 (proj_b (oL_on F) k ▸ sq_nonneg _)) p)
    --> n : ℕ;  x✝ : n ∈ range zb
    --> ⊢ (zy t n * ⟪oL n, k⟫) ^ 2 ≤ (if n < 2 then 0 else zy t n ^ 2) * ⟪oL n, k⟫ ^ 2
    split_ifs with h
    --> h : n < 2  ⊢ (zy t n * ⟪oL n, k⟫) ^ 2 ≤ 0 * ⟪oL n, k⟫ ^ 2
    · interval_cases n <;> simp [hk.1, hk.2]
    --> h : ¬n < 2  ⊢ (zy t n * ⟪oL n, k⟫) ^ 2 ≤ zy t n ^ 2 * ⟪oL n, k⟫ ^ 2
    · rw [mul_pow]
  rw [sp, abs_mul, abs_two, zs]; /-> ⊢ 2 * |∑ n ∈ range zb, zy t n * ⟪oL n, k⟫ + ∑ j ∈ range zN, ec 3 j * ⟪k', sv t j⟫| ≤ 2 * (√(∑ n ∈ range zb, if n < 2 then 0 else zy t n ^ 2) + zR) * ‖k‖ -/ linarith only [(abs_add_le _ _).trans (add_le_add b2 b1)]
theorem singles {s : ℝ} (h0 : zs 0 ≤ s) (h1 : zs 1 ≤ s) (k) (hk : Pe (oL 0) (oL 1) k) : let o := oL 0; let p := oL 1; let Φ := toL (wv (ec 3))
    |⟪wL k p o p,Φ⟫| ≤ s*‖k‖ ∧ |⟪wL o k o p,Φ⟫| ≤ s*‖k‖ ∧ |⟪wL o p k p,Φ⟫| ≤ s*‖k‖ ∧ |⟪wL o p o k,Φ⟫| ≤ s*‖k‖ := by
  have m := (wv_tr A (ec 3)).memLp; have P := wv_pauli (ec 3)
  --> m : MemLp (wv (ec 3)) 2 volume;  P : Pauli 2 (wv (ec 3))
  have fl (a b c d) : ⟪dL a b c d,toL (wv (ec 3))⟫ = ⟪dL c d a b,toL (wv (ec 3))⟫ := by
    rw [dL_perm a b c d m (kl 2), dL_perm c d a b m 1]; congr 1; ext x
    --> x : Config 4
    --> ⊢ ↑↑a (x ((kl 2) 0)) * ↑↑b (x ((kl 2) 1)) * ↑↑c (x ((kl 2) 2)) * ↑↑d (x ((kl 2) 3)) * wv (ec 3) (x ∘ ⇑(kl 2)) = ↑↑c (x (1 0)) * ↑↑d (x (1 1)) * ↑↑a (x (1 2)) * ↑↑b (x (1 3)) * wv (ec 3) (x ∘ ⇑1)
    rw [wv_perm _ _ 1 (by decide +kernel)]; simp [kl, Equiv.swap_apply_def, -mul_eq_mul_right_iff]; /-> ⊢ ↑↑a (x 2) * ↑↑b (x 3) * ↑↑c (x 0) * ↑↑d (x 1) * wv (ec 3) x = ↑↑c (x 0) * ↑↑d (x 1) * ↑↑a (x 2) * ↑↑b (x 3) * wv (ec 3) x -/ ring
  have a := (single A F two_pos hk).trans (mul_le_mul_of_nonneg_right h0 (norm_nonneg k))
  --> a : |2 * ⟪dL k (oL (1 - 0)) (oL 0) (oL (1 - 0)), toL (wv (ec 3))⟫| ≤ s * ‖k‖
  have b := (single A F one_lt_two hk).trans (mul_le_mul_of_nonneg_right h1 (norm_nonneg k))
  --> b : |2 * ⟪dL k (oL (1 - 1)) (oL 1) (oL (1 - 1)), toL (wv (ec 3))⟫| ≤ s * ‖k‖
  rw [(dL_sw m P ..).1, (dL_sw m P ..).2, neg_neg] at b
  --> b : |2 * ⟪dL (oL (1 - 1)) k (oL (1 - 1)) (oL 1), toL (wv (ec 3))⟫| ≤ s * ‖k‖
  simp only [wL_p m P]; /-> ⊢ |2 * ⟪dL k (oL 1) (oL 0) (oL 1), toL (wv (ec 3))⟫| ≤ s * ‖k‖ ∧ |2 * ⟪dL (oL 0) k (oL 0) (oL 1), toL (wv (ec 3))⟫| ≤ s * ‖k‖ ∧ |2 * ⟪dL (oL 0) (oL 1) k (oL 1), toL (wv (ec 3))⟫| ≤ s * ‖k‖ ∧ |2 * ⟪dL (oL 0) (oL 1) (oL 0) k, toL (wv (ec 3))⟫| ≤ s * ‖k‖ -/ exact ⟨a, b, by rw [fl]; exact a, by rw [fl]; /-> ⊢ |2 * ⟪dL (oL 0) k (oL 0) (oL 1), toL (wv (ec 3))⟫| ≤ s * ‖k‖ -/ exact b⟩
end Ti
end
end

-- Module Scal
section
namespace Ti
theorem qsm {a b c d : ℝ} (x y : ℝ) (ha : |a| ≤ d) (hb : |b| ≤ d) (hc : |c| ≤ d) : |x^2*a+2*x*y*b+y^2*c| ≤ 2*d*(x^2+y^2) := by
  have k {a} (h : |a| ≤ d) (x : ℝ) := And.intro (mul_le_mul_of_nonneg_left (abs_le.1 h).1 (sq_nonneg x)) (mul_le_mul_of_nonneg_left (abs_le.1 h).2 (sq_nonneg x))
  --> k : ∀ {a : ℝ}, |a| ≤ d → ∀ (x : ℝ), x ^ 2 * -d ≤ x ^ 2 * a ∧ x ^ 2 * a ≤ x ^ 2 * d
  rw [abs_le]; constructor
  --> ⊢ -(2 * d * (x ^ 2 + y ^ 2)) ≤ x ^ 2 * a + 2 * x * y * b + y ^ 2 * c
  · linarith [(k ha x).1, (k hc y).1, (k hb (x+y)).1, (k hb (x-y)).2]
  --> ⊢ x ^ 2 * a + 2 * x * y * b + y ^ 2 * c ≤ 2 * d * (x ^ 2 + y ^ 2)
  · linarith [(k ha x).2, (k hc y).2, (k hb (x+y)).2, (k hb (x-y)).1]
theorem abm {a b c d : ℝ} (h : |a| ≤ c) (g : |b| ≤ d) : -(c*d) ≤ a*b ∧ a*b ≤ c*d := abs_le.1 (abs_mul a b ▸ mul_le_mul h g (abs_nonneg _) ((abs_nonneg _).trans h))
theorem sqb {a c : ℝ} (h : -c ≤ a) (g : a ≤ c) : a^2 ≤ c^2 := sq_le_sq' h g
set_option maxHeartbeats 1000000 in
theorem scal {a b p w z η s00 s01 s11 q00 q01 q11 t0 t1 u0 u1 qq en Qe x y xe B σ : ℝ}
    (S0 : |s00-1| ≤ (1/20000000)/50) (S1 : |s01| ≤ (1/20000000)/50) (S2 : |s11-1| ≤ (1/20000000)/50) (T0 : |t0| ≤ (1/20000000)/2) (T1 : |t1-(456929281131/100000000000)| ≤ (1/20000000)/2)
    (Q0 : |q00| ≤ (1/20000000)/2) (Q1 : |q01| ≤ (1/20000000)/2) (Q2 : |q11-(456929281131/100000000000)| ≤ (1/20000000)/2) (η0 : 0 ≤ η)
    (U0 : |u0+η*p| ≤ (1/20000000)/2) (U1 : |u1+η*w| ≤ (1/20000000)/2) (UQ : qq+η ≤ (1/20000000)/2)
    (een : en = 1+2*a*p+2*b*w+(a^2*s00+2*a*b*s01+b^2*s11)) (eQ : Qe = qq+2*a*u0+2*b*u1+(a^2*q00+2*a*b*q01+b^2*q11))
    (ex : x = u0+a*q00+b*q01) (exe : xe = z+a*t0+b*t1) (ey : y = u1+a*q01+b*q11-xe) (eσ : σ^2 = 1-2*p^2+p^2*s00)
    (en0 : 0 ≤ en) (tri : a^2*s00+2*a*b*s01+b^2*s11 ≤ 2+2*en) (cx : xe^2 ≤ (2099127/100000)*en) (hw : w^2 ≤ 2)
    (cg : (w-(3942491596270931/18014398509481984)*z-p*(s01-(3942491596270931/18014398509481984)*t0))^2 ≤ (111103/25000000)*σ^2)
    (G1 : B+(24/5)*en ≤ Qe+(1/20000000)/2) (G2 : (2537/100)*en ≤ Qe+(1/20000000)/2) (hB : (151/200)*en ≤ B) (hJ : x^2+(1/8)*y^2 ≤ (13/125000)*B) :
    σ^2 ≤ (4064247/100000000)*(η+24*(1/20000000)) ∧ (1/8)*y^2+998/1000*η^2 ≤ (13/125000)*((8059/8000)*η+24*(1/20000000))+10*(1/20000000)*η ∧ |z| ≤ |y|+3/1000*η+5*(1/20000000) := by
  have sS := abs_le.1 (qsm a b S0 S1 S2); have sQ := abs_le.1 (qsm a b Q0 Q1 Q2)
  --> sS : -(2 * (1 / 20000000 / 50) * (a ^ 2 + b ^ 2)) ≤ a ^ 2 * (s00 - 1) + 2 * a * b * s01 + b ^ 2 * (s11 - 1) ∧ a ^ 2 * (s00 - 1) + 2 * a * b * s01 + b ^ 2 * (s11 - 1) ≤ 2 * (1 / 20000000 / 50) * (a ^ 2 + b ^ 2)
  --> sQ : -(2 * (1 / 20000000 / 2) * (a ^ 2 + b ^ 2)) ≤ a ^ 2 * q00 + 2 * a * b * q01 + b ^ 2 * (q11 - 456929281131 / 100000000000) ∧ a ^ 2 * q00 + 2 * a * b * q01 + b ^ 2 * (q11 - 456929281131 / 100000000000) ≤ 2 * (1 / 20000000 / 2) * (a ^ 2 + b ^ 2)
  have k1 : η+B+(a^2*q00+2*a*b*q01+b^2*q11)+(24/5)*en ≤ 2*a*x+2*b*(y+xe)+(1/20000000) := by rw [ey, ex]; /-> ⊢ … ≤ 2 * a * (u0 + a * q00 + b * q01) + 2 * b * (u1 + a * q01 + b * q11 - xe + xe) + 1 / 20000000 -/ linarith only [G1, eQ, UQ]
  have k2 : η+B ≤ 2*a*x+2*b*y+(1/20000000)*(1+a^2+b^2) := by linarith only [k1, sQ.1, cx, en0, sq_nonneg ((456929281131/100000000000)*b-xe)]
  have k3 : a^2+b^2 ≤ 21/10 := by linarith only [k2, η0, hJ, hB, tri, sS.1, sq_nonneg (x-2*(13/125000)*a), sq_nonneg ((1/8)*y-2*(13/125000)*b), sq_nonneg a, sq_nonneg b, en0]
  have η1 : η ≤ 1/200 := by linarith only [k2, k3, hJ, hB, en0, sq_nonneg (x-(13/125000)*a), sq_nonneg ((1/8)*y-(13/125000)*b), sq_nonneg a, sq_nonneg b]
  have B0 : 0 ≤ B := by linarith only [hB, en0]
  have A : |a| ≤ 3/2 := abs_le_of_sq_le_sq (by linarith only [k3, sq_nonneg b]) (by norm_num)
  have A' : |b| ≤ 3/2 := abs_le_of_sq_le_sq (by linarith only [k3, sq_nonneg a]) (by norm_num)
  have ps := abs_le.1 (qsm p 0 S0 S1 S2)
  --> ps : -(2 * (1 / 20000000 / 50) * (p ^ 2 + 0 ^ 2)) ≤ p ^ 2 * (s00 - 1) + 2 * p * 0 * s01 + 0 ^ 2 * (s11 - 1) ∧ p ^ 2 * (s00 - 1) + 2 * p * 0 * s01 + 0 ^ 2 * (s11 - 1) ≤ 2 * (1 / 20000000 / 50) * (p ^ 2 + 0 ^ 2)
  have p1 : p^2 ≤ 1+(1/20000000) := by linarith only [eσ, ps.2, sq_nonneg σ, sq_nonneg p]
  have P : |p| ≤ 3/2 := abs_le_of_sq_le_sq (by linarith only [p1]) (by norm_num)
  have hh : η^2 ≤ η/200 := by nlinarith only [η0, η1]
  have hp1 := mul_le_mul_of_nonneg_left p1 η0; have hp2 := mul_le_mul_of_nonneg_left p1 (sq_nonneg η)
  --> hp1 : η * p ^ 2 ≤ η * (1 + 1 / 20000000);  hp2 : η ^ 2 * p ^ 2 ≤ η ^ 2 * (1 + 1 / 20000000)
  have hw1 := mul_le_mul_of_nonneg_right η1 (sq_nonneg w); have hw2 := mul_le_mul_of_nonneg_right hh (sq_nonneg w)
  --> hw1 : η * w ^ 2 ≤ 1 / 200 * w ^ 2;  hw2 : η ^ 2 * w ^ 2 ≤ η / 200 * w ^ 2
  have Qb : Qe ≤ -η-2*η*(a*p+b*w)+(456929281131/100000000000)*b^2+6*(1/20000000) := by linarith only [eQ, UQ, (abm A U0).2, (abm A' U1).2, sQ.2, k3]
  have R1 : B+(24/5)*σ^2 ≤ 10011/10000*η+(1001751/10000)*w^2+8*(1/20000000) := by
    linarith only [G1, Qb, een, sS.1, k3, eσ, ps.2, p1, hh, hp1, hp2, hw1, hw2, η0, sq_nonneg w, sq_nonneg ((24/5)*a+((24/5)+η)*p), sq_nonneg (((24/5)-(456929281131/100000000000))*b+((24/5)+η)*w)]
  have R2 : (2537/100)*σ^2 ≤ 10003/10000*η+(1549309/50000)*w^2+10*(1/20000000) := by
    linarith only [G2, Qb, een, sS.1, k3, eσ, ps.2, p1, hh, hp1, hp2, hw1, hw2, η0, sq_nonneg w, sq_nonneg ((2537/100)*a+((2537/100)+η)*p), sq_nonneg (((2537/100)-(456929281131/100000000000))*b+((2537/100)+η)*w)]
  have Z : |z+y+η*w| ≤ 4*(1/20000000) := by
    rw [abs_le]; /-> ⊢ -(4 * (1 / 20000000)) ≤ z + y + η * w ∧ z + y + η * w ≤ 4 * (1 / 20000000) -/ constructor <;> linarith only [ey, exe, (abs_le.1 U1).1, (abs_le.1 U1).2, (abm A Q1).1, (abm A Q1).2, (abm A' Q2).1, (abm A' Q2).2, (abm A T0).1, (abm A T0).2, (abm A' T1).1, (abm A' T1).2]
  have X : |x+η*p| ≤ 4*(1/20000000) := by
    rw [abs_le]; /-> ⊢ -(4 * (1 / 20000000)) ≤ x + η * p ∧ x + η * p ≤ 4 * (1 / 20000000) -/ constructor <;> linarith only [ex, (abs_le.1 U0).1, (abs_le.1 U0).2, (abm A Q0).1, (abm A Q0).2, (abm A' Q1).1, (abm A' Q1).2]
  have z2 : z^2 ≤ 11/10*y^2+w^2/1000+400*(1/20000000)^2 := by
    linarith only [(abm Z Z).2, hw1, hw2, sq_nonneg w, sq_nonneg (y+10*(z+y)), sq_nonneg (z+y+2*η*w)]
  have c0 := abm (c := (1/20000000)) (d := (1/20000000)) (a := p*(s01-(3942491596270931/18014398509481984)*t0)) (b := p*(s01-(3942491596270931/18014398509481984)*t0))
  have c1 : |p*(s01-(3942491596270931/18014398509481984)*t0)| ≤ (1/20000000) := by rw [abs_le]; /-> ⊢ -(1 / 20000000) ≤ … ∧ p * (s01 - 3942491596270931 / 18014398509481984 * t0) ≤ 1 / 20000000 -/ constructor <;> linarith only [(abm P S1).1, (abm P S1).2, (abm P T0).1, (abm P T0).2]
  have c0 := (c0 c1 c1).2
  --> c0 : p * (s01 - 3942491596270931 / 18014398509481984 * t0) * (p * (s01 - 3942491596270931 / 18014398509481984 * t0)) ≤ 1 / 20000000 * (1 / 20000000)
  generalize p*(s01-(3942491596270931/18014398509481984)*t0) = c at cg c0
  --> c : ℝ;  cg : (w - 3942491596270931 / 18014398509481984 * z - c) ^ 2 ≤ 111103 / 25000000 * σ ^ 2
  --> c0 : c * c ≤ 1 / 20000000 * (1 / 20000000)
  have w2 : w^2 ≤ (2266501/100000000)*σ^2+(5622677/100000000000)*B+(1/20000000)/10000 := by
    linarith only [cg, c0, z2, hJ, B0, sq_nonneg x, sq_nonneg σ, sq_nonneg (4*(w-(3942491596270931/18014398509481984)*z-c)-((3942491596270931/18014398509481984)*z+c)), sq_nonneg ((3942491596270931/18014398509481984)*z-100*c), sq_nonneg z]
  have B1 : B ≤ (8059/8000)*η+9*(1/20000000) := by linarith only [R1, w2, sq_nonneg σ, η0]
  have q1 : σ^2 ≤ (4064247/100000000)*(η+24*(1/20000000)) := by linarith only [R2, w2, B1, η0]
  have p2 : 998/1000 ≤ p^2 := by linarith only [q1, η1, eσ, ps.1, p1]
  have X' := (abm (abs_of_nonneg η0).le (abs_le.2 (abm (c := 5/4) (abs_le_of_sq_le_sq (by linarith only [p1] : p^2 ≤ _) (by norm_num)) X))).2
  --> X' : η * (p * (x + η * p)) ≤ η * (5 / 4 * (4 * (1 / 20000000)))
  have J2 : (1/8)*y^2+998/1000*η^2 ≤ (13/125000)*((8059/8000)*η+24*(1/20000000))+10*(1/20000000)*η := by
    linarith only [hJ, B1, X', sq_nonneg (x+η*p), mul_le_mul_of_nonneg_left p2 (sq_nonneg η)]
  refine ⟨q1, J2, ?_⟩
  --> ⊢ |z| ≤ |y| + 3 / 1000 * η + 5 * (1 / 20000000)
  have η2 : η ≤ 1/1000 := by linarith only [J2, sq_nonneg y, sq_nonneg (η-1/1000)]
  have W := abm (abs_of_nonneg η0).le (abs_le_of_sq_le_sq (by linarith only [w2, q1, B1, η2] : w^2 ≤ (3/1000)^2) (by norm_num))
  --> W : -(η * (3 / 1000)) ≤ η * w ∧ η * w ≤ η * (3 / 1000)
  rw [abs_le] at Z ⊢; /-> Z : -(4 * (1 / 20000000)) ≤ z + y + η * w ∧ z + y + η * w ≤ 4 * (1 / 20000000)  ⊢ -(|y| + 3 / 1000 * η + 5 * (1 / 20000000)) ≤ z ∧ z ≤ |y| + 3 / 1000 * η + 5 * (1 / 20000000) -/ constructor <;> linarith only [Z.1, Z.2, W.1, W.2, le_abs_self y, neg_abs_le y]
theorem scal2 {σ η y z p s00 c e : ℝ} (h : σ^2 ≤ (4064247/100000000)*(η+24*(1/20000000)) ∧ (1/8)*y^2+998/1000*η^2 ≤ (13/125000)*((8059/8000)*η+24*(1/20000000))+10*(1/20000000)*η ∧ |z| ≤ |y|+3/1000*η+5*(1/20000000))
    (S0 : |s00-1| ≤ (1/20000000)/50) (eσ : σ^2 = 1-2*p^2+p^2*s00) (σ0 : 0 ≤ σ) (he : |e| ≤ (1/20000000)) (hc : (c-(4377643969328805/4503599627370496)*p-(7390375855667229/144115188075855872)*z-p*e)^2 ≤ (3382481/100000000000000)*σ^2) :
    (121502850121/125000000000) ≤ |c| ∧ |c|+(σ+(116309/156250000))^2/1.34 ≤ (121505408117/125000000000) ∧ |p| ≤ 1.01 := by
  obtain ⟨q, J, Z⟩ := h
  --> q : σ ^ 2 ≤ 4064247 / 100000000 * (η + 24 * (1 / 20000000))
  --> J : 1 / 8 * y ^ 2 + 998 / 1000 * η ^ 2 ≤ 13 / 125000 * (8059 / 8000 * η + 24 * (1 / 20000000)) + 10 * (1 / 20000000) * η
  --> Z : |z| ≤ |y| + 3 / 1000 * η + 5 * (1 / 20000000)
  have η2 : η ≤ 1/1000 := by linarith only [J, sq_nonneg y, sq_nonneg (η-1/1000)]
  have ps := abs_le.1 (qsm p 0 S0 S0 S0)
  --> ps : -(2 * (1 / 20000000 / 50) * (p ^ 2 + 0 ^ 2)) ≤ p ^ 2 * (s00 - 1) + 2 * p * 0 * (s00 - 1) + 0 ^ 2 * (s00 - 1) ∧ p ^ 2 * (s00 - 1) + 2 * p * 0 * (s00 - 1) + 0 ^ 2 * (s00 - 1) ≤ 2 * (1 / 20000000 / 50) * (p ^ 2 + 0 ^ 2)
  have p1 : p^2 ≤ 1+(1/20000000) := by linarith only [eσ, ps.2, sq_nonneg σ, sq_nonneg p]
  have P1 : |p| ≤ 1-σ^2/2+(1/20000000) := by linarith only [eσ, ps.2, p1, sq_abs p, sq_nonneg (|p|-1)]
  have P : |p| ≤ 1+(1/20000000) := by linarith only [P1, sq_nonneg σ]
  have P0 : 9997/10000 ≤ |p| := le_of_sq_le_sq (by rw [sq_abs]; linarith only [q, η2, eσ, ps.1, p1]) (abs_nonneg _)
  have P2 : 1-5001/10000*σ^2-(1/20000000) ≤ |p| := by linarith only [mul_nonneg (sub_nonneg.2 P) (sub_nonneg.2 P0), sq_abs p, eσ, ps.1, p1, sq_nonneg σ]
  have C := abs_le.1 (abs_le_of_sq_le_sq (b := (1840991/10000000000)*σ) (hc.trans (by linarith only [sq_nonneg σ])) (by positivity))
  --> C : -(1840991 / 10000000000 * σ) ≤ c - 4377643969328805 / 4503599627370496 * p - 7390375855667229 / 144115188075855872 * z - p * e ∧ c - 4377643969328805 / 4503599627370496 * p - 7390375855667229 / 144115188075855872 * z - p * e ≤ 1840991 / 10000000000 * σ
  have D : |c-(4377643969328805/4503599627370496)*p| ≤ (1840991/10000000000)*σ+(7390375855667229/144115188075855872)*|z|+2*(1/20000000) := by
    rw [abs_le]; /-> ⊢ -(… + 2 * (1 / 20000000)) ≤ c - 4377643969328805 / 4503599627370496 * p ∧ c - 4377643969328805 / 4503599627370496 * p ≤ 1840991 / 10000000000 * σ + 7390375855667229 / 144115188075855872 * |z| + 2 * (1 / 20000000) -/ constructor <;> linarith only [C.1, C.2, (abm P he).1, (abm P he).2, le_abs_self z, neg_abs_le z]
  have D := abs_le.1 ((abs_abs_sub_abs_le _ _).trans D)
  --> D : -(… + 2 * (1 / 20000000)) ≤ |c| - |4377643969328805 / 4503599627370496 * p| ∧ |c| - |4377643969328805 / 4503599627370496 * p| ≤ 1840991 / 10000000000 * σ + 7390375855667229 / 144115188075855872 * |z| + 2 * (1 / 20000000)
  rw [abs_mul, abs_of_pos (by norm_num : (0:ℝ) < (4377643969328805/4503599627370496))] at D
  --> D : … ≤ |c| - 4377643969328805 / 4503599627370496 * |p| ∧ |c| - 4377643969328805 / 4503599627370496 * |p| ≤ …
  rw [← sq_abs y] at J; rw [show (1.34:ℝ) = 134/100 by norm_num]
  --> J : 1 / 8 * |y| ^ 2 + 998 / 1000 * η ^ 2 ≤ …
  --> ⊢ 121502850121 / 125000000000 ≤ |c| ∧ |c| + (σ + 116309 / 156250000) ^ 2 / (134 / 100) ≤ 121505408117 / 125000000000 ∧ |p| ≤ 1.01
  refine ⟨?_, ?_, P.trans (by norm_num)⟩
  --> ⊢ 121502850121 / 125000000000 ≤ |c|
  · linarith only [D.1, P2, Z, q, J, sq_nonneg (η-(609269/10000000000)*99/100), sq_nonneg (η-(609269/10000000000)*101/100), sq_nonneg (|y|-(30113/200000000)), sq_nonneg (σ-(794511/500000000))]
  --> ⊢ |c| + (σ + 116309 / 156250000) ^ 2 / (134 / 100) ≤ 121505408117 / 125000000000
  · linarith only [D.2, P1, Z, q, J, sq_nonneg (η-(3131973/50000000000)*99/100), sq_nonneg (η-(3131973/50000000000)*101/100), sq_nonneg (|y|-(748707/5000000000)), sq_nonneg (σ-(805387/500000000))]
end Ti
end

-- Module Fin
def Fin.Facts : Prop :=
  ((∀ «k» : ℕ, «k» < (6 : ℕ) → ((0 : ℝ) ≤ (Numerics.«ew» «k»))) ∧ ((∀ «n» : ℕ, «n» < (95000 : ℕ) → ((1 : ℝ) ≤ ((Numerics.«fG» (Numerics.«fx» («n» + (1 : ℕ)))) * (((Numerics.«gal» (1 : ℕ)) * (Numerics.«fx» «n»)) + ((151 : ℝ) / (200 : ℝ)))))) ∧ (((Numerics.«et» (0 : ℕ)) = (0 : … (the rest restates the numerics in Lean)
section
noncomputable section
open Finset QM Numerics Filter Topology
open scoped RealInnerProductSpace
namespace Ti
def vv (k : ℕ) := wv (ec k)
def VL (k : ℕ) := toL (vv k)
def QE (f g : Cf → ℝ) := form Mol f g-(-5027630425057811/8796093022208)*∫ x, f x*g x
theorem QEf : IsForm Ad QE := LF.shift _
variable (F : Fin.Facts) (A : Asm.Facts) (B : Ball.Facts)
include A in
theorem vad (k) : Ad (vv k) := (smoothable_pauli 2).admits (wv_tr A _) (wv_pauli _)
theorem ain {f g} (a : Ad f) (b : Ad g) : ∫ x, f x*g x = ⟪toL f,toL g⟫ := (toL_in (LF.memLp _ a) (LF.memLp _ b)).symm
include F in
theorem fG_ok (x : ℝ) (x0 : 0 ≤ x) : 1 ≤ (∑ k ∈ range 6, ew k*Real.exp (-(et k/2^60)*x/2))*(gal 1*x+(151/200)) := by
  obtain ⟨w, c, t, l⟩ := F.1
  --> w : ∀ k < 6, 0 ≤ ew k;  c : ∀ n < 95000, 1 ≤ fG (fx (n + 1)) * (gal 1 * fx n + 151 / 200)
  --> t : et 0 = 0;  l : 1 ≤ ew 0 * (gal 1 * fx 95000 + 151 / 200)
  have a0 := F.2.1.2.2.1
  --> a0 : 0 ≤ gal 1
  have f0 (n) : 0 ≤ fx n := by unfold fx; /-> ⊢ 0 ≤ if n = 0 then 0 else 0.1 * 1.0003 ^ (n - 1) -/ positivity
  rw [show (2:ℝ)^60 = 1152921504606846976 by norm_num]
  --> ⊢ 1 ≤ (∑ k ∈ range 6, ew k * Real.exp (-(↑(et k) / 1152921504606846976) * x / 2)) * (gal 1 * x + 151 / 200)
  have p (k) (h : k ∈ range 6) : 0 ≤ ew k*Real.exp (-(et k/1152921504606846976)*x/2) := mul_nonneg (w k (mem_range.1 h)) (by positivity)
  generalize 95000 = N at c l
  --> N : ℕ;  c : ∀ n < N, 1 ≤ fG (fx (n + 1)) * (gal 1 * fx n + 151 / 200)
  --> l : 1 ≤ ew 0 * (gal 1 * fx N + 151 / 200)
  rcases le_or_gt (fx N) x with h | h
  --> h : fx N ≤ x
  · exact l.trans (mul_le_mul (le_trans (by simp [t]) (single_le_sum p (a := 0) (by simp))) (by gcongr) (by have := f0 N; positivity) (sum_nonneg p))
  --> h : x < fx N
  clear l; induction N with
  --> c : ∀ n < 0, 1 ≤ fG (fx (n + 1)) * (gal 1 * fx n + 151 / 200);  h : x < fx 0
  | zero => simp [fx] at h; /-> h : x < 0 -/ linarith
  | succ n ih =>
    --> n : ℕ
    --> ih : (∀ n_1 < n, 1 ≤ fG (fx (n_1 + 1)) * (gal 1 * fx n_1 + 151 / 200)) → x < fx n → 1 ≤ (∑ k ∈ range 6, ew k * Real.exp (-(↑(et k) / 1152921504606846976) * x / 2)) * (gal 1 * x + 151 / 200)
    --> c : ∀ n_1 < n + 1, 1 ≤ fG (fx (n_1 + 1)) * (gal 1 * fx n_1 + 151 / 200);  h : x < fx (n + 1)
    rcases lt_or_ge x (fx n) with g | g
    --> g : x < fx n
    · exact ih (fun k h => c k (by omega)) g
    --> g : fx n ≤ x
    refine (c n (by omega)).trans (mul_le_mul (sum_le_sum fun k hk => mul_le_mul_of_nonneg_left ?_ (w k (mem_range.1 hk))) (by gcongr) (by have := f0 n; positivity) (sum_nonneg p))
    --> k : ℕ;  hk : k ∈ range 6  ⊢ Real.exp (-(↑(et k) / 1152921504606846976) * fx (n + 1) / 2) ≤ …
    simp only [neg_mul]; /-> ⊢ Real.exp (-(↑(et k) / 1152921504606846976 * fx (n + 1)) / 2) ≤ Real.exp (-(↑(et k) / 1152921504606846976 * x) / 2) -/ gcongr
include A B
theorem S_le (k l s) : s*⟪VL k,VL l⟫ ≤ eF 0 k l s := by rw [VL, VL, ← ain (vad A k) (vad A l)]; have := eF_ok A B 0 k l s; /-> this : s * BF 0 (wv (ec k)) (wv (ec l)) ≤ eF 0 k l s  ⊢ s * ∫ (x : Config 4), vv k x * vv l x ≤ eF 0 k l s -/ rwa [BF, if_pos rfl] at this
theorem fS_ok {k l v d} (h : fS k l v ≤ d) : |⟪VL k,VL l⟫-v| ≤ d := by
  rw [fS, max_le_iff] at h; rw [abs_le]; /-> h : eF 0 k l 1 - v ≤ d ∧ eF 0 k l (-1) + v ≤ d  ⊢ -d ≤ ⟪VL k, VL l⟫ - v ∧ ⟪VL k, VL l⟫ - v ≤ d -/ constructor <;> linarith [h.1, h.2, S_le A B k l 1, S_le A B k l (-1)]
theorem fQ_ok {k l v d} (h : fQ k l v ≤ d) : |QE (vv k) (vv l)-v| ≤ d := by
  have H (s) : s*form Mol (vv k) (vv l) ≤ eF 1 k l s := by have := eF_ok A B 1 k l s; /-> this : s * BF 1 (wv (ec k)) (wv (ec l)) ≤ eF 1 k l s -/ rwa [BF, if_neg one_ne_zero] at this
  have S := S_le A B k l; unfold VL at S
  --> S : ∀ (s : ℝ), s * ⟪toL (vv k), toL (vv l)⟫ ≤ eF 0 k l s
  rw [fQ, max_le_iff] at h; rw [abs_le, QE, ain (vad A k) (vad A l)]; /-> h : eF 1 k l 1 + eF 0 k l (-(-5027630425057811 / 8796093022208)) - v ≤ d ∧ eF 1 k l (-1) + eF 0 k l (-5027630425057811 / 8796093022208) + v ≤ d  ⊢ -d ≤ form Mol (vv k) (vv l) - -5027630425057811 / 8796093022208 * ⟪toL (vv k), toL (vv l)⟫ - v ∧ form Mol (vv k) (vv l) - -5027630425057811 / 8796093022208 * ⟪toL (vv k), toL (vv l)⟫ - v ≤ d -/ constructor <;> linarith [h.1, h.2, H 1, H (-1), S (-5027630425057811/8796093022208), S (-(-5027630425057811/8796093022208))]
include F
theorem res_b {e} (he : Ad e) : QE (vv 0) e^2+(1/8)*(QE (vv 1) e-⟪VL 2,toL e⟫)^2 ≤ (13/125000)*(gal 1*Tk e+(151/200)*∫ x, e x^2) := by
  have a0 := F.2.1.2.2.1
  --> a0 : 0 ≤ gal 1
  have D (k) : (∫ x, rs k x*e x)^2 ≤ JJ (rs k) (rs k)*_ := dual a0 (by norm_num) (fun _ => by positivity) (fG_ok F) (WW_dec A _ _) he.trial
  --> D : ∀ (k : ℕ), (∫ (x : Cf), rs k x * e x) ^ 2 ≤ JJ (rs k) (rs k) * (gal 1 * Tk e + 151 / 200 * ∫ (x : Cf), e x ^ 2)
  have R (k : ℕ) (h : k < 4) : ∫ x, rs k x*e x = QE (vv k) e-k*⟪VL 2,toL e⟫ := by
    rw [rs, WW_int A _ _ he.trial, ← toL_in (wv_tr A _).memLp he.trial.memLp, toL_lin (vad A k).trial.memLp (vad A 2).trial.memLp (-eE) (-k) (wv_lin _ _ fun i => by simp [er, ec, h]; /-> i : ℕ  ⊢ -(eE * ec0 k i) - ↑k * ec0 2 i = -(eE * ec0 k i) + -(↑k * ec0 2 i) -/ ring),
      show (fun x => er x k 0) = ec k by ext i; simp [er, ec, h], QE, ain (vad A k) he, F.2.2.1.1]
    --> ⊢ form Mol (wv (ec k)) e + ⟪-(-5027630425057811 / 8796093022208) • toL (vv k) + -↑k • toL (vv 2), toL e⟫ = form Mol (vv k) e - -5027630425057811 / 8796093022208 * ⟪toL (vv k), toL e⟫ - ↑k * ⟪VL 2, toL e⟫
    simp only [inner_add_left, real_inner_smul_left, VL, vv]; /-> ⊢ form Mol (wv (ec k)) e + (… * ⟪toL (wv (ec k)), toL e⟫ + -↑k * ⟪toL (wv (ec 2)), toL e⟫) = form Mol (wv (ec k)) e - -5027630425057811 / 8796093022208 * ⟪toL (wv (ec k)), toL e⟫ - ↑k * ⟪toL (wv (ec 2)), toL e⟫ -/ ring
  have D0 := D 0; have D1 := D 1
  --> D0 : (∫ (x : Cf), rs 0 x * e x) ^ 2 ≤ JJ (rs 0) (rs 0) * (gal 1 * Tk e + 151 / 200 * ∫ (x : Cf), e x ^ 2)
  --> D1 : (∫ (x : Cf), rs 1 x * e x) ^ 2 ≤ JJ (rs 1) (rs 1) * (gal 1 * Tk e + 151 / 200 * ∫ (x : Cf), e x ^ 2)
  rw [R _ (by omega)] at D0 D1
  --> D0 : (QE (vv 0) e - ↑0 * ⟪VL 2, toL e⟫) ^ 2 ≤ JJ (rs 0) (rs 0) * (gal 1 * Tk e + 151 / 200 * ∫ (x : Cf), e x ^ 2)
  --> D1 : (QE (vv 1) e - ↑1 * ⟪VL 2, toL e⟫) ^ 2 ≤ JJ (rs 1) (rs 1) * (gal 1 * Tk e + 151 / 200 * ∫ (x : Cf), e x ^ 2)
  have J := mul_le_mul_of_nonneg_right ((J_ok A B).trans F.2.2.2.2.2.2.2.1) (by have := Tk_nonneg e; positivity : 0 ≤ gal 1*Tk e+(151/200)*∫ x, e x^2)
  --> J : (JJ (rs 0) (rs 0) + eL * JJ (rs 1) (rs 1)) * (gal 1 * Tk e + 151 / 200 * ∫ (x : Config 4), e x ^ 2) ≤ 13 / 125000 * (gal 1 * Tk e + 151 / 200 * ∫ (x : Config 4), e x ^ 2)
  rw [F.2.2.1.2.1] at J; push_cast at D0 D1; /-> J : (JJ (rs 0) (rs 0) + 1 / 8 * JJ (rs 1) (rs 1)) * … ≤ …;  D0 : (QE (vv 0) e - 0 * ⟪VL 2, toL e⟫) ^ 2 ≤ JJ (rs 0) (rs 0) * (gal 1 * Tk e + 151 / 200 * ∫ (x : Cf), e x ^ 2);  D1 : (QE (vv 1) e - 1 * ⟪VL 2, toL e⟫) ^ 2 ≤ JJ (rs 1) (rs 1) * (gal 1 * Tk e + 151 / 200 * ∫ (x : Cf), e x ^ 2) -/ linarith only [D0, D1, J]
set_option maxHeartbeats 1000000 in
theorem final (I : GInt.Facts) (G : Gap.Facts) (S : Sing.Facts) : quantity ∈ Set.Icc ((121502850121/125000000000)^2) ((121505408117/125000000000)^2) := by
  obtain ⟨-, ⟨g0, g2, a0, ρ0, ρ1, ρ2⟩, ⟨-, -, m0, m1, m2⟩, ⟨S0, S1, S2, T0, T1⟩, ⟨Q0, Q1, Q2⟩, ⟨nX, nG, nF, nD, D0⟩, ⟨z0, z1⟩, -⟩ := id F
  --> g0 : gal 0 = 0;  g2 : gal 2 = 0;  a0 : 0 ≤ gal 1;  ρ0 : -5027630425057811 / 8796093022208 ≤ grho 0
  --> ρ1 : -5027630425057811 / 8796093022208 + 24 / 5 + 151 / 200 ≤ grho 1
  --> ρ2 : -5027630425057811 / 8796093022208 + 2537 / 100 ≤ grho 2
  --> m0 : emix 0 0 = 3942491596270931 / 18014398509481984
  --> m1 : emix 0 1 = 4377643969328805 / 4503599627370496
  --> m2 : emix 0 2 = 7390375855667229 / 144115188075855872;  S0 : fS 0 0 1 ≤ 1 / 20000000 / 50
  --> S1 : fS 0 1 0 ≤ 1 / 20000000 / 50;  S2 : fS 1 1 1 ≤ 1 / 20000000 / 50
  --> T0 : fS 2 0 0 ≤ 1 / 20000000 / 2;  T1 : fS 2 1 (456929281131 / 100000000000) ≤ 1 / 20000000 / 2
  --> Q0 : fQ 0 0 (-(1 / 20000000) / 4) ≤ 1 / 20000000 / 5;  Q1 : fQ 0 1 0 ≤ 1 / 20000000 / 2
  --> Q2 : fQ 1 1 (456929281131 / 100000000000) ≤ 1 / 20000000 / 2;  nX : eF 0 2 2 1 ≤ 2099127 / 100000
  --> nG : eF 0 5 5 1 ≤ 111103 / 25000000;  nF : eF 0 4 4 1 ≤ (283747 / 1250000000) ^ 2
  --> nD : 1 - 2 * zD 6 + eF 0 6 6 1 ≤ 3382481 / 100000000000000
  --> D0 : |zD 0 - 4377643969328805 / 4503599627370496| ≤ 1 / 20000000 / 2;  z0 : zs 0 ≤ 51 / 200000
  --> z1 : zs 1 ≤ 51 / 200000
  replace S0 := fS_ok A B S0; replace S1 := fS_ok A B S1; replace S2 := fS_ok A B S2; replace T0 := fS_ok A B T0; replace T1 := fS_ok A B T1
  --> S0 : |⟪VL 0, VL 0⟫ - 1| ≤ 1 / 20000000 / 50;  S1 : |⟪VL 0, VL 1⟫ - 0| ≤ 1 / 20000000 / 50
  --> S2 : |⟪VL 1, VL 1⟫ - 1| ≤ 1 / 20000000 / 50;  T0 : |⟪VL 2, VL 0⟫ - 0| ≤ 1 / 20000000 / 2
  --> T1 : |⟪VL 2, VL 1⟫ - 456929281131 / 100000000000| ≤ 1 / 20000000 / 2
  replace Q0 := abs_le.1 (fQ_ok A B Q0); replace Q1 := fQ_ok A B Q1; replace Q2 := fQ_ok A B Q2
  --> Q0 : -(1 / 20000000 / 5) ≤ QE (vv 0) (vv 0) - -(1 / 20000000) / 4 ∧ QE (vv 0) (vv 0) - -(1 / 20000000) / 4 ≤ 1 / 20000000 / 5
  --> Q1 : |QE (vv 0) (vv 1) - 0| ≤ 1 / 20000000 / 2
  --> Q2 : |QE (vv 1) (vv 1) - 456929281131 / 100000000000| ≤ 1 / 20000000 / 2
  rw [sub_zero] at S1 T0 Q1
  --> S1 : |⟪VL 0, VL 1⟫| ≤ 1 / 20000000 / 50;  T0 : |⟪VL 2, VL 0⟫| ≤ 1 / 20000000 / 2
  --> Q1 : |QE (vv 0) (vv 1)| ≤ 1 / 20000000 / 2
  have N (k) : ⟪VL k,VL k⟫ ≤ eF 0 k k 1 := by simpa only [one_mul] using S_le A B k k 1
  have v := vad A
  --> v : ∀ (k : ℕ), Ad (vv k)
  have Q0' : |QE (vv 0) (vv 0)| ≤ (1/20000000)/2 := by rw [abs_le]; /-> ⊢ -(1 / 20000000 / 2) ≤ QE (vv 0) (vv 0) ∧ QE (vv 0) (vv 0) ≤ 1 / 20000000 / 2 -/ constructor <;> linarith only [Q0.1, Q0.2]
  have hE : Mol.groundEnergy < (-5027630425057811/8796093022208) := reg.groundEnergy_lt (v 0) (by have := Q0.2; simp only [QE, form_self, ← sq] at this; /-> this : (Mol.energy (vv 0) - -5027630425057811 / 8796093022208 * ∫ (x : Cf), vv 0 x ^ 2) - -(1 / 20000000) / 4 ≤ 1 / 20000000 / 5  ⊢ Mol.energy (vv 0) < -5027630425057811 / 8796093022208 * ∫ (x : Config 4), vv 0 x ^ 2 -/ linarith only [this])
  have X {ψ} (h : Ad ψ) (a b : ℝ) : let e := a • vv 0+(b • vv 1+ψ); Ad e ∧ toL e = a • VL 0+(b • VL 1+toL ψ) ∧ (∀ f, Ad f → QE f e = QE f ψ+a*QE f (vv 0)+b*QE f (vv 1)) := by
    have d := LF.closed b _ _ (v 1) h
    --> d : Ad (b • vv 1 + ψ)
    have l (t : ℝ) {f g} (a : Ad f) (b : Ad g) : toL (t • f+g) = t • toL f+toL g := by rw [toL_lin (LF.memLp _ a) (LF.memLp _ b) t 1 (by simp), one_smul]
    exact ⟨LF.closed a _ _ (v 0) d, by rw [l a (v 0) d, l b (v 1) h]; rfl, fun f hf => by rw [QEf.linear f hf a _ _ (v 0) d, QEf.linear f hf b _ _ (v 1) h]; /-> f : Config 4 → ℝ;  hf : Ad f  ⊢ a * QE f (vv 0) + (b * QE f (vv 1) + QE f ψ) = QE f ψ + a * QE f (vv 0) + b * QE f (vv 1) -/ ring⟩
  have sy := QEf.symm _ _ (v 1) (v 0)
  --> sy : QE (vv 1) (vv 0) = QE (vv 0) (vv 1)
  have X2 {ψ} (h : Ad ψ) (a b : ℝ) : let e := a • vv 0+(b • vv 1+ψ)
      ∫ x, e x^2 = ⟪toL ψ,toL ψ⟫+2*a*⟪VL 0,toL ψ⟫+2*b*⟪VL 1,toL ψ⟫+(a^2*⟪VL 0,VL 0⟫+2*a*b*⟪VL 0,VL 1⟫+b^2*⟪VL 1,VL 1⟫) ∧
      form Mol e e-(-5027630425057811/8796093022208)*∫ x, e x^2 = QE ψ ψ+2*a*QE (vv 0) ψ+2*b*QE (vv 1) ψ+(a^2*QE (vv 0) (vv 0)+2*a*b*QE (vv 0) (vv 1)+b^2*QE (vv 1) (vv 1)) := by
    obtain ⟨d, l, q⟩ := X h a b
    --> d : Ad (a • vv 0 + (b • vv 1 + ψ))
    --> l : toL (a • vv 0 + (b • vv 1 + ψ)) = a • VL 0 + (b • VL 1 + toL ψ)
    --> q : ∀ (f : Config 4 → ℝ), Ad f → QE f (a • vv 0 + (b • vv 1 + ψ)) = QE f ψ + a * QE f (vv 0) + b * QE f (vv 1)
    simp only [sq]; constructor
    --> ⊢ ∫ (x : Cf), (a • vv 0 + (b • vv 1 + ψ)) x * (a • vv 0 + (b • vv 1 + ψ)) x = … + (a * a * ⟪VL 0, VL 0⟫ + 2 * a * b * ⟪VL 0, VL 1⟫ + b * b * ⟪VL 1, VL 1⟫)
    · rw [ain d d, l]; simp only [inner_add_left, inner_add_right, real_inner_smul_left, real_inner_smul_right, real_inner_comm (VL _) (toL ψ), real_inner_comm (VL 0) (VL 1)]; /-> ⊢ a * (a * ⟪VL 0, VL 0⟫) + (a * (b * ⟪VL 0, VL 1⟫) + a * ⟪VL 0, toL ψ⟫) + (b * (a * ⟪VL 0, VL 1⟫) + (b * (b * ⟪VL 1, VL 1⟫) + b * ⟪VL 1, toL ψ⟫) + (a * ⟪VL 0, toL ψ⟫ + (b * ⟪VL 1, toL ψ⟫ + ⟪toL ψ, toL ψ⟫))) = … -/ ring
    --> ⊢ form Mol (a • vv 0 + (b • vv 1 + ψ)) (a • vv 0 + (b • vv 1 + ψ)) - -5027630425057811 / 8796093022208 * ∫ (x : Cf), (a • vv 0 + (b • vv 1 + ψ)) x * (a • vv 0 + (b • vv 1 + ψ)) x = … + (a * a * QE (vv 0) (vv 0) + 2 * a * b * QE (vv 0) (vv 1) + b * b * QE (vv 1) (vv 1))
    · rw [← QE, q _ d, QEf.symm _ _ d h, QEf.symm _ _ d (v 0), QEf.symm _ _ d (v 1), q _ h, q _ (v 0), q _ (v 1), sy, QEf.symm _ _ h (v 0), QEf.symm _ _ h (v 1)]; /-> ⊢ QE ψ ψ + a * QE (vv 0) ψ + b * QE (vv 1) ψ + a * (QE (vv 0) ψ + a * QE (vv 0) (vv 0) + b * QE (vv 0) (vv 1)) + b * (QE (vv 1) ψ + a * QE (vv 0) (vv 1) + b * QE (vv 1) (vv 1)) = … -/ ring
  have dc := decomp I G g0 (hE.trans_le ρ0) (v 0) (v 1) (wv_iso _) (wv_iso _) g2 (δ := (1/20000000)/2) (fun a b h => by
    --> a b : ℝ
    --> h : grho 2 * ∫ (x : Config 4), (a • vv 0 + (b • vv 1 + 0)) x ^ 2 ≤ form Mol (a • vv 0 + (b • vv 1 + 0)) (a • vv 0 + (b • vv 1 + 0))
    --> ⊢ a = 0 ∧ b = 0
    obtain ⟨e1, e2⟩ := X2 LF.zero a b
    --> e1 : ∫ (x : Cf), (a • vv 0 + (b • vv 1 + 0)) x ^ 2 = ⟪toL 0, toL 0⟫ + 2 * a * ⟪VL 0, toL 0⟫ + 2 * b * ⟪VL 1, toL 0⟫ + (a ^ 2 * ⟪VL 0, VL 0⟫ + 2 * a * b * ⟪VL 0, VL 1⟫ + b ^ 2 * ⟪VL 1, VL 1⟫)
    --> e2 : form Mol (a • vv 0 + (b • vv 1 + 0)) (a • vv 0 + (b • vv 1 + 0)) - -5027630425057811 / 8796093022208 * ∫ (x : Cf), (a • vv 0 + (b • vv 1 + 0)) x ^ 2 = QE 0 0 + 2 * a * QE (vv 0) 0 + 2 * b * QE (vv 1) 0 + (a ^ 2 * QE (vv 0) (vv 0) + 2 * a * b * QE (vv 0) (vv 1) + b ^ 2 * QE (vv 1) (vv 1))
    have z (f) : QE f 0 = 0 := by simp [QE, form, pd]
    have t : toL (0 : Cf → ℝ) = 0 := by simp [toL]
    simp only [z, t, inner_zero_right] at e1 e2
    --> e1 : … = 0 + 2 * a * 0 + 2 * b * 0 + …;  e2 : … = 0 + 2 * a * 0 + 2 * b * 0 + …
    have h := (mul_le_mul_of_nonneg_right ρ2 (by positivity)).trans h
    --> h : (-5027630425057811 / 8796093022208 + 2537 / 100) * … ≤ …
    have : a^2+b^2 ≤ 0 := by linarith only [h, e1, e2, (abs_le.1 (qsm a b S0 S1 S2)).1, (abs_le.1 (qsm a b Q0' Q1 Q2)).2, sq_nonneg a, sq_nonneg b]
    constructor <;> nlinarith only [this]) (by norm_num)
  --> dc : ∀ᶠ (ψ : Cf → ℝ) in nearGround Mol, ∃ a b e, e = a • vv 0 + (b • vv 1 + ψ) ∧ ∀ (c : ℕ), c = 1 ∨ c = 2 → (grho c * ∫ (x : Cf), e x ^ 2) + gal c * Tk e ≤ form Mol e e + 1 / 20000000 / 2
  have st (k) := (reg.stationary (v k)).abs.eventually_le_const (u := (1/20000000)/2) (by norm_num)
  --> st : ∀ (k : ℕ), ∀ᶠ (a : Config 4 → ℝ) in nearGround Mol, |form Mol (vv k) a - Mol.groundEnergy * ∫ (x : Config 4), vv k x * a x| ≤ 1 / 20000000 / 2
  refine reg.groundValue_mem ?_
  --> ⊢ ∀ᶠ (ψ : Config 4 → ℝ) in nearGround Mol, determinantWeight 2 ψ ∈ …
  filter_upwards [dc, st 0, st 1, nearGround_state (S := Mol) (U := Mol.groundEnergy+(1/20000000)/2) (by norm_num)] with ψ ⟨a, b, e, he, hg⟩ U0 U1 ⟨s, UQ⟩
  --> ψ : Config 4 → ℝ;  a b : ℝ;  e : Cf → ℝ;  he : e = a • vv 0 + (b • vv 1 + ψ)
  --> hg : ∀ (c : ℕ), c = 1 ∨ c = 2 → (grho c * ∫ (x : Cf), e x ^ 2) + gal c * Tk e ≤ form Mol e e + 1 / 20000000 / 2
  --> U0 : |form Mol (vv 0) ψ - Mol.groundEnergy * ∫ (x : Config 4), vv 0 x * ψ x| ≤ 1 / 20000000 / 2
  --> U1 : |form Mol (vv 1) ψ - Mol.groundEnergy * ∫ (x : Config 4), vv 1 x * ψ x| ≤ 1 / 20000000 / 2
  --> s : Mol.IsState ψ;  UQ : Mol.energy ψ < Mol.groundEnergy + 1 / 20000000 / 2
  have h : Ad ψ := Test.admits ⟨s.1, s.2.1⟩ s.2.2.1
  have n : ⟪toL ψ,toL ψ⟫ = 1 := by rw [← ain h h]; /-> ⊢ ∫ (x : Config 4), ψ x * ψ x = 1 -/ simpa only [sq] using s.2.2.2
  obtain ⟨d, l, q⟩ := X h a b; obtain ⟨e1, e2⟩ := X2 h a b
  --> d : Ad (a • vv 0 + (b • vv 1 + ψ))
  --> l : toL (a • vv 0 + (b • vv 1 + ψ)) = a • VL 0 + (b • VL 1 + toL ψ)
  --> q : ∀ (f : Config 4 → ℝ), Ad f → QE f (a • vv 0 + (b • vv 1 + ψ)) = QE f ψ + a * QE f (vv 0) + b * QE f (vv 1)
  --> e1 : ∫ (x : Cf), (a • vv 0 + (b • vv 1 + ψ)) x ^ 2 = ⟪toL ψ, toL ψ⟫ + 2 * a * ⟪VL 0, toL ψ⟫ + 2 * b * ⟪VL 1, toL ψ⟫ + (a ^ 2 * ⟪VL 0, VL 0⟫ + 2 * a * b * ⟪VL 0, VL 1⟫ + b ^ 2 * ⟪VL 1, VL 1⟫)
  --> e2 : form Mol (a • vv 0 + (b • vv 1 + ψ)) (a • vv 0 + (b • vv 1 + ψ)) - -5027630425057811 / 8796093022208 * ∫ (x : Cf), (a • vv 0 + (b • vv 1 + ψ)) x ^ 2 = QE ψ ψ + 2 * a * QE (vv 0) ψ + 2 * b * QE (vv 1) ψ + (a ^ 2 * QE (vv 0) (vv 0) + 2 * a * b * QE (vv 0) (vv 1) + b ^ 2 * QE (vv 1) (vv 1))
  rw [← he] at d l q e1 e2; rw [n] at e1
  --> d : Ad e;  l : toL e = a • VL 0 + (b • VL 1 + toL ψ)
  --> q : ∀ (f : Config 4 → ℝ), Ad f → QE f e = QE f ψ + a * QE f (vv 0) + b * QE f (vv 1)
  --> e1 : ∫ (x : Cf), e x ^ 2 = 1 + 2 * a * ⟪VL 0, toL ψ⟫ + 2 * b * ⟪VL 1, toL ψ⟫ + …
  --> e2 : form Mol e e - -5027630425057811 / 8796093022208 * ∫ (x : Cf), e x ^ 2 = …
  have en : ∫ x, e x^2 = ⟪toL e,toL e⟫ := by simpa only [sq] using ain d d
  have en0 : 0 ≤ ∫ x, e x^2 := by positivity
  have cs {u : L2 Cf} {c} (h : ⟪u,u⟫ ≤ c) (w : L2 Cf) : ⟪u,w⟫^2 ≤ c*⟪w,w⟫ := (sq ⟪u,w⟫).trans_le ((real_inner_mul_inner_self_le u w).trans (mul_le_mul_of_nonneg_right h real_inner_self_nonneg))
  have li (k i j) (s t : ℝ) (h : ∀ n, ec k n = s*ec i n+t*ec j n) : VL k = s • VL i+t • VL j := toL_lin (LF.memLp _ (v i)) (LF.memLp _ (v j)) s t (wv_lin s t h)
  have l4 := li 4 0 3 1 (-1) fun _ => by simp [ec]; /-> x✝ : ℕ  ⊢ ec0 0 x✝ - ec0 3 x✝ = ec0 0 x✝ + -ec0 3 x✝ -/ ring
  --> l4 : VL 4 = 1 • VL 0 + -1 • VL 3
  have l5 := li 5 1 2 1 (-emix 0 0) fun _ => by simp [ec]; /-> x✝ : ℕ  ⊢ ec0 1 x✝ - emix 0 0 * ec0 2 x✝ = ec0 1 x✝ + -(emix 0 0 * ec0 2 x✝) -/ ring
  --> l5 : VL 5 = 1 • VL 1 + -emix 0 0 • VL 2
  have l6 := li 6 0 2 (emix 0 1) (emix 0 2) fun _ => by simp [ec]
  --> l6 : VL 6 = emix 0 1 • VL 0 + emix 0 2 • VL 2
  obtain ⟨f, hf⟩ : ∃ f, f = toL ψ-⟪VL 0,toL ψ⟫ • VL 0 := ⟨_, rfl⟩
  have eσ : ‖f‖^2 = 1-2*⟪VL 0,toL ψ⟫^2+⟪VL 0,toL ψ⟫^2*⟪VL 0,VL 0⟫ := by
    simp only [← real_inner_self_eq_norm_sq, hf, inner_sub_left, inner_sub_right, real_inner_smul_left, real_inner_smul_right, n, real_inner_comm (VL 0) (toL ψ)]; /-> ⊢ 1 - ⟪VL 0, toL ψ⟫ * ⟪VL 0, toL ψ⟫ - (⟪VL 0, toL ψ⟫ * ⟪VL 0, toL ψ⟫ - ⟪VL 0, toL ψ⟫ * (⟪VL 0, toL ψ⟫ * ⟪VL 0, VL 0⟫)) = … -/ ring
  have U (k) : QE (vv k) ψ+((-5027630425057811/8796093022208)-Mol.groundEnergy)*⟪VL k,toL ψ⟫ = form Mol (vv k) ψ-Mol.groundEnergy*∫ x, vv k x*ψ x := by rw [QE, ain (v k) h, VL]; /-> ⊢ form Mol (vv k) ψ - -5027630425057811 / 8796093022208 * ⟪toL (vv k), toL ψ⟫ + … * ⟪toL (vv k), toL ψ⟫ = form Mol (vv k) ψ - Mol.groundEnergy * ⟪toL (vv k), toL ψ⟫ -/ ring
  have R := scal (z := ⟪VL 2,toL ψ⟫) S0 S1 S2 T0 T1 Q0' Q1 Q2 (sub_nonneg.2 hE.le) (U 0 ▸ U0) (U 1 ▸ U1) (by rw [QE, form_self, ain h h, n]; linarith only [UQ]) e1 e2 (q _ (v 0))
    (xe := ⟪VL 2,toL e⟫) (by simp only [l, inner_add_right, real_inner_smul_right]; ring) (y := QE (vv 1) e-⟪VL 2,toL e⟫) (by rw [q _ (v 1), sy]) eσ en0
    (by have := real_inner_self_nonneg (x := toL e+toL ψ)
        --> this : 0 ≤ ⟪toL e + toL ψ, toL e + toL ψ⟫
        --> ⊢ a ^ 2 * ⟪VL 0, VL 0⟫ + 2 * a * b * ⟪VL 0, VL 1⟫ + b ^ 2 * ⟪VL 1, VL 1⟫ ≤ 2 + 2 * ∫ (x : Cf), e x ^ 2
        rw [real_inner_add_add_self, ← en, n, l] at this; simp only [inner_add_left, real_inner_smul_left, n] at this; /-> this : 0 ≤ (∫ (x : Cf), e x ^ 2) + 2 * (a * ⟪VL 0, toL ψ⟫ + (b * ⟪VL 1, toL ψ⟫ + 1)) + 1 -/ linarith only [this, e1])
    (en ▸ cs ((N 2).trans nX) _) (by have := cs (le_refl ⟪VL 1,VL 1⟫) (toL ψ); rw [n] at this; /-> this : ⟪VL 1, toL ψ⟫ ^ 2 ≤ ⟪VL 1, VL 1⟫ * 1  ⊢ ⟪VL 1, toL ψ⟫ ^ 2 ≤ 2 -/ linarith only [this, (abs_le.1 S2).2])
    (by rw [← real_inner_self_eq_norm_sq]; refine le_trans (le_of_eq ?_) (cs ((N 5).trans nG) f)
        --> ⊢ (⟪VL 1, toL ψ⟫ - 3942491596270931 / 18014398509481984 * ⟪VL 2, toL ψ⟫ - ⟪VL 0, toL ψ⟫ * (⟪VL 0, VL 1⟫ - 3942491596270931 / 18014398509481984 * ⟪VL 2, VL 0⟫)) ^ 2 = ⟪VL 5, f⟫ ^ 2
        simp only [l5, m0, hf, inner_add_left, inner_sub_right, real_inner_smul_left, real_inner_smul_right, real_inner_comm (VL 0) (VL 1)]; /-> ⊢ … = (1 * ⟪VL 1, toL ψ⟫ + -(3942491596270931 / 18014398509481984) * ⟪VL 2, toL ψ⟫ - (⟪VL 0, toL ψ⟫ * (1 * ⟪VL 0, VL 1⟫) + ⟪VL 0, toL ψ⟫ * (-(3942491596270931 / 18014398509481984) * ⟪VL 2, VL 0⟫))) ^ 2 -/ ring)
    (B := gal 1*Tk e+(151/200)*∫ x, e x^2) (by linarith only [hg 1 (.inl rfl), mul_le_mul_of_nonneg_right ρ1 en0])
    (by have := hg 2 (.inr rfl); rw [g2] at this; linarith only [this, mul_le_mul_of_nonneg_right ρ2 en0]) (by linarith only [mul_nonneg a0 (Tk_nonneg e)]) (res_b F A B d)
  have o := o_on S
  --> o : ON (oL 0) (oL 1)
  have DV (k) : ⟪DL,VL k⟫ = zD k := DL_wv A S k
  have DD : ⟪DL,DL⟫ = 1 := by rw [DL, wL_in, G2, o.oo, o.pp, o.op]; /-> ⊢ (1 * 1 - 0 * ⟪oL 1, oL 0⟫) * (1 * 1 - 0 * ⟪oL 1, oL 0⟫) = 1 -/ ring
  obtain ⟨lo, hi, P⟩ := scal2 (c := ⟪DL,toL ψ⟫) (e := ⟪DL-VL 6,VL 0⟫) R S0 eσ (norm_nonneg _)
    (by rw [inner_sub_left, DV, l6, m1, m2]; simp only [inner_add_left, real_inner_smul_left]; rw [abs_le] at D0 S0 T0 ⊢; constructor <;> linarith only [D0.1, D0.2, S0.1, S0.2, T0.1, T0.2])
    (by rw [← real_inner_self_eq_norm_sq]; refine le_trans (le_of_eq ?_) (cs (u := DL-VL 6) (by rw [real_inner_sub_sub_self, DD, DV]; linarith only [nD, N 6]) f)
        --> ⊢ (⟪DL, toL ψ⟫ - 4377643969328805 / 4503599627370496 * ⟪VL 0, toL ψ⟫ - 7390375855667229 / 144115188075855872 * ⟪VL 2, toL ψ⟫ - ⟪VL 0, toL ψ⟫ * ⟪DL - VL 6, VL 0⟫) ^ 2 = ⟪DL - VL 6, f⟫ ^ 2
        simp only [l6, m1, m2, hf, inner_add_left, inner_sub_left, inner_sub_right, real_inner_smul_left, real_inner_smul_right]; ring)
  --> lo : 121502850121 / 125000000000 ≤ |⟪DL, toL ψ⟫|
  --> hi : |⟪DL, toL ψ⟫| + (‖f‖ + 116309 / 156250000) ^ 2 / 1.34 ≤ 121505408117 / 125000000000
  --> P : |⟪VL 0, toL ψ⟫| ≤ 1.01
  have W := weight_mem o (LF.memLp _ h) (U := (121505408117/125000000000)) fun a b c d N1 => by
    --> he : e = a✝ • vv 0 + (b✝ • vv 1 + ψ);  l : toL e = a✝ • VL 0 + (b✝ • VL 1 + toL ψ)
    --> q : ∀ (f : Config 4 → ℝ), Ad f → QE f e = QE f ψ + a✝ * QE f (vv 0) + b✝ * QE f (vv 1)
    --> e1 : ∫ (x : Cf), e x ^ 2 = 1 + 2 * a✝ * ⟪VL 0, toL ψ⟫ + 2 * b✝ * ⟪VL 1, toL ψ⟫ + (a✝ ^ 2 * ⟪VL 0, VL 0⟫ + 2 * a✝ * b✝ * ⟪VL 0, VL 1⟫ + b✝ ^ 2 * ⟪VL 1, VL 1⟫)
    --> e2 : … = QE ψ ψ + 2 * a✝ * QE (vv 0) ψ + 2 * b✝ * QE (vv 1) ψ + (a✝ ^ 2 * QE (vv 0) (vv 0) + 2 * a✝ * b✝ * QE (vv 0) (vv 1) + b✝ ^ 2 * QE (vv 1) (vv 1))
    --> a b c d : ↥(L2 Space);  N1 : ⟪wL a b c d, wL a b c d⟫ = 1
    --> ⊢ |⟪wL a b c d, toL ψ⟫| ≤ 121505408117 / 125000000000
    refine (det_abs o wL wL_in (Φ := VL 3) (by norm_num) n (le_trans (by norm_num) lo) (singles A S z0 z1) a b c d N1 _ P).trans (le_trans ?_ hi)
    --> ⊢ |⟪wL (oL 0) (oL 1) (oL 0) (oL 1), toL ψ⟫| + (‖toL ψ - ⟪VL 0, toL ψ⟫ • VL 3‖ + 2.02 * (51 / 200000)) ^ 2 / 1.34 ≤ |⟪DL, toL ψ⟫| + (‖f‖ + 116309 / 156250000) ^ 2 / 1.34
    have n4 : ‖VL 4‖ ≤ (283747/1250000000) := le_of_sq_le_sq (by rw [← real_inner_self_eq_norm_sq]; exact (N 4).trans nF) (by norm_num)
    have t : ‖toL ψ-⟪VL 0,toL ψ⟫ • VL 3‖ ≤ ‖f‖+1.01*(283747/1250000000) := by
      rw [show toL ψ-⟪VL 0,toL ψ⟫ • VL 3 = f+⟪VL 0,toL ψ⟫ • VL 4 by rw [hf, l4]; /-> ⊢ toL ψ - ⟪VL 0, toL ψ⟫ • VL 3 = toL ψ - ⟪VL 0, toL ψ⟫ • VL 0 + ⟪VL 0, toL ψ⟫ • (1 • VL 0 + -1 • VL 3) -/ module]
      --> ⊢ ‖f + ⟪VL 0, toL ψ⟫ • VL 4‖ ≤ ‖f‖ + 1.01 * (283747 / 1250000000)
      exact norm_add_le_of_le le_rfl ((norm_smul _ _).trans_le (mul_le_mul P n4 (norm_nonneg _) (by norm_num)))
    unfold DL; gcongr _+?_^2/_; /-> ⊢ ‖toL ψ - ⟪VL 0, toL ψ⟫ • VL 3‖ + 2.02 * (51 / 200000) ≤ ‖f‖ + 116309 / 156250000 -/ linarith only [t]
  --> W : ⟪wL (oL 0) (oL 1) (oL 0) (oL 1), toL ψ⟫ ^ 2 ≤ determinantWeight 2 ψ ∧ determinantWeight 2 ψ ≤ (121505408117 / 125000000000) ^ 2
  exact ⟨le_trans (by rw [← sq_abs (inner ℝ _ _)]; exact pow_le_pow_left₀ (by norm_num) lo 2) W.1, W.2⟩
end Ti
end
end

-- Module Main
theorem Facts.GInt (h : _root_.Facts) : GInt.Facts :=
  ⟨h.1, h.2.1, h.2.2.1, trivial⟩
theorem Facts.Ball (h : _root_.Facts) : Ball.Facts :=
  ⟨h.2.2.2.1, h.2.2.2.2.1, h.2.2.2.2.2.1, trivial⟩
theorem Facts.Gap (h : _root_.Facts) : Gap.Facts :=
  ⟨h.2.2.2.2.2.2.1, h.2.2.2.2.2.2.2.1, h.2.2.2.2.2.2.2.2.1, trivial⟩
theorem Facts.Asm (h : _root_.Facts) : Asm.Facts :=
  ⟨h.2.2.2.2.2.2.2.2.2.1, h.2.2.2.2.2.2.2.2.2.2.1, h.2.2.2.2.2.2.2.2.2.2.2.1, trivial⟩
theorem Facts.Sing (h : _root_.Facts) : Sing.Facts :=
  ⟨h.2.2.2.2.2.2.2.2.2.2.2.2.1, trivial⟩
theorem Facts.Fin (h : _root_.Facts) : Fin.Facts := …  -- left out, as it's much like another proof
section
theorem main : Facts → Claim (0.9448283255) ∧ ¬Claim (0.9448681090) := fun h => by
  --> ⊢ Claim 0.9448283255 ∧ ¬Claim 0.9448681090
  have k := Ti.final h.Fin h.Asm h.Ball h.GInt h.Gap h.Sing
  --> k : quantity ∈ Set.Icc ((121502850121 / 125000000000) ^ 2) ((121505408117 / 125000000000) ^ 2)
  exact ⟨le_trans (by norm_num) k.1, not_le.2 (k.2.trans_lt (by norm_num))⟩
end
```
